# Bethe's homework problem on neutron matter: a lower bound proved in Lean

## Problem

I want a rigorous lower bound on the ground-state energy per neutron of neutron matter with a purely repulsive Yukawa force, in MeV. This is a version of Bethe's "homework problem", on which the many-body methods for neutron stars were compared. The neutrons are nonrelativistic fermions of spin 1/2, with ħ²/2m = 20.72 MeV fm², and two that are r fm apart have the energy 9263.1 exp(−4.9 r)/r MeV, whatever their spins. The density is 0.08 per fm³, half that of a nucleus. There are n neutrons of each spin in a cube with hard walls, in the limit of large n. The known value, an estimate from my own fixed-node diffusion Monte Carlo calculation, is 40.1 MeV.

## Result

The exact value is at least 37.847572.

## The claim in Lean 4

```lean
import Mathlib

open MeasureTheory

abbrev Space := EuclideanSpace ℝ (Fin 3)

/-- The number of neutrons per fm³. -/
noncomputable def density : ℝ := 0.08

/-- The strength of the repulsion, in MeV fm. -/
noncomputable def strength : ℝ := 9263.1

/-- The inverse of its range, in 1/fm. -/
noncomputable def decay : ℝ := 4.9

/-- The energy in MeV of two neutrons that are `r` fm apart. -/
noncomputable def pair (r : ℝ) : ℝ := strength * Real.exp (-decay * r) / r

/-- The potential energy of particles at `x`. -/
noncomputable def potential {N : ℕ} (x : Fin N → Space) : ℝ :=
  ∑ i, ∑ j ∈ Finset.Iio i, pair ‖x i - x j‖

/-- `ψ` is a normalised state of `N` neutrons, of which the first `up` have spin up. -/
def IsState (N up : ℕ) (ψ : (Fin N → Space) → ℝ) : Prop :=
  ContDiff ℝ (⊤ : ℕ∞) ψ ∧ HasCompactSupport ψ ∧
    (∀ i j : Fin N, i ≠ j → (i.val < up ↔ j.val < up) → ∀ x, ψ (x ∘ Equiv.swap i j) = -ψ x) ∧
    ∫ x, ψ x ^ 2 = 1

noncomputable def kinetic {N : ℕ} (ψ : (Fin N → Space) → ℝ) : ℝ :=
  20.72 * ∫ x, ∑ i, ∑ k, fderiv ℝ ψ x (Pi.single i (EuclideanSpace.single k 1)) ^ 2

/-- The mean energy of `ψ`, if particles at `x` have the potential energy `V x`. -/
noncomputable def energy {N : ℕ} (V ψ : (Fin N → Space) → ℝ) : ℝ :=
  kinetic ψ + ∫ x, V x * ψ x ^ 2

/-- The arrangements of `N` neutrons in a cube of volume `N / density`. -/
def box (N : ℕ) : Set (Fin N → Space) :=
  {x | ∀ i k, x i k ∈ Set.Icc 0 ((N / density) ^ (1 / 3 : ℝ))}

/-- At every large enough size, every state's energy per neutron is at least `bound`. -/
def Claim (bound : ℝ) : Prop :=
  ∀ᶠ n : ℕ in Filter.atTop, ∀ ψ, IsState (2 * n) n ψ →
    Function.support ψ ⊆ box (2 * n) →
    2 * n * bound ≤ energy potential ψ
```

## Numerical facts

These assertions were checked in ball arithmetic. The proof assumes them, as the proposition `Facts` about exact real numbers, with their definitions in the namespace `Numerics`. A body of `...` stands for an array in the certificate.

```python
# The finite facts behind the bound. solver/README.md explains the argument.
bits = 320

rho = 0.08
coupling = 9263.1
mass = 4.9
bound = 37.847572

def size(i: Nat) -> Nat: ...
def number(i: Nat) -> Real: ...

d = size(0)      # the largest degree of an operator
no = size(1)     # the number of radial orbitals
ne = size(2)     # the number of Gaussian widths
nt = size(3)     # the number of cubic operators
dv = size(4)     # the largest degree of a pair function in the bound on the potential
nv = size(5)     # the most such functions with one angular momentum
dtop = size(6)   # the largest degree of an orbital
cells = size(7)  # the number of intervals of momentum
chem = number(0)
slack = number(1)
assert 1 <= d and 0 < ne and 0 <= slack

# ---------------------------------------------------------------- Angular momentum, in exact arithmetic.
# A long number is stored as a sum of floats.
def gdata(l: Nat, m: Nat) -> Real: ...
def cdata(i: Nat, a: Nat, b: Nat, c: Nat, x: Nat, y: Nat, z: Nat) -> Real: ...
def rotdata(i: Nat, a: Nat, b: Nat, c: Nat, e: Nat, J: Nat, K: Nat) -> Real: ...
def sixdata(i: Nat, k: Nat, l: Nat, h: Nat, b: Nat, J: Nat, K: Nat) -> Real: ...

def sg(n: Nat) -> Real:
    return real(1) if n % 2 == 0 else -1

def tri(a: Nat, b: Nat, c: Nat) -> Nat:
    return 1 if a <= b + c and b <= c + a and c <= a + b else 0

# The squared norm of a real harmonic, and the 3j symbols.
def g(l: Nat, m: Nat) -> Real:
    return gdata(l, m) if 0 < gdata(l, m) else 1

@table(d + 1, d + 1, d + 1, 2 * d + 1, 2 * d + 1, 2 * d + 1)
def cg(a: Nat, b: Nat, c: Nat, x: Nat, y: Nat, z: Nat) -> Real:
    return sum(cdata(i, a, b, c, x, y, z) for i in range(size(8))) if a < d + 1 and b < d + 1 and c < d + 1 and x < 2 * a + 1 and y < 2 * b + 1 and z < 2 * c + 1 and tri(a, b, c) == 1 else 0

assert all(cg(a, b, c, x, y, z) == cg(b, c, a, y, z, x) and cg(a, b, c, x, y, z) == sg(a + b + c) * cg(b, a, c, y, x, z)
           for a in range(d + 1) for b in range(d + 1) for c in range(d + 1) for x in range(2 * a + 1) for y in range(2 * b + 1) for z in range(2 * c + 1))

def orth(a: Nat, b: Nat, J: Nat, K: Nat, M: Nat, N: Nat) -> Real:
    return sum(g(a, x) * g(b, y) * cg(a, b, J, x, y, M) * cg(a, b, K, x, y, N) for x in range(2 * a + 1) for y in range(2 * b + 1))

@table(d + 1, d + 1, d + 1)
def tau(a: Nat, b: Nat, J: Nat) -> Real:
    return orth(a, b, J, J, 0, 0) * g(J, 0)

assert all(orth(a, b, J, K, M, N) * g(J, M) == (tau(a, b, J) if J == K and M == N else 0)
           for a in range(d + 1) for b in range(d + 1) for J in range(d + 1) for K in range(d + 1) for M in range(2 * J + 1) for N in range(2 * K + 1))

def kz(l: Nat) -> Real:
    return cg(0, l, l, 0, 0, 0) * g(l, 0)

assert g(0, 0) == 1 and all(kz(l) != 0 and all(cg(0, l, l, 0, x, y) * g(l, x) == (kz(l) if x == y else 0) for x in range(2 * l + 1) for y in range(2 * l + 1)) for l in range(d + 1))

def inv4(a: Nat, b: Nat, c: Nat, e: Nat, J: Nat, x: Nat, y: Nat, z: Nat, w: Nat) -> Real:
    return sum(g(J, M) * cg(a, b, J, x, y, M) * cg(c, e, J, z, w, M) for M in range(2 * J + 1))

# The last column holds the denominator.
@table(d + 1, d + 1, d + 1, d + 1, d + 1, d + 2)
def rotn(a: Nat, b: Nat, c: Nat, e: Nat, J: Nat, K: Nat) -> Real:
    return sum(rotdata(i, a, b, c, e, J, K) for i in range(size(9)))

@table(d + 1, d + 1, d + 1, d + 1, d + 1, d + 1)
def rot(a: Nat, b: Nat, c: Nat, e: Nat, J: Nat, K: Nat) -> Real:
    return rotn(a, b, c, e, J, K) / rotn(a, b, c, e, J, d + 1)

assert all(d < a + b or d < c + e or all(rotn(a, b, c, e, J, d + 1) != 0 and all(
    rotn(a, b, c, e, J, d + 1) * inv4(a, b, c, e, J, x, y, z, w) == sum(0 if rotn(a, b, c, e, J, K) == 0 else rotn(a, b, c, e, J, K) * inv4(b, c, e, a, K, y, z, w, x) for K in range(d + 1))
    for x in range(2 * a + 1) for y in range(2 * b + 1) for z in range(2 * c + 1) for w in range(2 * e + 1)) for J in range(d + 1))
    for a in range(d + 1) for b in range(d + 1) for c in range(d + 1) for e in range(d + 1))

def dip(l: Nat, h: Nat, x: Nat, j: Nat, z: Nat) -> Real:
    return g(l, x) * cg(l, 1, h, x, j, z)

def sixn(k: Nat, l: Nat, h: Nat, b: Nat, J: Nat, K: Nat) -> Real:
    return sum(sixdata(i, k, l, h, b, J, K) for i in range(3))

@table(d + 1, d + 1, d + 1, d + 1, d + 1)
def six(l: Nat, h: Nat, b: Nat, J: Nat, K: Nat) -> Real:
    return sixn(0, l, h, b, J, K) / sixn(1, l, h, b, J, K) if tri(l, 1, h) == 1 and tri(J, 1, K) == 1 else 0

assert all(not (tri(l, 1, h) == 1 and tri(J, 1, K) == 1) or (sixn(1, l, h, b, J, K) != 0 and all(
    sixn(1, l, h, b, J, K) * sum(0 if dip(l, h, x, j, z) == 0 else dip(l, h, x, j, z) * sum(g(J, M) * cg(J, 1, K, M, j, N) * cg(l, b, J, x, y, M) for M in range(2 * J + 1))
                                 for x in range(2 * l + 1) for j in range(3)) == sixn(0, l, h, b, J, K) * cg(h, b, K, z, y, N)
    for z in range(2 * h + 1) for y in range(2 * b + 1) for N in range(2 * K + 1)))
    for l in range(d + 1) for h in range(d + 1) for b in range(d + 1) for J in range(d + 1) for K in range(d + 1))

# ---------------------------------------------------------------- The polynomials r^(2n) Y_lm, checked on a grid.
def ydata(k: Nat, n: Nat, l: Nat, m: Nat, i: Nat, j: Nat) -> Real: ...
def lag(n: Nat, l: Nat, j: Nat) -> Real: ...
def odata(k: Nat, a: Nat) -> Nat: ...
def lad(a: Nat, b: Nat) -> Real: ...

def ol(a: Nat) -> Nat:
    return min(odata(0, a), d)

def orad(a: Nat) -> Nat:
    return odata(1, a)

def oe(a: Nat) -> Nat:
    return odata(2, a)

def oc(a: Nat) -> Nat:
    return odata(3, a)

def deg(a: Nat) -> Nat:
    return 2 * orad(a) + ol(a)

assert all(deg(a) <= oc(a) and oc(a) <= d and oe(a) < ne for a in range(no))

@table(d + 1, d + 1, 2 * d + 1, d + 1, d + 1)
def yc(n: Nat, l: Nat, m: Nat, i: Nat, j: Nat) -> Real:
    return sum(ydata(k, n, l, m, i, j) for k in range(2))

def he(i: Nat, x: Real) -> Real:
    return 1 if i == 0 else x if i == 1 else x * he(i - 1, x) - (i - 1) * he(i - 2, x)

def gm(i: Nat) -> Real:
    return 1 if i == 0 else 0 if i == 1 else (i - 1) * gm(i - 2)

def pol(n: Nat, l: Nat, m: Nat, x: Real, y: Real, z: Real) -> Real:
    return sum(yc(n, l, m, i, j) * (x ** i * y ** j * z ** (2 * n + l - i - j)) for i in range(2 * n + l + 1) for j in range(2 * n + l + 1 - i))

def herm(n: Nat, l: Nat, m: Nat, x: Real, y: Real, z: Real) -> Real:
    return sum(yc(n, l, m, i, j) * (he(i, x) * he(j, y) * he(2 * n + l - i - j, z)) for i in range(2 * n + l + 1) for j in range(2 * n + l + 1 - i))

def step(k: Nat, t: Nat, i: Nat, x: Real) -> Real:
    return i * x ** (i - 1) - x ** (i + 1) if k == t else x ** i

def dpol(k: Nat, n: Nat, l: Nat, m: Nat, x: Real, y: Real, z: Real) -> Real:
    return sum(yc(n, l, m, i, j) * (step(k, 0, i, x) * step(k, 1, j, y) * step(k, 2, 2 * n + l - i - j, z)) for i in range(2 * n + l + 1) for j in range(2 * n + l + 1 - i))

def r2(x: Real, y: Real, z: Real) -> Real:
    return x ** 2 + y ** 2 + z ** 2

assert all(d < 2 * n + l or all(d < x + y + z or (pol(n, l, m, x, y, z) == pol(0, l, m, x, y, z) * r2(x, y, z) ** n and
    herm(n, l, m, x, y, z) == pol(0, l, m, x, y, z) * sum(lag(n, l, j) * r2(x, y, z) ** j for j in range(n + 1)))
    for m in range(2 * l + 1) for x in range(d + 1) for y in range(d + 1) for z in range(d + 1)) for l in range(d + 1) for n in range(d + 1))

def squares(l: Nat, x: Real, y: Real, z: Real) -> Real:
    return sum(cg(0, l, l, 0, m, m) * pol(0, l, m, x, y, z) ** 2 for m in range(2 * l + 1))

@table(d + 1)
def addition(l: Nat) -> Real:
    return squares(l, 1, 0, 0)

assert all(2 * l < x + y + z or squares(l, x, y, z) == addition(l) * r2(x, y, z) ** l
           for l in range(d + 1) for x in range(2 * l + 1) for y in range(2 * l + 1) for z in range(2 * l + 1))

def ygram(l: Nat, m: Nat, h: Nat, k: Nat) -> Real:
    return sum(yc(0, l, m, i, j) * yc(0, h, k, p, q) * (gm(i + p) * gm(j + q) * gm((l - i - j) + (h - p - q)))
               for i in range(l + 1) for j in range(l + 1 - i) for p in range(h + 1) for q in range(h + 1 - p))

assert all(ygram(l, m, h, k) * g(l, 0) == (ygram(l, 0, l, 0) * g(l, m) if l == h and m == k else 0)
           for l in range(d + 1) for h in range(d + 1) for m in range(2 * l + 1) for k in range(2 * h + 1))

# The derivative of a Gaussian orbital. The last column holds the denominator.
assert all(dtop <= oc(a) or (lad(a, no) != 0 and all(lad(a, b) == 0 or oe(b) == oe(a) for b in range(no)) and all(d + 1 < x + y + z or
    lad(a, no) * dpol(j, orad(a), ol(a), m, x, y, z) == sum(0 if lad(a, b) == 0 else lad(a, b) * sum(
        0 if dip(ol(a), ol(b), m, j, k) == 0 else dip(ol(a), ol(b), m, j, k) * pol(orad(b), ol(b), k, x, y, z) for k in range(2 * ol(b) + 1)) for b in range(no))
    for m in range(2 * ol(a) + 1) for j in range(3) for x in range(d + 1 + 1) for y in range(d + 1 + 1) for z in range(d + 1 + 1))) for a in range(no))

# ---------------------------------------------------------------- Nearly orthonormal orbitals.
def width(e: Nat) -> Real: ...
def vdata(i: Nat, a: Nat, b: Nat) -> Real: ...

def sc(a: Nat) -> Real:
    return width(oe(a))

# The integral of r^n exp(t r - r^2 / 2) over positive r.
def rad0(t: Real) -> Real:
    return exp(t ** 2 / 2) * (sqrt(2 * pi) / 2 + t * boys(0, t ** 2 / 2))

tilt = mass / width(0)

@table(2 * d + 4, 2)
def rad(n: Nat, k: Nat) -> Real:
    return rad0(k * tilt) if n == 0 else k * tilt * rad(n - 1, k) + (1 if n == 1 else (n - 1) * rad(n - 2, k))

@table(d + 1)
def sphere(l: Nat) -> Real:
    return sqrt(2 * pi) ** 3 * ygram(l, 0, l, 0) / g(l, 0) / rad(2 * l + 2, 0)

@table(no, no)
def gram0(a: Nat, b: Nat) -> Real:
    return sphere(ol(a)) * sc(a) ** deg(a) * sc(b) ** deg(b) * rad(deg(a) + deg(b) + 2, 0) / sqrt(sc(a) ** 2 + sc(b) ** 2) ** (deg(a) + deg(b) + 3) if ol(a) == ol(b) else 0

@table(no, no)
def vv(a: Nat, b: Nat) -> Real:
    return sum(vdata(i, a, b) for i in range(3))

assert all(0 < width(e) for e in range(ne)) and all(rad(2 * l + 2, 0) != 0 for l in range(d + 1)) and all(vv(a, a) != 0 for a in range(no))

# A product of elementary matrices, and its inverse.
@table(no + 1, no, no)
def Tk(k: Nat, a: Nat, b: Nat) -> Real:
    return (real(1) if a == b else 0) if k == 0 else sum(vv(k - 1, c) * Tk(k - 1, c, b) for c in range(no)) if a == k - 1 else Tk(k - 1, a, b)

@table(no + 1, no, no)
def Uk(k: Nat, a: Nat, b: Nat) -> Real:
    return (real(1) if a == b else 0) if k == 0 else Uk(k - 1, a, b) + Uk(k - 1, a, k - 1) / vv(k - 1, k - 1) * ((real(1) if b == k - 1 else 0) - vv(k - 1, b))

def T(a: Nat, b: Nat) -> Real:
    return Tk(no, a, b)

def U(a: Nat, b: Nat) -> Real:
    return Uk(no, a, b)

assert all((ol(b) == ol(a) and oc(b) <= oc(a)) or (T(a, b) == 0 and U(a, b) == 0) for a in range(no) for b in range(no))

@table(no, no)
def gram1(a: Nat, b: Nat) -> Real:
    return sum(T(b, c) * gram0(a, c) for c in range(no))

@table(no, no)
def Sr(a: Nat, b: Nat) -> Real:
    return sum(T(a, c) * gram1(c, b) for c in range(no)) if ol(a) == ol(b) else 0

assert all(sum(abs(Sr(a, b)) for b in range(no)) <= 1.001 for a in range(no))

@table(no, no)
def kap1(a: Nat, b: Nat) -> Real:
    return sum(sc(a) * lad(a, c) / lad(a, no) * U(c, b) for c in range(no))

@table(no, no)
def kap(a: Nat, b: Nat) -> Real:
    return sum(T(a, c) * kap1(c, b) for c in range(no))

assert all(oc(b) <= oc(a) + 1 or kap(a, b) == 0 for a in range(no) for b in range(no))

# ---------------------------------------------------------------- A finite-rank operator below the potential.
def nq(J: Nat) -> Nat: ...
def qa(J: Nat, q: Nat) -> Nat: ...
def qb(J: Nat, q: Nat) -> Nat: ...
def moshdata(i: Nat, J: Nat, q: Nat, p: Nat) -> Real: ...
def mixdata(i: Nat, J: Nat, k: Nat, q: Nat) -> Real: ...

assert all(qa(J, q) < no and qb(J, q) < no and oe(qa(J, q)) == 0 and oe(qb(J, q)) == 0 and deg(qa(J, q)) + deg(qb(J, q)) <= dv for J in range(d + 1) for q in range(nq(J)))

# The change to the sum and the difference of two positions. The last column holds the denominator.
@table(d + 1, nv, nv + 1)
def mosh(J: Nat, q: Nat, p: Nat) -> Real:
    return sum(moshdata(i, J, q, p) for i in range(4))

def mosherror(x: Real, y: Real, z: Real, u: Real, v: Real, w: Real) -> Real:
    @table(4, d + 1, d + 1, 2 * d + 1)
    def pv(t: Nat, n: Nat, l: Nat, m: Nat) -> Real:
        return (pol(n, l, m, x, y, z) if t == 0 else pol(n, l, m, u, v, w) if t == 1 else pol(n, l, m, x + u, y + v, z + w) if t == 2 else pol(n, l, m, x - u, y - v, z - w)) if 2 * n + l <= dv and m < 2 * l + 1 else 0
    def part(J: Nat, M: Nat) -> Real:
        @table(2, nq(J))
        def cp(t: Nat, q: Nat) -> Real:
            return sum(0 if cg(ol(qa(J, q)), ol(qb(J, q)), J, m, k, M) == 0 else
                       cg(ol(qa(J, q)), ol(qb(J, q)), J, m, k, M) * (pv(2 * t, orad(qa(J, q)), ol(qa(J, q)), m) * pv(2 * t + 1, orad(qb(J, q)), ol(qb(J, q)), k))
                       for m in range(2 * ol(qa(J, q)) + 1) for k in range(2 * ol(qb(J, q)) + 1))
        return sum(abs(mosh(J, q, nv) * cp(1, q) - sum(0 if mosh(J, q, p) == 0 else mosh(J, q, p) * cp(0, p) for p in range(nq(J)))) for q in range(nq(J)))
    return sum(part(J, M) for J in range(d + 1) for M in range(2 * J + 1))

assert all(mosh(J, q, nv) != 0 for J in range(d + 1) for q in range(nq(J))) and all(dv < x + y + z + u + v + w or mosherror(x, y, z, u, v, w) == 0
    for x in range(dv + 1) for y in range(dv + 1) for z in range(dv + 1) for u in range(dv + 1) for v in range(dv + 1) for w in range(dv + 1))

def gramP(a: Nat, b: Nat) -> Real:
    return sphere(ol(a)) * rad(deg(a) + deg(b) + 2, 0) * sqrt(2) ** (deg(a) + deg(b) + 3) if ol(a) == ol(b) else 0

def gramQ(a: Nat, b: Nat) -> Real:
    return sphere(ol(a)) * rad(deg(a) + deg(b) + 3, 1) if ol(a) == ol(b) else 0

@table(d + 1, nv, nv)
def gramV(J: Nat, q: Nat, p: Nat) -> Real:
    return tau(ol(qa(J, q)), ol(qb(J, q)), J) * gramP(qa(J, q), qa(J, p)) * gramQ(qb(J, q), qb(J, p))

@table(d + 1, nv, nv)
def mix(J: Nat, k: Nat, q: Nat) -> Real:
    return sum(mixdata(i, J, k, q) for i in range(2))

@table(d + 1, nv, nv)
def gramW(J: Nat, q: Nat, k: Nat) -> Real:
    return sum(mix(J, k, p) * gramV(J, q, p) for p in range(nq(J)))

assert all(psd(nq(J), lambda i, k: (real(1) if i == k else 0) - sum(mix(J, i, q) * gramW(J, q, k) for q in range(nq(J)))) for J in range(d + 1))

@table(d + 1, nv, nv)
def mixed(J: Nat, k: Nat, p: Nat) -> Real:
    return sum(mix(J, k, q) * (mosh(J, q, p) / mosh(J, q, nv)) for q in range(nq(J)))

@table(d + 1, no, no, nv)
def wv(J: Nat, a: Nat, b: Nat, k: Nat) -> Real:
    return sum(0 if U(qa(J, p), a) == 0 else U(qa(J, p), a) * (U(qb(J, p), b) * mixed(J, k, p)) for p in range(nq(J)))

assert all(oc(a) + oc(b) <= d or all(wv(J, a, b, k) == 0 for J in range(d + 1) for k in range(nq(J))) for a in range(no) for b in range(no))

vscale = coupling * 4 * width(0) ** 10 / sqrt(pi) ** 3

def vc(J: Nat, a: Nat, b: Nat, c: Nat, e: Nat) -> Real:
    return vscale * sum(wv(J, a, b, k) * wv(J, c, e, k) for k in range(nq(J))) if oc(a) + oc(b) <= d and oc(c) + oc(e) <= d else 0

# ---------------------------------------------------------------- The sum of squares.
def rk(f: Nat, J: Nat) -> Nat: ...
def shift(r: Nat) -> Real: ...
def lin(f: Nat, a: Nat, r: Nat) -> Real: ...
def eps(a: Nat) -> Real: ...

# The large arrays are packed as whole numbers with scales. The proof doesn't depend on how they are unpacked.
def byte(k: Nat, i: Nat) -> Nat: ...
def unit(i: Nat) -> Real: ...
def pairrow(B: Nat, a: Nat, b: Nat) -> Nat: ...
def pairco(B: Nat, a: Nat, b: Nat) -> Real: ...
def paircol(B: Nat, r: Nat) -> Real: ...
def cubicrow(a: Nat, b: Nat, c: Nat) -> Nat: ...
def cubicco(a: Nat, b: Nat, c: Nat) -> Real: ...
def cubiccol(r: Nat) -> Real: ...
def lamrow(s: Nat, J: Nat, K: Nat, a: Nat, b: Nat) -> Nat: ...
def lamcol(s: Nat, J: Nat, K: Nat, a: Nat, b: Nat) -> Nat: ...
def lamco(s: Nat, J: Nat, a: Nat, b: Nat) -> Real: ...
def lamunit(J: Nat, K: Nat) -> Real: ...

@table(size(10))
def packed(i: Nat) -> Real:
    n = sum(byte(k, i) * 256 ** k for k in range(7))
    return sg(n) * (n // 2)

@table(4 * (d // 2 + 1), no, no, size(11))
def pairblock(B: Nat, a: Nat, b: Nat, r: Nat) -> Real:
    return pairco(B, a, b) * paircol(B, r) * packed(pairrow(B, a, b) + r) if 0 < pairrow(B, a, b) and paircol(B, r) != 0 else 0

def pairdata(f: Nat, J: Nat, a: Nat, b: Nat, r: Nat) -> Real:
    return pairblock(2 * J + (r // size(11) if f == 0 else f + 1), a, b, r % size(11))

@table(no, no, no, nt)
def cubicdata(a: Nat, b: Nat, c: Nat, r: Nat) -> Real:
    return cubicco(a, b, c) * cubiccol(r) * packed(cubicrow(a, b, c) + r) if 0 < cubicrow(a, b, c) else 0

# f = 0 removes two particles. f = 1 and 2 move one particle, with spin 0 and 1.
def R(f: Nat, J: Nat, a: Nat, b: Nat, r: Nat) -> Real:
    return pairdata(f, J, a, b, r) if oc(a) + oc(b) <= d else 0

def yr(f: Nat, J: Nat, a: Nat, b: Nat, c: Nat, e: Nat) -> Real:
    return sum(R(f, J, a, b, r) * R(f, J, c, e, r) for r in range(rk(f, J))) if oc(a) + oc(b) <= d and oc(c) + oc(e) <= d else 0

def cc(a: Nat, b: Nat, c: Nat, r: Nat) -> Real:
    return cubicdata(a, b, c, r) if oc(a) + oc(b) + oc(c) <= d and (ol(a) + ol(b) + ol(c)) % 2 == 0 else 0

def uu(f: Nat, a: Nat, b: Nat, o: Nat, r: Nat) -> Real:
    return cc(o, a, b, r) if f == 0 else cc(a, b, o, r) if f == 1 else cc(a, o, b, r)

@table(3, no, no, no, nt)
def us(f: Nat, a: Nat, b: Nat, o: Nat, r: Nat) -> Real:
    return sum(Sr(o, p) * uu(f, a, b, p, r) if ol(o) == ol(p) else 0 for p in range(no)) if oc(a) + oc(b) <= d else 0

def yt(f: Nat, h: Nat, J: Nat, a: Nat, b: Nat, c: Nat, e: Nat) -> Real:
    return sum(sum(uu(f, a, b, o, r) * us(h, c, e, o, r) for r in range(nt)) if ol(o) == J and oc(a) + oc(b) + oc(o) <= d else 0 for o in range(no)) if oc(a) + oc(b) <= d and oc(c) + oc(e) <= d and (ol(a) + ol(b) + J) % 2 == 0 else 0

def cross(f: Nat, h: Nat, J: Nat, s: Nat, a: Nat, o: Nat, b: Nat) -> Real:
    return sum(lin(f, s, r) * uu(h, a, b, o, r) / kz(J) for r in range(nt)) if ol(s) == 0 and ol(a) == J else 0

def yg(f: Nat, J: Nat, a: Nat, b: Nat, c: Nat, e: Nat) -> Real:
    return (-yr(2, J, a, b, c, e) - yt(2, 2, J, a, b, c, e) if f == 0 else
            yr(1, J, a, b, c, e) - 0.5 * yr(2, J, a, b, c, e) + 2 * yt(1, 1, J, a, b, c, e) - yt(1, 2, J, a, b, c, e) - yt(2, 1, J, a, b, c, e))

def turn(f: Nat, J: Nat, a: Nat, b: Nat, c: Nat, e: Nat) -> Real:
    return sum(0 if rot(ol(e), ol(a), ol(b), ol(c), K, J) == 0 else rot(ol(e), ol(a), ol(b), ol(c), K, J) * yg(f, K, e, a, b, c) for K in range(d + 1))

# The two-body part of the sum of squares.
def sos2(J: Nat, a: Nat, b: Nat, c: Nat, e: Nat) -> Real:
    return (yr(0, J, a, b, c, e) + yt(0, 0, J, a, b, c, e) + turn(0, J, a, b, c, e) + sg(ol(e) + ol(c) + J) * turn(1, J, a, b, e, c)
            + 2 * cross(0, 1, J, a, b, c, e) - 2 * cross(1, 1, J, a, b, c, e))

def sos1(J: Nat, a: Nat, b: Nat, c: Nat, e: Nat) -> Real:
    return (yr(1, J, a, b, c, e) + 1.5 * yr(2, J, a, b, c, e) + sg(ol(a) + ol(b) + ol(c) + ol(e)) * (2 * yt(1, 1, J, b, a, e, c) - yt(1, 2, J, b, a, e, c))
            + 4 * cross(1, 1, J, a, b, c, e) - 2 * cross(1, 2, J, a, b, c, e))

# Its one-body part, and its constant.
@table(no, no)
def one(b: Nat, e: Nat) -> Real:
    return (sum(sos1(J, a, b, c, e) * (Sr(a, c) * tau(J, ol(a), ol(b))) if ol(a) == ol(c) else 0 for J in range(d + 1) for a in range(no) for c in range(no))
            + sum(2 * shift(r) * R(1, 0, b, e, r) * kz(ol(b)) for r in range(rk(1, 0)))
            + (sum(lin(0, b, r) * lin(0, e, r) - lin(1, b, r) * lin(1, e, r) for r in range(nt)) if ol(b) == 0 else 0)) if ol(b) == ol(e) else 0

const = abs(sum(shift(r) ** 2 for r in range(rk(1, 0))) + 2 * sum(lin(1, a, r) * lin(1, b, r) * Sr(a, b) if ol(a) == 0 else 0 for r in range(nt) for a in range(no) for b in range(no)))

# Total derivatives, which vanish when integrated over space.
def lampart(s: Nat, J: Nat, K: Nat, a: Nat, b: Nat, c: Nat, e: Nat) -> Real:
    i = lamrow(s, J, K, a, b)
    j = lamcol(s, J, K, min(c, e), max(c, e))
    return lamco(s, J, a, b) * lamco(s, K, c, e) * (unit(i % 256 + j % 256) * packed(i // 256 + j // 256)) if 0 < i and 0 < j else 0

def lamraw(J: Nat, K: Nat, a: Nat, b: Nat, c: Nat, e: Nat) -> Real:
    return lamunit(J, K) * (lampart(0, J, K, a, b, c, e) + lampart(1, J, K, a, b, c, e)) if a <= b and (ol(a) + ol(b)) % 2 == 0 and (ol(c) + ol(e)) % 2 == 1 else 0

def lam0(J: Nat, K: Nat, a: Nat, b: Nat, c: Nat, e: Nat) -> Real:
    return lamraw(J, K, a, b, c, e) if oc(a) + oc(b) + oc(c) + oc(e) < 2 * d and oc(a) < dtop and oc(b) < dtop and oc(c) < dtop and oc(e) < dtop else 0

def lam1(J: Nat, K: Nat, a: Nat, b: Nat, c: Nat, e: Nat) -> Real:
    return lam0(J, K, a, b, c, e) + sg(K + 1 + J) * lam0(K, J, c, e, a, b)

def lam(J: Nat, K: Nat, a: Nat, b: Nat, c: Nat, e: Nat) -> Real:
    return lam1(J, K, a, b, c, e) + sg(ol(b) + ol(a) + J) * sg(ol(e) + ol(c) + K) * lam1(J, K, b, a, e, c)

def drift(K: Nat, a: Nat, b: Nat, c: Nat, e: Nat) -> Real:
    return sum(kap(o, a) * sum(0 if six(ol(o), ol(a), ol(b), J, K) == 0 else six(ol(o), ol(a), ol(b), J, K) * lam(J, K, o, b, c, e) for J in range(d + 1))
               if tri(ol(o), 1, ol(a)) == 1 and oc(o) + oc(b) + oc(c) + oc(e) < 2 * d else 0 for o in range(no))

# What is left over, and its squared Hilbert-Schmidt norm.
def rest(J: Nat, a: Nat, b: Nat, c: Nat, e: Nat) -> Real:
    return vc(J, a, b, c, e) - sos2(J, a, b, c, e) - drift(J, a, b, c, e) if oc(a) + oc(b) + oc(c) + oc(e) <= 2 * d and tri(ol(a), ol(b), J) == 1 and tri(ol(c), ol(e), J) == 1 else 0

def restnorm(J: Nat) -> Real:
    @table(no, no, no, no)
    def W(a: Nat, b: Nat, c: Nat, e: Nat) -> Real:
        return rest(J, a, b, c, e)
    return sum(((W(a, b, c, e) + W(c, e, a, b) + sg(ol(a) + ol(b) + ol(c) + ol(e)) * (W(b, a, e, c) + W(e, c, b, a))) / 4) ** 2
               * ((2 * J + 1) * tau(ol(a), ol(b), J) * tau(ol(c), ol(e), J)) / (eps(a) + eps(b) + eps(c) + eps(e))
               if oc(a) + oc(b) + oc(c) + oc(e) <= 2 * d else 0 for a in range(no) for b in range(no) for c in range(no) for e in range(no))

def restnorms(n: Nat) -> Real:
    return 0 if n == 0 else restnorms(n - 1) + restnorm(n - 1)

assert all(0 < eps(a) for a in range(no)) and show(42 * restnorms(d + 1)) <= show(slack ** 2)

# ---------------------------------------------------------------- The one-body part as a function of x = k^2.
@table(no, no)
def onebody(a: Nat, b: Nat) -> Real:
    return one(a, b) + (slack * (1 + eps(a)) if a == b else 0)

@table(no, no)
def one1(a: Nat, e: Nat) -> Real:
    return sum(onebody(a, b) * T(b, e) for b in range(no))

@table(no, no)
def one0(c: Nat, e: Nat) -> Real:
    return sum(T(a, c) * one1(a, e) for a in range(no))

def fco(a: Nat, i: Nat) -> Real:
    return (sqrt(2 * pi) / sc(a)) ** 3 * (-1) ** orad(a) * lag(orad(a), ol(a), i) / sc(a) ** (ol(a) + 2 * i)

@table(ne, ne)
def rate(e: Nat, f: Nat) -> Real:
    return 1 / (2 * width(e) ** 2) + 1 / (2 * width(f) ** 2)

@table(ne, ne, d + 1)
def co0(e: Nat, f: Nat, n: Nat) -> Real:
    return sum(one0(a, b) * (addition(ol(a)) / kz(ol(a))) * fco(a, i) * fco(b, j) if ol(a) == ol(b) and oe(a) == e and oe(b) == f and ol(a) + i + j == n else 0
               for a in range(no) for b in range(no) for i in range(orad(a) + 1) for j in range(orad(b) + 1))

# The coefficients of the k-th derivative.
@table(7, ne, ne, d + 1)
def co(k: Nat, e: Nat, f: Nat, n: Nat) -> Real:
    return co0(e, f, n) if k == 0 else ((n + 1) * co(k - 1, e, f, n + 1) if n < d else 0) - rate(e, f) * co(k - 1, e, f, n)

def fd(k: Nat, x: Real) -> Real:
    return sum(sum(co(k, e, f, n) * x ** n for n in range(d + 1)) * exp(-(rate(e, f) * x)) for e in range(ne) for f in range(ne))

def crude(x: Real, y: Real) -> Real:
    return sum(sum(abs(co(6, e, f, n)) * y ** n for n in range(d + 1)) * exp(-(rate(e, f) * x)) for e in range(ne) for f in range(ne))

# An upper bound on fd(0, t) + chem - 20.72 t, for t from x to y.
def excess(x: Real, y: Real) -> Real:
    h = y - x
    return fd(0, x) + chem - 20.72 * x + h * (abs(fd(1, x) - 20.72) + h * (abs(fd(2, x)) + h * (abs(fd(3, x)) + h * (abs(fd(4, x)) + h * (abs(fd(5, x)) + h * crude(x, y))))))

@table(cells + 1)
def kk(i: Nat) -> Real:
    u = 2.5 * i / cells
    return i * (number(2) * 2.5 / cells * (1 + u ** 4 + u ** 40))

assert all(kk(i) < kk(i + 1) for i in range(cells)) and sum(abs(co(0, e, f, n)) * (factorial(n) / rate(e, f) ** n)
    for e in range(ne) for f in range(ne) for n in range(d + 1)) + chem <= 20.72 * kk(cells) ** 2

sea = sum(max(0, excess(kk(i) ** 2, kk(i + 1) ** 2)) * ((kk(i + 1) ** 3 - kk(i) ** 3) / (6 * pi ** 2)) for i in range(cells))

assert 0 < rho and 0 <= coupling and 0 < mass and bound < show(chem - (const + 2 * sea) / rho)
```

The certificate's arrays, by value or by size: gdata: 11 × 21; cdata: 1 × 11 × 11 × 11 × 21 × 21 × 21; rotdata: 1 × 11 × 11 × 11 × 11 × 11 × 12; sixdata: 3 × 2 × 11 × 11 × 11 × 11 × 11; ydata: 2 × 11 × 11 × 21 × 11 × 11; lag: 11 × 11 × 11; odata: 4 × 108; width = [2.5, 1.0206207261596576, 0.6454972243679028]; lad: 108 × 109; vdata: 3 × 108 × 108; nq = [56, 105, 145, 140, 140, 110, 94, 60, 44, 19, 11]; qa: 11 × 145; qb: 11 × 145; moshdata: 4 × 11 × 145 × 146; mixdata: 2 × 11 × 145 × 145; byte: 7 × 6411168; eps: 108; rk: 3 × 11; pairrow: 24 × 108 × 108; pairco: 24 × 108 × 108; paircol: 24 × 64; shift: 32; cubicrow: 108 × 108 × 108; cubicco: 108 × 108 × 108; cubiccol: 16; lin: 2 × 108 × 16; lamrow: 2 × 11 × 11 × 108 × 108; lamcol: 2 × 11 × 11 × 108 × 108; lamco: 2 × 11 × 108 × 108; lamunit: 11 × 11; unit: 512; number = [74.00155688767765, 1.9133735231672617e-05, 2.666042027571995]; size = [10, 108, 3, 16, 10, 145, 10, 200000, 1, 1, 6411168, 64].

The calls to `show` printed:

```text
[3.646397655379384074642616e-10 +/- 3.56e-35]
[3.660998239157499698219516e-10 +/- 1.95e-35]
[37.84757287834316812832318 +/- 2.03e-24]
```

## Proof

Comments that start with `-->` or `/->` are Lean's own output: what is new in the first goal and its hypotheses before the next tactic, apart from very long entries. In them, … is a subterm that hasn't changed since that goal or hypothesis was last shown.

```lean
noncomputable section Basic
open MeasureTheory Finset

open Lean Elab Tactic in
/-- Reorders the nested sums on the left of an equation: `pull k` brings the `k`-th to the front. -/
elab "pull_sum " k:num : tactic => do
  for i in (List.range k.getNat).reverse do
    let mut t ← `(Finset.sum_comm)
    for _ in List.range i do t ← `(Finset.sum_congr rfl fun _ _ => $t)
    evalTactic (← `(tactic| refine Eq.trans $t ?_))

/-- `peel_sum k x hx` matches the `k`-th sum on the left with the outermost sum on the right. -/
macro "peel_sum " k:num x:ident h:ident : tactic =>
  `(tactic| (pull_sum $k; refine Finset.sum_congr rfl fun $x $h => ?_))

open Lean Elab Tactic in
/-- `sums [i, j, …]` matches the sums on the right, in order, with the `i`-th, `j`-th, … on the left. -/
elab "sums " "[" ks:num,* "]" : tactic => do
  let mut done : List Nat := []
  for k in ks.getElems do
    let j := Syntax.mkNumLit (toString (k.getNat - (done.filter (· < k.getNat)).length))
    evalTactic (← `(tactic| (pull_sum $j; refine Finset.sum_congr rfl fun _ _ => ?_)))
    done := k.getNat :: done

theorem skip_zero (x y : ℝ) : (if x = 0 then 0 else x * y) = x * y := by
  split_ifs with h <;> simp [h]

/-- What the spin-summed one- and two-body moments of any fermionic state satisfy. -/
structure IsPos {ι : Type} (s : Finset ι) (S γ : ι → ι → ℝ) (Γ : ι → ι → ι → ι → ℝ) : Prop where
  symS : ∀ a b, S a b = S b a
  symγ : ∀ a b, γ a b = γ b a
  sym1 : ∀ a b c d, Γ a b c d = Γ b a d c
  sym2 : ∀ a b c d, Γ a b c d = Γ c d a b
  diag : ∀ a, 0 ≤ γ a a
  cs : ∀ a b, γ a b ^ 2 ≤ γ a a * γ b b
  P : ∀ x : ι → ι → ℝ, 0 ≤ ∑ a ∈ s, ∑ b ∈ s, ∑ c ∈ s, ∑ d ∈ s, x a b * x c d * Γ a b c d
  G0 : ∀ (x : ι → ι → ℝ) (u : ℝ), 0 ≤ ∑ a ∈ s, ∑ b ∈ s, ∑ c ∈ s, ∑ d ∈ s,
    x a b * x c d * (S a c * γ b d + Γ b c a d) + 2 * u * ∑ a ∈ s, ∑ b ∈ s, x a b * γ a b + u ^ 2
  G1 : ∀ x : ι → ι → ℝ, 0 ≤ ∑ a ∈ s, ∑ b ∈ s, ∑ c ∈ s, ∑ d ∈ s,
    x a b * x c d * (3 * (S a c * γ b d) - 2 * Γ b c d a - Γ b c a d)
  T2 : ∀ (x : ι → ι → ι → ℝ) (f g : ι → ℝ), 0 ≤
    ∑ a ∈ s, ∑ b ∈ s, ∑ c ∈ s, ∑ d ∈ s, ∑ e ∈ s, ∑ h ∈ s, x a b c * x d e h *
      (S a d * Γ b c e h + 2 * (S c h * Γ b d a e) - S b e * Γ c d h a - S c e * Γ b d a h
        - S b h * Γ c d a e + (2 * (S c h * S b e) - S c e * S b h) * γ a d)
    + 2 * ∑ o ∈ s, ∑ a ∈ s, ∑ b ∈ s, ∑ c ∈ s, f o * x a b c * Γ o a c b
    + 2 * ∑ o ∈ s, ∑ a ∈ s, ∑ b ∈ s, ∑ c ∈ s, g o * x a b c * (2 * (S o c * γ a b) - S o b * γ a c - Γ o a c b)
    + ∑ a ∈ s, ∑ b ∈ s, f a * f b * γ a b + ∑ a ∈ s, ∑ b ∈ s, g a * g b * (2 * S a b - γ a b)

/-- Finite linear combinations of the functions `ev k`. -/
inductive Lin {α κ : Type} (ev : κ → α → ℝ) : (α → ℝ) → Prop
  | ev (k) : Lin ev (ev k)
  | zero : Lin ev fun _ => 0
  | add {f g} : Lin ev f → Lin ev g → Lin ev fun x => f x + g x
  | mul (c : ℝ) {f} : Lin ev f → Lin ev fun x => c * f x

theorem Lin.sum {α κ β : Type} {ev : κ → α → ℝ} (s : Finset β) {f : β → α → ℝ} (h : ∀ i, Lin ev (f i)) :
    Lin ev fun x => ∑ i ∈ s, f i x := by
  classical
  induction s using Finset.induction_on with
  --> ⊢ Lin ev fun x => ∑ i ∈ ∅, f i x
  | empty => simpa using Lin.zero
  --> a : β;  ha : a ∉ s;  ih : Lin ev fun x => ∑ i ∈ s, f i x  ⊢ Lin ev fun x => ∑ i ∈ insert a s, f i x
  | insert a s ha ih => simpa [sum_insert ha] using (h a).add ih

abbrev Lin2 {ι : Type} := Lin fun (k : ι × ι) (γ : ι → ι → ℝ) => γ k.1 k.2
abbrev Lin4 {ι : Type} := Lin fun (k : ι × ι × ι × ι) (Γ : ι → ι → ι → ι → ℝ) => Γ k.1 k.2.1 k.2.2.1 k.2.2.2

/-- Measurable, and dominated by a multiple of `w`. -/
def Dom {α : Type} [MeasurableSpace α] (w F : α → ℝ) : Prop :=
  Measurable F ∧ ∃ C, 0 ≤ C ∧ ∀ y, |F y| ≤ C * w y

namespace Dom
variable {α β : Type} [MeasurableSpace α] [MeasurableSpace β] {w v F G : α → ℝ}

theorem zero : Dom w fun _ => 0 := ⟨measurable_const, 0, le_rfl, by simp⟩

theorem add (hF : Dom w F) (hG : Dom w G) : Dom w fun x => F x + G x := by
  obtain ⟨m1, C, hC, h1⟩ := hF
  obtain ⟨m2, D, hD, h2⟩ := hG
  exact ⟨m1.add m2, C + D, by positivity, fun y => by linarith [abs_add_le (F y) (G y), h1 y, h2 y]⟩

theorem smul (c : ℝ) (hF : Dom w F) : Dom w fun x => c * F x := by
  obtain ⟨m1, C, hC, h1⟩ := hF
  exact ⟨m1.const_mul c, |c| * C, by positivity, fun y => by rw [abs_mul, mul_assoc]; gcongr; exact h1 y⟩

theorem sum {ι : Type} (s : Finset ι) {F : ι → α → ℝ} (h : ∀ i ∈ s, Dom w (F i)) : Dom w fun x => ∑ i ∈ s, F i x := by
  classical
  induction s using Finset.induction_on with
  --> h : ∀ i ∈ ∅, Dom w (F i)  ⊢ Dom w fun x => ∑ i ∈ ∅, F i x
  | empty => simpa using zero
  --> a : ι;  ha : a ∉ s;  ih : (∀ i ∈ s, Dom w (F i)) → Dom w fun x => ∑ i ∈ s, F i x
  --> h : ∀ i ∈ insert a s, Dom w (F i)  ⊢ Dom w fun x => ∑ i ∈ insert a s, F i x
  | insert a s ha ih => simpa [sum_insert ha] using (h a (by simp)).add (ih fun i hi => h i (by simp [hi]))

theorem mul (hF : Dom w F) (hG : Dom v G) : Dom (fun x => w x * v x) fun x => F x * G x := by
  obtain ⟨m1, C, hC, h1⟩ := hF
  obtain ⟨m2, D, hD, h2⟩ := hG
  refine ⟨m1.mul m2, C * D, by positivity, fun y => ?_⟩
  rw [abs_mul, mul_mul_mul_comm]
  exact mul_le_mul (h1 y) (h2 y) (abs_nonneg _) ((abs_nonneg _).trans (h1 y))

theorem mono (hF : Dom w F) (h : ∀ x, w x ≤ v x) : Dom v F := by
  obtain ⟨m1, C, hC, h1⟩ := hF
  exact ⟨m1, C, hC, fun y => (h1 y).trans (by gcongr; exact h y)⟩

theorem comp (hF : Dom w F) {f : β → α} (hf : Measurable f) : Dom (fun x => w (f x)) fun x => F (f x) := by
  obtain ⟨m1, C, hC, h1⟩ := hF
  exact ⟨m1.comp hf, C, hC, fun y => h1 _⟩

theorem integrable (hF : Dom w F) {μ : Measure α} (hw : Integrable w μ) : Integrable F μ := by
  obtain ⟨m1, C, hC, h1⟩ := hF
  --> m1 : Measurable F;  C : ℝ;  hC : 0 ≤ C;  h1 : ∀ (y : α), |F y| ≤ C * w y
  exact (hw.const_mul C).mono' m1.aestronglyMeasurable (.of_forall h1)

theorem mul_bdd (hF : Dom w F) (hG : Dom v G) (hv : ∀ x, v x ≤ 1) : Dom w fun x => F x * G x := by
  simpa using hF.mul (hG.mono hv)

theorem integral {v : β → ℝ} {F : α × β → ℝ} (hF : Dom (fun p => w p.1 * v p.2) F) {μ : Measure β} [SFinite μ]
    (hv : Integrable v μ) (h0 : ∀ x, 0 ≤ v x) : Dom w fun y => ∫ x, F (y, x) ∂μ := by
  obtain ⟨m1, C, hC, h1⟩ := hF
  --> m1 : Measurable F;  C : ℝ;  hC : 0 ≤ C;  h1 : ∀ (y : α × β), |F y| ≤ C * (fun p => w p.1 * v p.2) y
  refine ⟨m1.stronglyMeasurable.integral_prod_right'.measurable, C * ∫ x, v x ∂μ,
    mul_nonneg hC (integral_nonneg h0), fun y => ?_⟩
  --> y : α  ⊢ |(fun y => ∫ (x : β), F (y, x) ∂μ) y| ≤ (C * ∫ (x : β), v x ∂μ) * w y
  refine (norm_integral_le_of_norm_le (f := fun x => F (y, x)) ((hv.const_mul (w y)).const_mul C) (.of_forall fun x => h1 (y, x))).trans ?_
  --> ⊢ ∫ (x : β), C * (w y * v x) ∂μ ≤ (C * ∫ (x : β), v x ∂μ) * w y
  rw [integral_const_mul, integral_const_mul]; /-> ⊢ C * (w y * ∫ (a : β), v a ∂μ) ≤ (C * ∫ (x : β), v x ∂μ) * w y -/ exact le_of_eq (by ring)

end Dom

def dec (x : Space) : ℝ := Real.exp (-‖x‖)
theorem dec_pos (x : Space) : 0 < dec x := Real.exp_pos _
theorem dec_le (x : Space) : dec x ≤ 1 := by simp [dec]
@[fun_prop] theorem dec_cont : Continuous dec := by unfold dec; fun_prop

theorem integrableOn_pow_exp (n : ℕ) {b : ℝ} (hb : 0 < b) :
    IntegrableOn (fun r : ℝ => r ^ n * Real.exp (-b * r)) (Set.Ioi 0) := by
  have := integrableOn_rpow_mul_exp_neg_mul_rpow (s := n) (p := 1) (b := b) (by linarith [n.cast_nonneg (α := ℝ)]) (by norm_num) hb
  simpa using this

theorem dec_int : Integrable dec := by
  refine (integrable_fun_norm_addHaar volume (f := fun r => Real.exp (-r))).2 ?_
  simpa using integrableOn_pow_exp 2 one_pos

theorem dec_sub (x z : Space) : dec (x - z) ≤ Real.exp ‖z‖ * dec x := by
  unfold dec; rw [← Real.exp_add]; gcongr; /-> ⊢ -‖x - z‖ ≤ ‖z‖ + -‖x‖ -/ linarith [norm_sub_norm_le x z]

theorem Dom.shift {f : Space → ℝ} (hf : Dom dec f) (z : Space) : Dom dec fun x => f (x - z) := by
  obtain ⟨m1, C, hC, h1⟩ := hf
  --> m1 : Measurable f;  C : ℝ;  hC : 0 ≤ C;  h1 : ∀ (y : Space), |f y| ≤ C * dec y
  refine ⟨m1.comp (by fun_prop), C * Real.exp ‖z‖, by positivity, fun y => (h1 _).trans ?_⟩
  --> y : Space  ⊢ C * dec (y - z) ≤ C * Real.exp ‖z‖ * dec y
  rw [mul_assoc]; gcongr; /-> ⊢ dec (y - z) ≤ Real.exp ‖z‖ * dec y -/ exact dec_sub _ _

/-- The overlap of a one- or two-particle function with orbitals centred at `z`. -/
def amp1 (u f : Space → ℝ) (z : Space) : ℝ := ∫ x, f (x - z) * u x
def amp2 (u : Space × Space → ℝ) (f g : Space → ℝ) (z : Space) : ℝ := ∫ x, f (x.1 - z) * g (x.2 - z) * u x

/-- The squared modulus of the Fourier transform. -/
def spec (u : Space → ℝ) (ξ : Space) : ℝ :=
  (∫ x, Real.cos (2 * Real.pi * inner ℝ x ξ) * u x) ^ 2 + (∫ x, Real.sin (2 * Real.pi * inner ℝ x ξ) * u x) ^ 2

/-- A local operator inequality, whose one- and two-body parts lie below the Hamiltonian's. -/
structure Cert {ι : Type} (s : Finset ι) (φ : ι → Space → ℝ) (L1 : (ι → ι → ℝ) → ℝ)
    (L2 : (ι → ι → ι → ι → ℝ) → ℝ) (c0 μ : ℝ) (h : Space → ℝ) : Prop where
  dom : ∀ i, Dom dec (φ i)
  lin1 : Lin2 L1
  lin2 : Lin4 L2
  c0_nonneg : 0 ≤ c0
  h_nonneg : ∀ ξ, 0 ≤ h ξ
  h_meas : Measurable h
  h_int : Integrable h
  sos : ∀ γ Γ, IsPos s (fun i j => ∫ x, φ i x * φ j x) γ Γ → 0 ≤ c0 + L1 γ + L2 Γ
  two : ∀ u : Space × Space → ℝ, Continuous u → HasCompactSupport u →
    L2 (fun i j k l => (∫ z, amp2 u (φ i) (φ j) z * amp2 u (φ k) (φ l) z) + ∫ z, amp2 u (φ j) (φ i) z * amp2 u (φ l) (φ k) z)
      ≤ ∫ x, pair ‖x.1 - x.2‖ * u x ^ 2
  one : ∀ u : Space → ℝ, ContDiff ℝ (⊤ : ℕ∞) u → HasCompactSupport u →
    L1 (fun i j => ∫ z, amp1 u (φ i) z * amp1 u (φ j) z) + μ * ∫ x, u x ^ 2
      ≤ 20.72 * (∫ x, ∑ k, fderiv ℝ u x (EuclideanSpace.single k 1) ^ 2) + ∫ ξ, h ξ * spec u ξ

theorem pair_meas : Measurable pair := by unfold pair; /-> ⊢ Measurable fun r => strength * Real.exp (-decay * r) / r -/ fun_prop

theorem pair_int (hd : 0 < decay) : Integrable fun x : Space => pair ‖x‖ := by
  refine (integrable_fun_norm_addHaar volume (f := pair)).2 ?_
  --> ⊢ IntegrableOn (fun y => y ^ (Module.finrank ℝ Space - 1) • pair y) (Set.Ioi 0) volume
  refine IntegrableOn.congr_fun ((integrableOn_pow_exp 1 hd).const_mul strength) (fun r hr => ?_) measurableSet_Ioi
  --> r : ℝ;  hr : r ∈ Set.Ioi 0
  --> ⊢ strength * (r ^ 1 * Real.exp (-decay * r)) = r ^ (Module.finrank ℝ Space - 1) • pair r
  have : r ≠ 0 := ne_of_gt hr
  simp [pair]; /-> ⊢ strength * (r * Real.exp (-(decay * r))) = r ^ 2 * (strength * Real.exp (-(decay * r)) / r) -/ field_simp

theorem Dom.of_compact {α : Type} [TopologicalSpace α] [MeasurableSpace α] [OpensMeasurableSpace α] {w f : α → ℝ}
    (hw : Continuous w) (h0 : ∀ x, 0 < w x) (hf : Continuous f) (hc : HasCompactSupport f) : Dom w f := by
  obtain ⟨C, hC⟩ := (hf.mul (hw.inv₀ fun x => (h0 x).ne')).bounded_above_of_compact_support hc.mul_right
  --> C : ℝ;  hC : ∀ (x : α), ‖(f * w⁻¹) x‖ ≤ C
  refine ⟨hf.measurable, |C|, abs_nonneg _, fun y => ?_⟩
  --> y : α  ⊢ |f y| ≤ |C| * w y
  have := (hC y).trans (le_abs_self C)
  --> this : ‖(f * w⁻¹) y‖ ≤ |C|
  simpa [abs_of_pos (h0 y), mul_inv_le_iff₀ (h0 y)] using this

theorem pair_mul_int (hd : 0 < decay) {u : Space × Space → ℝ} (hu : Continuous u) (hc : HasCompactSupport u) :
    Integrable fun x : Space × Space => pair ‖x.1 - x.2‖ * u x ^ 2 := by
  have h1 := (dec_int.convolution_integrand (ContinuousLinearMap.mul ℝ ℝ) (pair_int hd).abs)
  --> h1 : Integrable (fun p => ((ContinuousLinearMap.mul ℝ ℝ) (dec p.2)) |pair ‖p.1 - p.2‖|) (volume.prod volume)
  have h2 : Dom (fun x : Space × Space => dec x.2) fun x => u x * u x :=
    .of_compact (by fun_prop) (fun _ => dec_pos _) (hu.mul hu) hc.mul_right
  have h3 : Dom (fun x : Space × Space => |pair ‖x.1 - x.2‖|) fun x => pair ‖x.1 - x.2‖ :=
    ⟨pair_meas.comp (by fun_prop), 1, zero_le_one, by simp⟩
  exact ((h2.mul h3).integrable h1).congr (.of_forall fun x => by simp only; /-> x : Space × Space  ⊢ u x * u x * pair ‖x.1 - x.2‖ = pair ‖x.1 - x.2‖ * u x ^ 2 -/ ring)

end Basic

noncomputable section Fock
open MeasureTheory Finset
namespace Fock

abbrev X := Space × Bool
def mu : Measure X := volume.prod Measure.count
instance : SigmaFinite mu := by unfold mu; infer_instance
abbrev mus (n : ℕ) : Measure (Fin n → X) := Measure.pi fun _ => mu
def wt (x : X) : ℝ := dec x.1
def W {n : ℕ} (y : Fin n → X) : ℝ := ∏ i, wt (y i)
variable {n : ℕ}

theorem wt_nonneg (x : X) : 0 ≤ wt x := (dec_pos _).le
theorem wt_le (x : X) : wt x ≤ 1 := dec_le _
theorem wt_int : Integrable wt mu := dec_int.comp_fst _
theorem W_nonneg (y : Fin n → X) : 0 ≤ W y := prod_nonneg fun _ _ => wt_nonneg _
theorem W_le (y : Fin n → X) : W y ≤ 1 := prod_le_one (fun _ _ => wt_nonneg _) fun _ _ => wt_le _
theorem W_int : Integrable (W (n := n)) (mus n) := Integrable.fintype_prod fun _ => wt_int
theorem W_cons (x : X) (y : Fin n → X) : W (Fin.cons x y : Fin (n + 1) → X) = W y * wt x := by
  simp [W, Fin.prod_univ_succ, mul_comm]

@[fun_prop] theorem meas_cons {α : Type} [MeasurableSpace α] {f : α → X} {g : α → Fin n → X} (hf : Measurable f) (hg : Measurable g) :
    Measurable fun a => (Fin.cons (f a) (g a) : Fin (n + 1) → X) := by
  refine measurable_pi_iff.2 fun i => Fin.cases ?_ (fun j => ?_) i
  --> i : Fin (n + 1)  ⊢ Measurable fun x => Fin.cons (f x) (g x) 0
  · simpa
  --> i : Fin (n + 1);  j : Fin n  ⊢ Measurable fun x => Fin.cons (f x) (g x) j.succ
  · simpa using measurable_pi_iff.1 hg j

theorem int_X {f : X → ℝ} (hf : Integrable f mu) : ∫ x, f x ∂mu = ∑ σ, ∫ x, f (x, σ) := by
  rw [mu, integral_prod_symm _ hf, integral_count]

theorem int_cons' {F : (Fin (n + 1) → X) → ℝ} (hF : Integrable F (mus _)) :
    Integrable (fun y => ∫ x, F (Fin.cons x y) ∂mu) (mus n) ∧ ∫ y, F y ∂mus _ = ∫ y, ∫ x, F (Fin.cons x y) ∂mu ∂mus n := by
  have h := (measurePreserving_piFinSuccAbove (fun _ : Fin (n + 1) => mu) 0).symm
  --> h : MeasurePreserving (⇑(MeasurableEquiv.piFinSuccAbove (fun x => X) 0).symm) (mu.prod (Measure.pi fun j => mu)) (Measure.pi fun x => mu)
  have e : ∀ p : X × (Fin n → X), (MeasurableEquiv.piFinSuccAbove (fun _ => X) 0).symm p = Fin.cons p.1 p.2 := by
    intro p; /-> p : X × (Fin n → X) -/ simp [MeasurableEquiv.piFinSuccAbove, Fin.insertNthEquiv]
  --> e : ∀ (p : X × (Fin n → X)), (MeasurableEquiv.piFinSuccAbove (fun x => X) 0).symm p = Fin.cons p.1 p.2
  have i := (h.integrable_comp_emb (MeasurableEquiv.measurableEmbedding _)).2 hF
  --> i : Integrable (F ∘ ⇑(MeasurableEquiv.piFinSuccAbove (fun x => X) 0).symm) (mu.prod (Measure.pi fun j => mu))
  simp only [Function.comp_def, e] at i
  --> i : Integrable (fun x => F (Fin.cons x.1 x.2)) (mu.prod (Measure.pi fun j => mu))
  refine ⟨i.integral_prod_right, ?_⟩
  --> ⊢ ∫ (y : Fin (n + 1) → X), F y ∂mus (n + 1) = ∫ (y : Fin n → X), ∫ (x : X), F (Fin.cons x y) ∂mu ∂mus n
  rw [← h.integral_comp']; simp only [e]; /-> ⊢ ∫ (x : X × (Fin n → X)), F (Fin.cons x.1 x.2) ∂mu.prod (Measure.pi fun j => mu) = … -/ exact integral_prod_symm _ i

theorem perm_pres (σ : Equiv.Perm (Fin n)) :
    MeasurePreserving (MeasurableEquiv.arrowCongr' σ.symm (.refl X)) (mus n) (mus n) :=
  measurePreserving_arrowCongr' _ _ _ _ fun _ => .id _

theorem int_perm (σ : Equiv.Perm (Fin n)) (F : (Fin n → X) → ℝ) : ∫ y, F (y ∘ σ) ∂mus n = ∫ y, F y ∂mus n :=
  (perm_pres σ).integral_comp' F

theorem integrable_perm (σ : Equiv.Perm (Fin n)) {F : (Fin n → X) → ℝ} (h : Integrable F (mus n)) :
    Integrable (fun y => F (y ∘ σ)) (mus n) :=
  ((perm_pres σ).integrable_comp_emb (MeasurableEquiv.measurableEmbedding _)).2 h

def sgn (σ : Equiv.Perm (Fin n)) : ℝ := (Equiv.Perm.sign σ : ℤ)
theorem sgn_mul (σ τ : Equiv.Perm (Fin n)) : sgn (σ * τ) = sgn σ * sgn τ := by simp [sgn]
theorem sgn_sq (σ : Equiv.Perm (Fin n)) : sgn σ * sgn σ = 1 := by
  rcases Int.units_eq_one_or (Equiv.Perm.sign σ) with h | h <;> simp [sgn, h]

def Anti (F : (Fin n → X) → ℝ) : Prop := ∀ (σ : Equiv.Perm (Fin n)) y, F (y ∘ σ) = sgn σ * F y
def alt (F : (Fin n → X) → ℝ) (y : Fin n → X) : ℝ := ∑ σ : Equiv.Perm (Fin n), sgn σ * F (y ∘ σ)

theorem alt_anti (F : (Fin n → X) → ℝ) : Anti (alt F) := by
  intro σ y
  --> σ : Equiv.Perm (Fin n);  y : Fin n → X  ⊢ alt F (y ∘ ⇑σ) = sgn σ * alt F y
  rw [alt, alt, mul_sum]
  --> ⊢ ∑ σ_1, sgn σ_1 * F ((y ∘ ⇑σ) ∘ ⇑σ_1) = ∑ i, sgn σ * (sgn i * F (y ∘ ⇑i))
  refine Fintype.sum_equiv (Equiv.mulLeft σ) _ _ fun τ => ?_
  --> τ : Equiv.Perm (Fin n)
  --> ⊢ sgn τ * F ((y ∘ ⇑σ) ∘ ⇑τ) = sgn σ * (sgn ((Equiv.mulLeft σ) τ) * F (y ∘ ⇑((Equiv.mulLeft σ) τ)))
  simp only [Equiv.coe_mulLeft, sgn_mul, ← mul_assoc, sgn_sq, one_mul]; /-> ⊢ sgn τ * F ((y ∘ ⇑σ) ∘ ⇑τ) = sgn τ * F (y ∘ ⇑(σ * τ)) -/ rfl

theorem dom_perm {F : (Fin n → X) → ℝ} (h : Dom W F) (σ : Equiv.Perm (Fin n)) : Dom W fun y => F (y ∘ σ) :=
  (h.comp (f := fun y : Fin n → X => y ∘ σ) (measurable_pi_iff.2 fun i => measurable_pi_apply _)).mono
    fun y => (Equiv.prod_comp σ fun i => wt (y i)).le

theorem alt_dom {F : (Fin n → X) → ℝ} (h : Dom W F) : Dom W (alt F) :=
  Dom.sum _ fun σ _ => (dom_perm h σ).smul _

def V (n : ℕ) : Submodule ℝ ((Fin n → X) → ℝ) where
  carrier := {F | Dom W F ∧ Anti F}
  zero_mem' := ⟨Dom.zero, by simp [Anti]⟩
  add_mem' hF hG := ⟨hF.1.add hG.1, fun σ y => by simp [hF.2 σ y, hG.2 σ y, mul_add]⟩
  smul_mem' c F hF := ⟨hF.1.smul c, fun σ y => by simp [hF.2 σ y, mul_left_comm]⟩

theorem V_int (F G : V n) : Integrable (fun y => F.1 y * G.1 y) (mus n) := (F.2.1.mul_bdd G.2.1 W_le).integrable W_int

def ip : V n →ₗ[ℝ] V n →ₗ[ℝ] ℝ :=
  LinearMap.mk₂ ℝ (fun F G => (n.factorial : ℝ)⁻¹ * ∫ y, F.1 y * G.1 y ∂mus n)
    (fun F G H => by simp [add_mul, integral_add (V_int F H) (V_int G H), mul_add])
    (fun c F G => by simp [mul_assoc, integral_const_mul, mul_left_comm])
    (fun F G H => by simp [integral_add (V_int F G) (V_int F H), mul_add])
    (fun c F G => by simp [mul_left_comm _ c, integral_const_mul])

theorem ip_def (F G : V n) : ip F G = (n.factorial : ℝ)⁻¹ * ∫ y, F.1 y * G.1 y ∂mus n := rfl
theorem ip_comm (F G : V n) : ip F G = ip G F := by simp [ip_def, mul_comm]
theorem ip_nonneg (F : V n) : 0 ≤ ip F F := mul_nonneg (by positivity) (integral_nonneg fun _ => mul_self_nonneg _)

structure Orb where
  f : X → ℝ
  dom : Dom wt f

def ov (f g : Orb) : ℝ := ∫ x, f.f x * g.f x ∂mu
theorem ov_comm (f g : Orb) : ov f g = ov g f := by simp [ov, mul_comm]

theorem cons_perm (x : X) (y : Fin n → X) (σ : Equiv.Perm (Fin n)) :
    (Fin.cons x (y ∘ σ) : Fin (n + 1) → X) = (Fin.cons x y : Fin (n + 1) → X) ∘ Equiv.Perm.decomposeFin.symm (0, σ) := by
  funext i; /-> i : Fin (n + 1)  ⊢ Fin.cons x (y ∘ ⇑σ) i = (Fin.cons x y ∘ ⇑(Equiv.Perm.decomposeFin.symm (0, σ))) i -/ refine Fin.cases ?_ (fun j => ?_) i <;> simp

def ann (f : Orb) (F : V (n + 1)) : V n := ⟨fun y => ∫ x, f.f x * F.1 (Fin.cons x y) ∂mu, by
  --> ⊢ (fun y => ∫ (x : X), f.f x * ↑F (Fin.cons x y) ∂mu) ∈ V n
  constructor
  --> ⊢ Dom W fun y => ∫ (x : X), f.f x * ↑F (Fin.cons x y) ∂mu
  · refine Dom.integral (F := fun p : (Fin n → X) × X => f.f p.2 * F.1 (Fin.cons p.2 p.1)) ?_ wt_int wt_nonneg
    --> ⊢ Dom (fun p => W p.1 * wt p.2) fun p => f.f p.2 * ↑F (Fin.cons p.2 p.1)
    have := (F.2.1.comp (f := fun p : (Fin n → X) × X => Fin.cons p.2 p.1) (by fun_prop)).mul_bdd
      (f.dom.comp measurable_snd) fun _ => wt_le _
    --> this : Dom (fun x => W (Fin.cons x.2 x.1)) fun x => ↑F (Fin.cons x.2 x.1) * f.f x.2
    simpa only [W_cons, mul_comm (f.f _)] using this
  --> ⊢ Anti fun y => ∫ (x : X), f.f x * ↑F (Fin.cons x y) ∂mu
  · intro σ y
    --> σ : Equiv.Perm (Fin n);  y : Fin n → X
    --> ⊢ (fun y => …) (y ∘ ⇑σ) = sgn σ * (fun y => ∫ (x : X), f.f x * ↑F (Fin.cons x y) ∂mu) y
    simp only [cons_perm, F.2.2 _ _, ← integral_const_mul]
    --> ⊢ ∫ (x : X), f.f x * (sgn (Equiv.Perm.decomposeFin.symm (0, σ)) * ↑F (Fin.cons x y)) ∂mu = ∫ (a : X), sgn σ * (f.f a * ↑F (Fin.cons a y)) ∂mu
    simp [sgn, mul_left_comm]⟩

theorem tens_dom (f : Orb) (F : V n) : Dom W fun y : Fin (n + 1) → X => f.f (y 0) * F.1 (Fin.tail y) :=
  ((f.dom.comp (measurable_pi_apply 0)).mul (F.2.1.comp (f := fun y : Fin (n + 1) → X => Fin.tail y)
    (measurable_pi_iff.2 fun i => measurable_pi_apply _))).mono fun y => by simp [W, Fin.prod_univ_succ, Fin.tail]

def cre (f : Orb) (F : V n) : V (n + 1) :=
  (n.factorial : ℝ)⁻¹ • ⟨alt fun y => f.f (y 0) * F.1 (Fin.tail y), alt_dom (tens_dom f F), alt_anti _⟩

theorem cre_def (f : Orb) (F : V n) (y) : (cre f F).1 y = (n.factorial : ℝ)⁻¹ * alt (fun y => f.f (y 0) * F.1 (Fin.tail y)) y := rfl

theorem int_alt {F : (Fin n → X) → ℝ} (hF : Dom W F) (G : V n) :
    ∫ y, alt F y * G.1 y ∂mus n = n.factorial * ∫ y, F y * G.1 y ∂mus n := by
  have : ∀ y, alt F y * G.1 y = ∑ σ : Equiv.Perm (Fin n), F (y ∘ σ) * G.1 (y ∘ σ) := fun y => by
    --> y : Fin n → X  ⊢ alt F y * ↑G y = ∑ σ, F (y ∘ ⇑σ) * ↑G (y ∘ ⇑σ)
    rw [alt, sum_mul]; /-> ⊢ ∑ i, sgn i * F (y ∘ ⇑i) * ↑G y = ∑ σ, F (y ∘ ⇑σ) * ↑G (y ∘ ⇑σ) -/ exact sum_congr rfl fun σ _ => by rw [G.2.2]; /-> σ : Equiv.Perm (Fin n);  x✝ : σ ∈ univ  ⊢ sgn σ * F (y ∘ ⇑σ) * ↑G y = F (y ∘ ⇑σ) * (sgn σ * ↑G y) -/ ring
  simp only [this]
  --> ⊢ ∫ (y : Fin n → X), ∑ σ, F (y ∘ ⇑σ) * ↑G (y ∘ ⇑σ) ∂mus n = ↑n.factorial * ∫ (y : Fin n → X), F y * ↑G y ∂mus n
  rw [integral_finsetSum _ fun σ _ => integrable_perm σ ((hF.mul_bdd G.2.1 W_le).integrable W_int)]
  --> ⊢ ∑ i, ∫ (a : Fin n → X), F (a ∘ ⇑i) * ↑G (a ∘ ⇑i) ∂mus n = ↑n.factorial * ∫ (y : Fin n → X), F y * ↑G y ∂mus n
  simp [int_perm _ fun y => F y * G.1 y, Fintype.card_perm]

theorem ip_cre (f : Orb) (F : V n) (G : V (n + 1)) : ip (cre f F) G = ip F (ann f G) := by
  simp only [ip_def, cre_def, mul_assoc, integral_const_mul]
  --> ⊢ (↑(n + 1).factorial)⁻¹ * ((↑n.factorial)⁻¹ * ∫ (a : Fin (n + 1) → X), alt (fun y => f.f (y 0) * ↑F (Fin.tail y)) a * ↑G a ∂mus (n + 1)) = (↑n.factorial)⁻¹ * ∫ (y : Fin n → X), ↑F y * ↑(ann f G) y ∂mus n
  rw [int_alt (tens_dom f F), (int_cons' (((tens_dom f F).mul_bdd G.2.1 W_le).integrable W_int)).2]
  --> ⊢ (↑(n + 1).factorial)⁻¹ * ((↑n.factorial)⁻¹ * (↑(n + 1).factorial * ∫ (y : Fin n → X), ∫ (x : X), f.f (Fin.cons x y 0) * ↑F (Fin.tail (Fin.cons x y)) * ↑G (Fin.cons x y) ∂mu ∂mus n)) = …
  simp only [Fin.cons_zero, Fin.tail_cons, ann, mul_comm (f.f _) (F.1 _), mul_assoc, integral_const_mul]
  --> ⊢ (↑(n + 1).factorial)⁻¹ * ((↑n.factorial)⁻¹ * (↑(n + 1).factorial * ∫ (y : Fin n → X), ↑F y * ∫ (a : X), f.f a * ↑G (Fin.cons a y) ∂mu ∂mus n)) = (↑n.factorial)⁻¹ * ∫ (y : Fin n → X), ↑F y * ∫ (x : X), f.f x * ↑G (Fin.cons x y) ∂mu ∂mus n
  field_simp

theorem ip_cre' (f : Orb) (F : V n) (G : V (n + 1)) : ip G (cre f F) = ip (ann f G) F := by
  rw [ip_comm, ip_cre, ip_comm]

theorem cre_apply (f : Orb) (F : V n) (y) :
    (cre f F).1 y = ∑ p, sgn (Equiv.swap 0 p) * f.f (y p) * F.1 (Fin.tail (y ∘ Equiv.swap 0 p)) := by
  rw [cre_def, alt, ← Equiv.Perm.decomposeFin.symm.sum_comp, Fintype.sum_prod_type, mul_sum]
  --> ⊢ ∑ i, (↑n.factorial)⁻¹ * ∑ y_1, sgn (Equiv.Perm.decomposeFin.symm (i, y_1)) * (f.f ((y ∘ ⇑(Equiv.Perm.decomposeFin.symm (i, y_1))) 0) * ↑F (Fin.tail (y ∘ ⇑(Equiv.Perm.decomposeFin.symm (i, y_1))))) = …
  refine sum_congr rfl fun p _ => ?_
  --> p : Fin n.succ;  x✝ : p ∈ univ
  --> ⊢ (↑n.factorial)⁻¹ * ∑ y_1, sgn (Equiv.Perm.decomposeFin.symm (p, y_1)) * (f.f ((y ∘ ⇑(Equiv.Perm.decomposeFin.symm (p, y_1))) 0) * ↑F (Fin.tail (y ∘ ⇑(Equiv.Perm.decomposeFin.symm (p, y_1))))) = …
  have : ∀ e : Equiv.Perm (Fin n), sgn (Equiv.Perm.decomposeFin.symm (p, e)) *
      (f.f ((y ∘ Equiv.Perm.decomposeFin.symm (p, e)) 0) * F.1 (Fin.tail (y ∘ Equiv.Perm.decomposeFin.symm (p, e))))
      = sgn (Equiv.swap 0 p) * f.f (y p) * F.1 (Fin.tail (y ∘ Equiv.swap 0 p)) := by
    intro e
    --> e : Equiv.Perm (Fin n)
    have h1 : Fin.tail (y ∘ Equiv.Perm.decomposeFin.symm (p, e)) = Fin.tail (y ∘ Equiv.swap 0 p) ∘ e := by
      funext i; /-> i : Fin n  ⊢ Fin.tail (y ∘ ⇑(Equiv.Perm.decomposeFin.symm (p, e))) i = (Fin.tail (y ∘ ⇑(Equiv.swap 0 p)) ∘ ⇑e) i -/ simp [Fin.tail]
    have h2 : sgn (Equiv.Perm.decomposeFin.symm (p, e)) = sgn (Equiv.swap 0 p) * sgn e := by
      by_cases h : p = 0
      --> h : p = 0
      · simp [sgn, h]
      --> h : ¬p = 0
      · simp [sgn, h, Ne.symm h]
    rw [h1, h2, F.2.2]; simp only [Function.comp_apply, Equiv.Perm.decomposeFin_symm_apply_zero]
    --> ⊢ sgn (Equiv.swap 0 p) * sgn e * (f.f (y p) * (sgn e * …)) = sgn (Equiv.swap 0 p) * f.f (y p) * ↑F (Fin.tail (y ∘ ⇑(Equiv.swap 0 p)))
    linear_combination (sgn (Equiv.swap 0 p) * f.f (y p) * F.1 (Fin.tail (y ∘ Equiv.swap 0 p))) * sgn_sq e
  simp only [this, sum_const, card_univ, Fintype.card_perm, Fintype.card_fin, nsmul_eq_mul]
  --> ⊢ (↑n.factorial)⁻¹ * (↑n.factorial * (sgn (Equiv.swap 0 p) * f.f (y p) * …)) = sgn (Equiv.swap 0 p) * f.f (y p) * ↑F (Fin.tail (y ∘ ⇑(Equiv.swap 0 p)))
  field_simp

theorem cre_cons (f : Orb) (F : V (n + 1)) (x y) : (cre f F).1 (Fin.cons x y) = f.f x * F.1 y -
    ∑ p, sgn (Equiv.swap 0 p) * f.f (y p) * F.1 (Fin.cons x (Fin.tail (y ∘ Equiv.swap 0 p))) := by
  rw [cre_apply, Fin.sum_univ_succ, sub_eq_add_neg, ← sum_neg_distrib]
  --> ⊢ sgn (Equiv.swap 0 0) * f.f (Fin.cons x y 0) * ↑F (Fin.tail (Fin.cons x y ∘ ⇑(Equiv.swap 0 0))) + ∑ i, sgn (Equiv.swap 0 i.succ) * f.f (Fin.cons x y i.succ) * ↑F (Fin.tail (Fin.cons x y ∘ ⇑(Equiv.swap 0 i.succ))) = f.f x * ↑F y + ∑ x_1, -(sgn (Equiv.swap 0 x_1) * f.f (y x_1) * ↑F (Fin.cons x (Fin.tail (y ∘ ⇑(Equiv.swap 0 x_1)))))
  congr 1
  --> ⊢ sgn (Equiv.swap 0 0) * f.f (Fin.cons x y 0) * ↑F (Fin.tail (Fin.cons x y ∘ ⇑(Equiv.swap 0 0))) = f.f x * ↑F y
  · simp [sgn]
  --> ⊢ ∑ i, sgn (Equiv.swap 0 i.succ) * f.f (Fin.cons x y i.succ) * ↑F (Fin.tail (Fin.cons x y ∘ ⇑(Equiv.swap 0 i.succ))) = ∑ x_1, -(sgn (Equiv.swap 0 x_1) * f.f (y x_1) * ↑F (Fin.cons x (Fin.tail (y ∘ ⇑(Equiv.swap 0 x_1)))))
  refine sum_congr rfl fun p _ => ?_
  --> p : Fin (n + 1);  x✝ : p ∈ univ
  --> ⊢ sgn (Equiv.swap 0 p.succ) * f.f (Fin.cons x y p.succ) * ↑F (Fin.tail (Fin.cons x y ∘ ⇑(Equiv.swap 0 p.succ))) = -(sgn (Equiv.swap 0 p) * f.f (y p) * ↑F (Fin.cons x (Fin.tail (y ∘ ⇑(Equiv.swap 0 p)))))
  have h1 : Fin.tail ((Fin.cons x y : Fin (n + 2) → X) ∘ Equiv.swap 0 p.succ) = Function.update y p x := by
    funext i; by_cases h : i = p
    --> i : Fin (n + 1);  h : i = p
    --> ⊢ Fin.tail (Fin.cons x y ∘ ⇑(Equiv.swap 0 p.succ)) i = Function.update y p x i
    · simp [Fin.tail, h]
    --> i : Fin (n + 1);  h : ¬i = p
    --> ⊢ Fin.tail (Fin.cons x y ∘ ⇑(Equiv.swap 0 p.succ)) i = Function.update y p x i
    · simp [Fin.tail, h, Equiv.swap_apply_of_ne_of_ne]
  have h2 : (Fin.cons x (Fin.tail (y ∘ Equiv.swap 0 p)) : Fin (n + 1) → X) = Function.update y p x ∘ Equiv.swap 0 p := by
    funext i; refine Fin.cases (by simp) (fun j => ?_) i
    --> i : Fin (n + 1);  j : Fin n
    --> ⊢ Fin.cons x (Fin.tail (y ∘ ⇑(Equiv.swap 0 p))) j.succ = (Function.update y p x ∘ ⇑(Equiv.swap 0 p)) j.succ
    have : Equiv.swap 0 p j.succ ≠ p := by rw [Ne, Equiv.swap_apply_eq_iff]; /-> ⊢ ¬j.succ = (Equiv.swap 0 p) p -/ simp
    simp [Fin.tail, this]
  have h3 : sgn (Equiv.swap 0 p.succ) = -1 := by simp [sgn, (Fin.succ_ne_zero p).symm]
  rw [h1, h2, h3, F.2.2, Fin.cons_succ]
  --> ⊢ -1 * f.f (y p) * ↑F (Function.update y p x) = -(sgn (Equiv.swap 0 p) * f.f (y p) * (sgn (Equiv.swap 0 p) * ↑F (Function.update y p x)))
  linear_combination (f.f (y p) * F.1 (Function.update y p x)) * sgn_sq (Equiv.swap 0 p)

theorem sec_dom (F : V (n + 1)) (y) : Dom wt fun x => F.1 (Fin.cons x y) :=
  (F.2.1.comp (f := fun x => Fin.cons x y) (by fun_prop)).mono fun x => by
    --> ⊢ W (Fin.cons x y) ≤ wt x
    rw [W_cons]; /-> ⊢ W y * wt x ≤ wt x -/ exact mul_le_of_le_one_left (wt_nonneg _) (W_le _)

theorem sec_int (f : Orb) (F : V (n + 1)) (y) : Integrable (fun x => f.f x * F.1 (Fin.cons x y)) mu :=
  (f.dom.mul_bdd (sec_dom F y) wt_le).integrable wt_int

theorem ann_cre (f g : Orb) (F : V (n + 1)) : ann f (cre g F) = ov f g • F - cre g (ann f F) := by
  ext y
  --> y : Fin (n + 1) → X  ⊢ ↑(ann f (cre g F)) y = ↑(ov f g • F - cre g (ann f F)) y
  change ∫ x, f.f x * (cre g F).1 (Fin.cons x y) ∂mu = ov f g * F.1 y - (cre g (ann f F)).1 y
  simp only [cre_cons, mul_sub, mul_sum, mul_left_comm (f.f _) (sgn _ * _), ← mul_assoc (f.f _) (g.f _)]
  --> ⊢ ∫ (x : X), f.f x * g.f x * ↑F y - ∑ x_1, sgn (Equiv.swap 0 x_1) * g.f (y x_1) * (f.f x * ↑F (Fin.cons x (Fin.tail (y ∘ ⇑(Equiv.swap 0 x_1))))) ∂mu = …
  rw [integral_sub (((f.dom.mul_bdd g.dom wt_le).integrable wt_int).mul_const _)
    (integrable_finsetSum _ fun p _ => (sec_int f F _).const_mul _),
    integral_finsetSum _ fun p _ => (sec_int f F _).const_mul _, integral_mul_const, cre_apply]
  --> ⊢ (∫ (a : X), f.f a * g.f a ∂mu) * ↑F y - ∑ i, ∫ (a : X), sgn (Equiv.swap 0 i) * g.f (y i) * (f.f a * ↑F (Fin.cons a (Fin.tail (y ∘ ⇑(Equiv.swap 0 i))))) ∂mu = ov f g * ↑F y - ∑ p, sgn (Equiv.swap 0 p) * g.f (y p) * ↑(ann f F) (Fin.tail (y ∘ ⇑(Equiv.swap 0 p)))
  simp only [integral_const_mul]; /-> ⊢ … - ∑ x, sgn (Equiv.swap 0 x) * g.f (y x) * ∫ (a : X), f.f a * ↑F (Fin.cons a (Fin.tail (y ∘ ⇑(Equiv.swap 0 x)))) ∂mu = … -/ rfl

theorem ann_ann_apply (f g : Orb) (F : V (n + 2)) (y) :
    (ann f (ann g F)).1 y = ∫ p, f.f p.1 * g.f p.2 * F.1 (Fin.cons p.2 (Fin.cons p.1 y)) ∂mu.prod mu := by
  rw [integral_prod]
  --> ⊢ ↑(ann f (ann g F)) y = ∫ (x : X), ∫ (y_1 : X), f.f (x, y_1).1 * g.f (x, y_1).2 * ↑F (Fin.cons (x, y_1).2 (Fin.cons (x, y_1).1 y)) ∂mu ∂mu
  · simp only [mul_assoc, integral_const_mul]; /-> ⊢ ↑(ann f (ann g F)) y = ∫ (x : X), f.f x * ∫ (a : X), g.f a * ↑F (Fin.cons a (Fin.cons x y)) ∂mu ∂mu -/ rfl
  --> ⊢ Integrable (fun p => f.f p.1 * g.f p.2 * ↑F (Fin.cons p.2 (Fin.cons p.1 y))) (mu.prod mu)
  · exact (((f.dom.comp measurable_fst).mul (g.dom.comp measurable_snd)).mul_bdd
      (F.2.1.comp (f := fun p : X × X => Fin.cons p.2 (Fin.cons p.1 y)) (by fun_prop)) fun _ => W_le _).integrable
      (wt_int.mul_prod wt_int)

theorem swap_cons (F : V (n + 2)) (a b y) : F.1 (Fin.cons a (Fin.cons b y)) = -F.1 (Fin.cons b (Fin.cons a y)) := by
  have : (Fin.cons a (Fin.cons b y) : Fin (n + 2) → X) = (Fin.cons b (Fin.cons a y) : Fin (n + 2) → X) ∘ Equiv.swap 0 1 := by
    funext i; refine Fin.cases (by simp) (fun j => Fin.cases (by simp) (fun k => ?_) j) i
    --> i : Fin (n + 1 + 1);  j : Fin (n + 1);  k : Fin n
    --> ⊢ Fin.cons a (Fin.cons b y) k.succ.succ = (Fin.cons b (Fin.cons a y) ∘ ⇑(Equiv.swap 0 1)) k.succ.succ
    rw [Function.comp_apply, Equiv.swap_apply_of_ne_of_ne (Fin.succ_ne_zero _) (Fin.succ_succ_ne_one _)]; /-> ⊢ Fin.cons a (Fin.cons b y) k.succ.succ = Fin.cons b (Fin.cons a y) k.succ.succ -/ simp
  rw [this, F.2.2]; /-> ⊢ sgn (Equiv.swap 0 1) * ↑F (Fin.cons b (Fin.cons a y)) = -↑F (Fin.cons b (Fin.cons a y)) -/ simp [sgn]

theorem ann_ann (f g : Orb) (F : V (n + 2)) : ann f (ann g F) = -ann g (ann f F) := by
  ext y
  --> y : Fin n → X  ⊢ ↑(ann f (ann g F)) y = ↑(-ann g (ann f F)) y
  change _ = -(ann g (ann f F)).1 y
  --> ⊢ ↑(ann f (ann g F)) y = -↑(ann g (ann f F)) y
  rw [ann_ann_apply, ann_ann_apply, ← integral_neg, ← integral_prod_swap]
  --> ⊢ ∫ (z : X × X), f.f z.swap.1 * g.f z.swap.2 * ↑F (Fin.cons z.swap.2 (Fin.cons z.swap.1 y)) ∂mu.prod mu = ∫ (a : X × X), -(g.f a.1 * f.f a.2 * ↑F (Fin.cons a.2 (Fin.cons a.1 y))) ∂mu.prod mu
  congr 1; funext p; rw [swap_cons]; /-> p : X × X  ⊢ f.f p.swap.1 * g.f p.swap.2 * -↑F (Fin.cons p.swap.1 (Fin.cons p.swap.2 y)) = -(g.f p.1 * f.f p.2 * ↑F (Fin.cons p.2 (Fin.cons p.1 y))) -/ simp [mul_comm]

theorem ip_cre_cre (f g : Orb) (F G : V (n + 1)) :
    ip (cre f F) (cre g G) = ov f g * ip F G - ip (ann g F) (ann f G) := by
  rw [ip_cre, ann_cre]; /-> ⊢ (ip F) (ov f g • G - cre g (ann f G)) = ov f g * (ip F) G - (ip (ann g F)) (ann f G) -/ simp [ip_cre']

theorem ann_le (f : Orb) (F : V (n + 1)) : ip (ann f F) (ann f F) ≤ ov f f * ip F F := by
  linarith [ip_cre_cre f f F F, ip_nonneg (cre f F)]

section Moments
variable (Ψ : V (n + 3))

def m1 (f g : Orb) : ℝ := ip (ann f Ψ) (ann g Ψ)
def m2 (f g h k : Orb) : ℝ := ip (ann f (ann g Ψ)) (ann h (ann k Ψ))

theorem m2_swap (f g h k : Orb) : m2 Ψ f g h k = -m2 Ψ f g k h := by rw [m2, m2, ann_ann h k]; /-> ⊢ (ip (ann f (ann g Ψ))) (-ann k (ann h Ψ)) = -(ip (ann f (ann g Ψ))) (ann k (ann h Ψ)) -/ simp
theorem m2_comm (f g h k : Orb) : m2 Ψ f g h k = m2 Ψ h k f g := ip_comm _ _
theorem m2_swap2 (f g h k : Orb) : m2 Ψ f g h k = m2 Ψ g f k h := by rw [m2, m2, ann_ann h k, ann_ann f g]; /-> ⊢ (ip (-ann g (ann f Ψ))) (-ann k (ann h Ψ)) = (ip (ann g (ann f Ψ))) (ann k (ann h Ψ)) -/ simp

theorem wickG (a b c d : Orb) : ip (cre a (ann b Ψ)) (cre c (ann d Ψ)) = ov a c * m1 Ψ b d - m2 Ψ b c d a := by
  rw [ip_cre_cre, m2_swap2]; /-> ⊢ ov a c * (ip (ann b Ψ)) (ann d Ψ) - (ip (ann c (ann b Ψ))) (ann a (ann d Ψ)) = ov a c * m1 Ψ b d - m2 Ψ c b a d -/ rfl

theorem wickA (o a b c : Orb) : ip (ann o Ψ) (cre a (ann b (ann c Ψ))) = m2 Ψ o a c b := by
  rw [ip_cre', m2_swap2]; /-> ⊢ (ip (ann a (ann o Ψ))) (ann b (ann c Ψ)) = m2 Ψ a o b c -/ rfl

theorem wickB (o a b c : Orb) :
    ip (cre o Ψ) (cre c (cre b (ann a Ψ))) = ov o c * m1 Ψ a b - ov o b * m1 Ψ a c - m2 Ψ o a c b := by
  rw [ip_cre_cre, ann_cre, m2_swap]
  --> ⊢ ov o c * (ip Ψ) (cre b (ann a Ψ)) - (ip (ann c Ψ)) (ov o b • ann a Ψ - cre b (ann o (ann a Ψ))) = … - -m2 Ψ o a b c
  simp only [ip_cre', map_sub, map_smul, smul_eq_mul, m1, m2, ip_comm (ann a Ψ), ip_comm (ann o (ann a Ψ))]
  --> ⊢ ov o c * (ip (ann b Ψ)) (ann a Ψ) - (ov o b * (ip (ann c Ψ)) (ann a Ψ) - (ip (ann b (ann c Ψ))) (ann o (ann a Ψ))) = ov o c * (ip (ann b Ψ)) (ann a Ψ) - ov o b * (ip (ann c Ψ)) (ann a Ψ) - -(ip (ann b (ann c Ψ))) (ann o (ann a Ψ))
  ring

theorem wickT (a b c d e h : Orb) :
    ip (cre a (ann b (ann c Ψ))) (cre d (ann e (ann h Ψ))) + ip (cre c (cre b (ann a Ψ))) (cre h (cre e (ann d Ψ))) =
    ov a d * m2 Ψ b c e h + ov c h * m2 Ψ b d a e - ov b e * m2 Ψ c d h a - ov c e * m2 Ψ b d a h
      - ov b h * m2 Ψ c d a e + (ov c h * ov b e - ov c e * ov b h) * m1 Ψ a d := by
  have neg : ∀ (f : Orb) (F : V (n + 1)), ann f (-F) = -ann f F := fun f F => by ext y; /-> f : Orb;  F : ↥(V (n + 1));  y : Fin n → X  ⊢ ↑(ann f (-F)) y = ↑(-ann f F) y -/ simp [ann, integral_neg]
  have cyc : ∀ f g k : Orb, ann f (ann g (ann k Ψ)) = ann k (ann f (ann g Ψ)) := fun f g k => by
    --> f g k : Orb  ⊢ ann f (ann g (ann k Ψ)) = ann k (ann f (ann g Ψ))
    rw [ann_ann g k, neg, ann_ann f k, neg_neg]
  rw [ip_comm (cre c _), m2_swap Ψ b d a e, m2_swap Ψ b d a h, m2_swap Ψ c d a e]
  --> ⊢ … + (ip (cre h (cre e (ann d Ψ)))) (cre c (cre b (ann a Ψ))) = ov a d * m2 Ψ b c e h + ov c h * -m2 Ψ b d e a - ov b e * m2 Ψ c d h a - ov c e * -m2 Ψ b d h a - ov b h * -m2 Ψ c d e a + …
  simp only [ip_cre_cre]
  --> ⊢ ov a d * (ip (ann b (ann c Ψ))) (ann e (ann h Ψ)) - (ip (ann d (ann b (ann c Ψ)))) (ann a (ann e (ann h Ψ))) + (ov h c * (ov e b * (ip (ann d Ψ)) (ann a Ψ) - (ip (ann b (ann d Ψ))) (ann e (ann a Ψ))) - (ip (ann c (cre e (ann d Ψ)))) (ann h (cre b (ann a Ψ)))) = …
  simp only [ann_cre, map_sub, map_smul, LinearMap.sub_apply, LinearMap.smul_apply, smul_eq_mul, ip_cre_cre]
  --> ⊢ … + (… - (ov h b * (ov c e * (ip (ann d Ψ)) (ann a Ψ) - (ip (cre e (ann c (ann d Ψ)))) (ann a Ψ)) - (ov c e * (ip (ann d Ψ)) (cre b (ann h (ann a Ψ))) - (ov e b * (ip (ann c (ann d Ψ))) (ann h (ann a Ψ)) - (ip (ann b (ann c (ann d Ψ)))) (ann e (ann h (ann a Ψ))))))) = …
  simp only [ip_cre, ip_cre', m1, m2]
  rw [cyc b c d, cyc e h a, ip_comm (ann d Ψ) (ann a Ψ), ov_comm h c, ov_comm e b, ov_comm h b]
  ring

theorem ip_sum {α β : Type} {m : ℕ} (s : Finset α) (t : Finset β) (x : α → ℝ) (y : β → ℝ) (F : α → V m) (G : β → V m) :
    ip (∑ a ∈ s, x a • F a) (∑ b ∈ t, y b • G b) = ∑ a ∈ s, ∑ b ∈ t, x a * y b * ip (F a) (G b) := by
  rw [map_sum ip, LinearMap.sum_apply]
  --> ⊢ ∑ d ∈ s, (ip (x d • F d)) (∑ b ∈ t, y b • G b) = ∑ a ∈ s, ∑ b ∈ t, x a * y b * (ip (F a)) (G b)
  simp only [map_sum, map_smul, LinearMap.smul_apply, smul_eq_mul]
  --> ⊢ ∑ x_1 ∈ s, ∑ x_2 ∈ t, y x_2 * (x x_1 * (ip (F x_1)) (G x_2)) = ∑ a ∈ s, ∑ b ∈ t, x a * y b * (ip (F a)) (G b)
  sums [0, 1]; /-> x✝³ : α;  x✝² : x✝³ ∈ s;  x✝¹ : β;  x✝ : x✝¹ ∈ t  ⊢ y x✝¹ * (x x✝³ * (ip (F x✝³)) (G x✝¹)) = x x✝³ * y x✝¹ * (ip (F x✝³)) (G x✝¹) -/ ring

theorem ip_add_nonneg {m : ℕ} (F G : V m) : 0 ≤ ip F F + 2 * ip G F + ip G G := by
  have := ip_nonneg (F + G)
  --> this : 0 ≤ (ip (F + G)) (F + G)
  simp only [map_add, LinearMap.add_apply, ip_comm F G] at this; /-> this : 0 ≤ (ip F) F + (ip G) F + ((ip G) F + (ip G) G) -/ linarith

variable {ι : Type} (o : ι → Bool → Orb)

def gam (a b : ι) : ℝ := ∑ σ, m1 Ψ (o a σ) (o b σ)
def Gam (a b c d : ι) : ℝ := ∑ σ, ∑ τ, m2 Ψ (o a σ) (o b τ) (o c σ) (o d τ)

theorem isPos (s : Finset ι) (S : ι → ι → ℝ) (hS : ∀ a b σ τ, ov (o a σ) (o b τ) = if σ = τ then S a b else 0)
    (hΨ : ip Ψ Ψ = 1) : IsPos s S (gam Ψ o) (Gam Ψ o) where
  symS a b := by simpa [hS] using ov_comm (o a true) (o b true)
  symγ a b := sum_congr rfl fun _ _ => ip_comm _ _
  sym1 a b c d := by unfold Gam; sums [1, 0]; /-> x✝³ : Bool;  x✝² : x✝³ ∈ univ;  x✝¹ : Bool;  x✝ : x✝¹ ∈ univ  ⊢ m2 Ψ (o a x✝¹) (o b x✝³) (o c x✝¹) (o d x✝³) = m2 Ψ (o b x✝³) (o a x✝¹) (o d x✝³) (o c x✝¹) -/ exact m2_swap2 ..
  sym2 a b c d := by unfold Gam; sums [0, 1]; /-> x✝³ : Bool;  x✝² : x✝³ ∈ univ;  x✝¹ : Bool;  x✝ : x✝¹ ∈ univ  ⊢ m2 Ψ (o a x✝³) (o b x✝¹) (o c x✝³) (o d x✝¹) = m2 Ψ (o c x✝³) (o d x✝¹) (o a x✝³) (o b x✝¹) -/ exact m2_comm ..
  diag a := sum_nonneg fun _ _ => ip_nonneg _
  cs a b := by
    --> ⊢ gam Ψ o a b ^ 2 ≤ gam Ψ o a a * gam Ψ o b b
    have := discrim_le_zero (a := gam Ψ o a a) (b := 2 * gam Ψ o a b) (c := gam Ψ o b b) fun t => by
      --> t : ℝ  ⊢ 0 ≤ gam Ψ o a a * (t * t) + 2 * gam Ψ o a b * t + gam Ψ o b b
      have h := fun σ => ip_add_nonneg (ann (o b σ) Ψ) (t • ann (o a σ) Ψ)
      --> h : ∀ (σ : Bool), 0 ≤ (ip (ann (o b σ) Ψ)) (ann (o b σ) Ψ) + 2 * (ip (t • ann (o a σ) Ψ)) (ann (o b σ) Ψ) + (ip (t • ann (o a σ) Ψ)) (t • ann (o a σ) Ψ)
      simp only [map_smul, LinearMap.smul_apply, smul_eq_mul] at h
      --> h : ∀ (σ : Bool), 0 ≤ … + 2 * (t * (ip (ann (o a σ) Ψ)) (ann (o b σ) Ψ)) + t * (t * (ip (ann (o a σ) Ψ)) (ann (o a σ) Ψ))
      simp only [gam, m1, Fintype.sum_bool]; /-> ⊢ 0 ≤ ((ip (ann (o a true) Ψ)) (ann (o a true) Ψ) + (ip (ann (o a false) Ψ)) (ann (o a false) Ψ)) * (t * t) + 2 * ((ip (ann (o a true) Ψ)) (ann (o b true) Ψ) + (ip (ann (o a false) Ψ)) (ann (o b false) Ψ)) * t + ((ip (ann (o b true) Ψ)) (ann (o b true) Ψ) + (ip (ann (o b false) Ψ)) (ann (o b false) Ψ)) -/ linarith [h true, h false]
    --> this : discrim (gam Ψ o a a) (2 * gam Ψ o a b) (gam Ψ o b b) ≤ 0
    unfold discrim at this; /-> this : (2 * gam Ψ o a b) ^ 2 - 4 * gam Ψ o a a * gam Ψ o b b ≤ 0 -/ linarith
  P x := by
    --> ⊢ 0 ≤ ∑ a ∈ s, ∑ b ∈ s, ∑ c ∈ s, ∑ d ∈ s, x a b * x c d * Gam Ψ o a b c d
    have h := sum_nonneg (s := univ) fun σ _ => sum_nonneg (s := univ) fun τ _ =>
      ip_nonneg (∑ p ∈ s ×ˢ s, x p.1 p.2 • ann (o p.1 σ) (ann (o p.2 τ) Ψ))
    --> h : 0 ≤ ∑ i, ∑ i_1, (ip (∑ p ∈ s ×ˢ s, x p.1 p.2 • ann (o p.1 i) (ann (o p.2 i_1) Ψ))) (∑ p ∈ s ×ˢ s, x p.1 p.2 • ann (o p.1 i) (ann (o p.2 i_1) Ψ))
    simp only [ip_sum] at h
    --> h : 0 ≤ ∑ x_1, ∑ x_2, ∑ a ∈ s ×ˢ s, ∑ b ∈ s ×ˢ s, x a.1 a.2 * x b.1 b.2 * (ip (ann (o a.1 x_1) (ann (o a.2 x_2) Ψ))) (ann (o b.1 x_1) (ann (o b.2 x_2) Ψ))
    refine h.trans_eq ?_
    --> ⊢ ∑ x_1, ∑ x_2, ∑ a ∈ s ×ˢ s, ∑ b ∈ s ×ˢ s, x a.1 a.2 * x b.1 b.2 * (ip (ann (o a.1 x_1) (ann (o a.2 x_2) Ψ))) (ann (o b.1 x_1) (ann (o b.2 x_2) Ψ)) = …
    simp only [sum_product, Gam, mul_sum]; sums [2, 3, 4, 5, 0, 1]; /-> x✝¹¹ : ι;  x✝¹⁰ : x✝¹¹ ∈ s;  x✝⁹ : ι;  x✝⁸ : x✝⁹ ∈ s;  x✝⁷ : ι;  x✝⁶ : x✝⁷ ∈ s;  x✝⁵ : ι;  x✝⁴ : x✝⁵ ∈ s;  x✝³ : Bool;  x✝² : x✝³ ∈ univ;  x✝¹ : Bool;  x✝ : x✝¹ ∈ univ  ⊢ x x✝¹¹ x✝⁹ * x x✝⁷ x✝⁵ * (ip (ann (o x✝¹¹ x✝³) (ann (o x✝⁹ x✝¹) Ψ))) (ann (o x✝⁷ x✝³) (ann (o x✝⁵ x✝¹) Ψ)) = x x✝¹¹ x✝⁹ * x x✝⁷ x✝⁵ * m2 Ψ (o x✝¹¹ x✝³) (o x✝⁹ x✝¹) (o x✝⁷ x✝³) (o x✝⁵ x✝¹) -/ rfl
  G0 x u := by
    --> ⊢ 0 ≤ ∑ a ∈ s, ∑ b ∈ s, ∑ c ∈ s, ∑ d ∈ s, x a b * x c d * (S a c * gam Ψ o b d + Gam Ψ o b c a d) + 2 * u * ∑ a ∈ s, ∑ b ∈ s, x a b * gam Ψ o a b + u ^ 2
    have h := ip_add_nonneg (∑ p ∈ s ×ˢ s, x p.1 p.2 • ∑ σ, cre (o p.1 σ) (ann (o p.2 σ) Ψ)) (u • Ψ)
    --> h : 0 ≤ (ip (∑ p ∈ s ×ˢ s, x p.1 p.2 • ∑ σ, cre (o p.1 σ) (ann (o p.2 σ) Ψ))) (∑ p ∈ s ×ˢ s, x p.1 p.2 • ∑ σ, cre (o p.1 σ) (ann (o p.2 σ) Ψ)) + 2 * (ip (u • Ψ)) (∑ p ∈ s ×ˢ s, x p.1 p.2 • ∑ σ, cre (o p.1 σ) (ann (o p.2 σ) Ψ)) + (ip (u • Ψ)) (u • Ψ)
    refine h.trans_eq ?_
    --> ⊢ (ip (∑ p ∈ s ×ˢ s, x p.1 p.2 • ∑ σ, cre (o p.1 σ) (ann (o p.2 σ) Ψ))) (∑ p ∈ s ×ˢ s, x p.1 p.2 • ∑ σ, cre (o p.1 σ) (ann (o p.2 σ) Ψ)) + 2 * (ip (u • Ψ)) (∑ p ∈ s ×ˢ s, x p.1 p.2 • ∑ σ, cre (o p.1 σ) (ann (o p.2 σ) Ψ)) + (ip (u • Ψ)) (u • Ψ) = …
    rw [ip_sum]
    --> ⊢ ∑ a ∈ s ×ˢ s, ∑ b ∈ s ×ˢ s, x a.1 a.2 * x b.1 b.2 * (ip (∑ σ, cre (o a.1 σ) (ann (o a.2 σ) Ψ))) (∑ σ, cre (o b.1 σ) (ann (o b.2 σ) Ψ)) + … + (ip (u • Ψ)) (u • Ψ) = …
    congr 1
    --> ⊢ ∑ a ∈ s ×ˢ s, ∑ b ∈ s ×ˢ s, x a.1 a.2 * x b.1 b.2 * (ip (∑ σ, cre (o a.1 σ) (ann (o a.2 σ) Ψ))) (∑ σ, cre (o b.1 σ) (ann (o b.2 σ) Ψ)) + 2 * (ip (u • Ψ)) (∑ p ∈ s ×ˢ s, x p.1 p.2 • ∑ σ, cre (o p.1 σ) (ann (o p.2 σ) Ψ)) = ∑ a ∈ s, ∑ b ∈ s, ∑ c ∈ s, ∑ d ∈ s, x a b * x c d * (S a c * gam Ψ o b d + Gam Ψ o b c a d) + 2 * u * ∑ a ∈ s, ∑ b ∈ s, x a b * gam Ψ o a b
    · congr 1
      --> ⊢ ∑ a ∈ s ×ˢ s, ∑ b ∈ s ×ˢ s, x a.1 a.2 * x b.1 b.2 * (ip (∑ σ, cre (o a.1 σ) (ann (o a.2 σ) Ψ))) (∑ σ, cre (o b.1 σ) (ann (o b.2 σ) Ψ)) = ∑ a ∈ s, ∑ b ∈ s, ∑ c ∈ s, ∑ d ∈ s, x a b * x c d * (S a c * gam Ψ o b d + Gam Ψ o b c a d)
      · simp only [sum_product]; peel_sum 0 a ha; peel_sum 0 b hb; peel_sum 0 c hc; peel_sum 0 d hd
        --> a : ι;  ha : a ∈ s;  b : ι;  hb : b ∈ s;  c : ι;  hc : c ∈ s;  d : ι;  hd : d ∈ s
        --> ⊢ x a b * x c d * (ip (∑ x, cre (o a x) (ann (o b x) Ψ))) (∑ x, cre (o c x) (ann (o d x) Ψ)) = …
        congr 1
        --> ⊢ … = S a c * gam Ψ o b d + Gam Ψ o b c a d
        simp [wickG, hS, gam, Gam, fun σ τ => m2_swap Ψ (o b σ) (o c τ) (o d τ) (o a σ)]; ring
      --> ⊢ 2 * (ip (u • Ψ)) (∑ p ∈ s ×ˢ s, x p.1 p.2 • ∑ σ, cre (o p.1 σ) (ann (o p.2 σ) Ψ)) = 2 * u * ∑ a ∈ s, ∑ b ∈ s, x a b * gam Ψ o a b
      · simp only [sum_product, map_sum, map_smul, LinearMap.smul_apply, ip_cre', smul_eq_mul, gam, m1, mul_sum]
        --> ⊢ ∑ x_1 ∈ s, ∑ x_2 ∈ s, ∑ i, 2 * (x x_1 x_2 * (u * (ip (ann (o x_1 i) Ψ)) (ann (o x_2 i) Ψ))) = ∑ x_1 ∈ s, ∑ x_2 ∈ s, ∑ i, 2 * u * (x x_1 x_2 * (ip (ann (o x_1 i) Ψ)) (ann (o x_2 i) Ψ))
        sums [0, 1, 2]; /-> x✝⁵ : ι;  x✝⁴ : x✝⁵ ∈ s;  x✝³ : ι;  x✝² : x✝³ ∈ s;  x✝¹ : Bool;  x✝ : x✝¹ ∈ univ  ⊢ 2 * (x x✝⁵ x✝³ * (u * (ip (ann (o x✝⁵ x✝¹) Ψ)) (ann (o x✝³ x✝¹) Ψ))) = 2 * u * (x x✝⁵ x✝³ * (ip (ann (o x✝⁵ x✝¹) Ψ)) (ann (o x✝³ x✝¹) Ψ)) -/ ring
    --> ⊢ (ip (u • Ψ)) (u • Ψ) = u ^ 2
    · simp [hΨ, sq]
  G1 x := by
    --> ⊢ 0 ≤ ∑ a ∈ s, ∑ b ∈ s, ∑ c ∈ s, ∑ d ∈ s, x a b * x c d * (3 * (S a c * gam Ψ o b d) - 2 * Gam Ψ o b c d a - Gam Ψ o b c a d)
    let E := fun (σ τ : Bool) (p : ι × ι) => cre (o p.1 σ) (ann (o p.2 τ) Ψ)
    have h := fun F : ι × ι → V (n + 3) => ip_nonneg (∑ p ∈ s ×ˢ s, x p.1 p.2 • F p)
    --> h : ∀ (F : ι × ι → ↥(V (n + 3))), 0 ≤ (ip (∑ p ∈ s ×ˢ s, x p.1 p.2 • F p)) (∑ p ∈ s ×ˢ s, x p.1 p.2 • F p)
    simp only [ip_sum] at h
    --> h : ∀ (F : ι × ι → ↥(V (n + 3))), 0 ≤ ∑ a ∈ s ×ˢ s, ∑ b ∈ s ×ˢ s, x a.1 a.2 * x b.1 b.2 * (ip (F a)) (F b)
    refine (add_nonneg (h fun p => E true true p - E false false p) (add_nonneg (h fun p => E true false p + E false true p)
      (h fun p => E true false p - E false true p))).trans_eq ?_
    --> ⊢ ∑ a ∈ s ×ˢ s, ∑ b ∈ s ×ˢ s, x a.1 a.2 * x b.1 b.2 * (ip (E true true a - E false false a)) (E true true b - E false false b) + (∑ a ∈ s ×ˢ s, ∑ b ∈ s ×ˢ s, x a.1 a.2 * x b.1 b.2 * (ip (E true false a + E false true a)) (E true false b + E false true b) + ∑ a ∈ s ×ˢ s, ∑ b ∈ s ×ˢ s, x a.1 a.2 * x b.1 b.2 * (ip (E true false a - E false true a)) (E true false b - E false true b)) = …
    simp only [sum_product, ← sum_add_distrib, ← mul_add]
    --> ⊢ ∑ x_1 ∈ s, ∑ x_2 ∈ s, ∑ x_3 ∈ s, ∑ x_4 ∈ s, x x_1 x_2 * x x_3 x_4 * ((ip (E true true (x_1, x_2) - E false false (x_1, x_2))) (E true true (x_3, x_4) - E false false (x_3, x_4)) + ((ip (E true false (x_1, x_2) + E false true (x_1, x_2))) (E true false (x_3, x_4) + E false true (x_3, x_4)) + (ip (E true false (x_1, x_2) - E false true (x_1, x_2))) (E true false (x_3, x_4) - E false true (x_3, x_4)))) = …
    peel_sum 0 a ha; peel_sum 0 b hb; peel_sum 0 c hc; peel_sum 0 d hd
    --> a : ι;  ha : a ∈ s;  b : ι;  hb : b ∈ s;  c : ι;  hc : c ∈ s;  d : ι;  hd : d ∈ s
    --> ⊢ x a b * x c d * ((ip (E true true (a, b) - E false false (a, b))) (E true true (c, d) - E false false (c, d)) + ((ip (E true false (a, b) + E false true (a, b))) (E true false (c, d) + E false true (c, d)) + (ip (E true false (a, b) - E false true (a, b))) (E true false (c, d) - E false true (c, d)))) = …
    congr 1
    --> ⊢ … + … = … - Gam Ψ o b c a d
    simp [E, wickG, hS, gam, Gam, fun σ τ => m2_swap Ψ (o b σ) (o c τ) (o a σ) (o d τ)]; ring
  T2 x f g := by
    let A := fun σ (p : ι × ι × ι) => ∑ τ, cre (o p.1 τ) (ann (o p.2.1 τ) (ann (o p.2.2 σ) Ψ))
    let B := fun σ (p : ι × ι × ι) => ∑ τ, cre (o p.2.2 σ) (cre (o p.2.1 τ) (ann (o p.1 τ) Ψ))
    have h := sum_nonneg (s := univ) fun σ _ => add_nonneg
      (ip_add_nonneg (∑ p ∈ s ×ˢ s ×ˢ s, x p.1 p.2.1 p.2.2 • A σ p) (∑ a ∈ s, f a • ann (o a σ) Ψ))
      (ip_add_nonneg (∑ p ∈ s ×ˢ s ×ˢ s, x p.1 p.2.1 p.2.2 • B σ p) (∑ a ∈ s, g a • cre (o a σ) Ψ))
    refine h.trans_eq ?_
    have e : ∀ a b c d e f : Bool → ℝ, ∑ σ, ((a σ + 2 * b σ + c σ) + (d σ + 2 * e σ + f σ)) =
        ∑ σ, (a σ + d σ) + 2 * ∑ σ, b σ + 2 * ∑ σ, e σ + ∑ σ, c σ + ∑ σ, f σ := by intros; simp; /-> a✝ b✝ c✝ d✝ e✝ f✝ : Bool → ℝ  ⊢ a✝ true + 2 * b✝ true + c✝ true + (d✝ true + 2 * e✝ true + f✝ true) + (a✝ false + 2 * b✝ false + c✝ false + (d✝ false + 2 * e✝ false + f✝ false)) = a✝ true + d✝ true + (a✝ false + d✝ false) + 2 * (b✝ true + b✝ false) + 2 * (e✝ true + e✝ false) + (c✝ true + c✝ false) + (f✝ true + f✝ false) -/ ring
    rw [e]; simp only [ip_sum]
    refine congrArg₂ (· + ·) (congrArg₂ (· + ·) (congrArg₂ (· + ·) (congrArg₂ (· + ·) ?_ (congrArg _ ?_)) (congrArg _ ?_)) ?_) ?_
    all_goals simp only [sum_product, Fintype.sum_bool, ← sum_add_distrib, ← mul_add]
    · sums [0, 1, 2, 3, 4, 5]; congr 1
      --> x✝¹¹ : ι;  x✝¹⁰ : x✝¹¹ ∈ s;  x✝⁹ : ι;  x✝⁸ : x✝⁹ ∈ s;  x✝⁷ : ι;  x✝⁶ : x✝⁷ ∈ s;  x✝⁵ : ι
      --> x✝⁴ : x✝⁵ ∈ s;  x✝³ : ι;  x✝² : x✝³ ∈ s;  x✝¹ : ι;  x✝ : x✝¹ ∈ s  ⊢ (long)
      have : ∀ σ p q, ip (A σ p) (A σ q) + ip (B σ p) (B σ q) = _ := fun σ p q => by
        --> σ : Bool;  p q : ι × ι × ι  ⊢ (ip (A σ p)) (A σ q) + (ip (B σ p)) (B σ q) = ?m.1333 σ p q
        simp only [A, B, map_sum, LinearMap.sum_apply, ← sum_add_distrib, wickT]; rfl
      simp only [this]; simp [hS, gam, Gam]; ring
    --> ⊢ ∑ x_1 ∈ s, ∑ x_2 ∈ s, ∑ x_3 ∈ s, ∑ x_4 ∈ s, f x_1 * x x_2 x_3 x_4 * ((ip (ann (o x_1 true) Ψ)) (A true (x_2, x_3, x_4)) + (ip (ann (o x_1 false) Ψ)) (A false (x_2, x_3, x_4))) = ∑ o_1 ∈ s, ∑ a ∈ s, ∑ b ∈ s, ∑ c ∈ s, f o_1 * x a b c * Gam Ψ o o_1 a c b
    · sums [0, 1, 2, 3]; congr 1; /-> x✝⁷ : ι;  x✝⁶ : x✝⁷ ∈ s;  x✝⁵ : ι;  x✝⁴ : x✝⁵ ∈ s;  x✝³ : ι;  x✝² : x✝³ ∈ s;  x✝¹ : ι;  x✝ : x✝¹ ∈ s  ⊢ (ip (ann (o x✝⁷ true) Ψ)) (A true (x✝⁵, x✝³, x✝¹)) + (ip (ann (o x✝⁷ false) Ψ)) (A false (x✝⁵, x✝³, x✝¹)) = Gam Ψ o x✝⁷ x✝⁵ x✝¹ x✝³ -/ simp [A, wickA, Gam]
    --> ⊢ ∑ x_1 ∈ s, ∑ x_2 ∈ s, ∑ x_3 ∈ s, ∑ x_4 ∈ s, g x_1 * x x_2 x_3 x_4 * ((ip (cre (o x_1 true) Ψ)) (B true (x_2, x_3, x_4)) + (ip (cre (o x_1 false) Ψ)) (B false (x_2, x_3, x_4))) = ∑ o_1 ∈ s, ∑ a ∈ s, ∑ b ∈ s, ∑ c ∈ s, g o_1 * x a b c * (2 * (S o_1 c * gam Ψ o a b) - S o_1 b * gam Ψ o a c - Gam Ψ o o_1 a c b)
    · sums [0, 1, 2, 3]; congr 1; simp [B, wickB, Gam, gam, hS]; /-> x✝⁷ : ι;  x✝⁶ : x✝⁷ ∈ s;  x✝⁵ : ι;  x✝⁴ : x✝⁵ ∈ s;  x✝³ : ι;  x✝² : x✝³ ∈ s;  x✝¹ : ι;  x✝ : x✝¹ ∈ s  ⊢ (long) -/ ring
    --> ⊢ ∑ x ∈ s, ∑ x_1 ∈ s, f x * f x_1 * ((ip (ann (o x true) Ψ)) (ann (o x_1 true) Ψ) + (ip (ann (o x false) Ψ)) (ann (o x_1 false) Ψ)) = ∑ a ∈ s, ∑ b ∈ s, f a * f b * gam Ψ o a b
    · simp [gam, m1]
    --> ⊢ ∑ x ∈ s, ∑ x_1 ∈ s, g x * g x_1 * ((ip (cre (o x true) Ψ)) (cre (o x_1 true) Ψ) + (ip (cre (o x false) Ψ)) (cre (o x_1 false) Ψ)) = ∑ a ∈ s, ∑ b ∈ s, g a * g b * (2 * S a b - gam Ψ o a b)
    · sums [0, 1]; congr 1; simp [gam, m1, ip_cre_cre, hS, hΨ]; rw [ip_comm, ip_comm (ann (o _ false) Ψ)]; /-> x✝³ : ι;  x✝² : x✝³ ∈ s;  x✝¹ : ι;  x✝ : x✝¹ ∈ s  ⊢ S x✝³ x✝¹ - (ip (ann (o x✝³ true) Ψ)) (ann (o x✝¹ true) Ψ) + (S x✝³ x✝¹ - (ip (ann (o x✝³ false) Ψ)) (ann (o x✝¹ false) Ψ)) = 2 * S x✝³ x✝¹ - ((ip (ann (o x✝³ true) Ψ)) (ann (o x✝¹ true) Ψ) + (ip (ann (o x✝³ false) Ψ)) (ann (o x✝¹ false) Ψ)) -/ ring

end Moments
end Fock
end Fock

noncomputable section Spin
open MeasureTheory Finset
namespace Fock
variable {N : ℕ}

def cube (a b : ℝ) : Set Space := {x | ∀ k, x k ∈ Set.Icc a b}

theorem cube_eq (a b : ℝ) : cube a b = WithLp.ofLp ⁻¹' Set.Icc (fun _ => a) fun _ => b := by
  ext x; simp [cube, Pi.le_def, forall_and]

theorem cube_compact (a b : ℝ) : IsCompact (cube a b) := by
  rw [cube_eq]; exact (PiLp.homeomorph 2 fun _ : Fin 3 => ℝ).isCompact_preimage.2 isCompact_Icc

theorem cube_vol {a b : ℝ} (h : a ≤ b) : volume.real (cube a b) = (b - a) ^ 3 := by
  rw [cube_eq, Measure.real, (PiLp.volume_preserving_ofLp (Fin 3)).measure_preimage measurableSet_Icc.nullMeasurableSet,
    Real.volume_Icc_pi_toReal fun _ => h]
  simp

def zip (x : Fin N → Space) (s : Fin N → Bool) : Fin N → X := fun i => (x i, s i)

/-- A normalised antisymmetric function of positions and spins, in a cube of side `L`. -/
structure St (L : ℝ) (Ψ : V N) : Prop where
  smooth : ∀ s, ContDiff ℝ (⊤ : ℕ∞) fun x => Ψ.1 (zip x s)
  supp : ∀ w, Ψ.1 w ≠ 0 → ∀ i, (w i).1 ∈ cube 0 L
  norm : ip Ψ Ψ = 1

def Dk (i : Fin N) (k : Fin 3) (F : (Fin N → X) → ℝ) (w : Fin N → X) : ℝ :=
  deriv (fun t : ℝ => F (Function.update w i ((w i).1 + t • EuclideanSpace.single k 1, (w i).2))) 0

theorem Dk_eq {F : (Fin N → X) → ℝ} {s} (h : ContDiff ℝ (⊤ : ℕ∞) fun x => F (zip x s)) (i k x) :
    Dk i k F (zip x s) = fderiv ℝ (fun x => F (zip x s)) x (Pi.single i (EuclideanSpace.single k 1)) := by
  rw [← (h.differentiable (by simp) x).lineDeriv_eq_fderiv, lineDeriv, Dk]
  --> ⊢ deriv (fun t => F (Function.update (zip x s) i ((zip x s i).1 + t • EuclideanSpace.single k 1, (zip x s i).2))) 0 = deriv (fun t => F (zip (x + t • Pi.single i (EuclideanSpace.single k 1)) s)) 0
  congr 1; funext t; congr 1; funext j
  --> t : ℝ;  j : Fin N  ⊢ Function.update (zip x s) i … j = zip … s j
  by_cases e : j = i <;> simp [zip, e]

theorem Dk_perm {F : (Fin N → X) → ℝ} (h : Anti F) (σ : Equiv.Perm (Fin N)) (i k w) :
    Dk i k F (w ∘ σ) ^ 2 = Dk (σ i) k F w ^ 2 := by
  have : ∀ v, Function.update (w ∘ σ) i v = Function.update w (σ i) v ∘ σ := fun v => by
    --> v : X  ⊢ Function.update (w ∘ ⇑σ) i v = Function.update w (σ i) v ∘ ⇑σ
    simp [Function.update_comp_equiv]
  simp only [Dk, this, h _ _, deriv_const_mul_field', mul_pow, sq (sgn σ), sgn_sq, one_mul, Function.comp_apply]

theorem sq_perm {F : (Fin N → X) → ℝ} (h : Anti F) (σ : Equiv.Perm (Fin N)) (w) : F (w ∘ σ) ^ 2 = F w ^ 2 := by
  rw [h, mul_pow, sq (sgn σ), sgn_sq, one_mul]

theorem meas_spin (s : Fin N → Bool) : MeasurableSet {w : Fin N → X | Prod.snd ∘ w = s} :=
  (measurable_pi_iff.2 fun i => (measurable_pi_apply i).snd : Measurable fun w : Fin N → X => Prod.snd ∘ w) (measurableSet_singleton s)

theorem dom_zip {F : (Fin N → X) → ℝ} (h : ∀ s, Continuous (fun x => F (zip x s)) ∧ HasCompactSupport fun x => F (zip x s)) :
    Dom W F := by
  have : F = fun w => ∑ s, F (zip (Prod.fst ∘ w) s) * if Prod.snd ∘ w = s then 1 else 0 := by funext w; simp; /-> w : Fin N → X  ⊢ F w = F (zip (Prod.fst ∘ w) (Prod.snd ∘ w)) -/ rfl
  rw [this]
  --> ⊢ Dom W fun w => ∑ s, F (zip (Prod.fst ∘ w) s) * if Prod.snd ∘ w = s then 1 else 0
  refine Dom.sum _ fun s _ => Dom.mul_bdd (v := fun _ => 1) ?_ ?_ fun _ => le_rfl
  --> s : Fin N → Bool;  x✝ : s ∈ univ  ⊢ Dom W fun w => F (zip (Prod.fst ∘ w) s)
  · exact (Dom.of_compact (w := fun x : Fin N → Space => ∏ i, dec (x i)) (by fun_prop) (fun _ => prod_pos fun _ _ => dec_pos _)
      (h s).1 (h s).2).comp (f := fun w : Fin N → X => Prod.fst ∘ w) (measurable_pi_iff.2 fun i => (measurable_pi_apply i).fst)
  --> s : Fin N → Bool;  x✝ : s ∈ univ  ⊢ Dom (fun x => 1) fun w => if Prod.snd ∘ w = s then 1 else 0
  · exact ⟨Measurable.ite (meas_spin s) measurable_const measurable_const, 1, zero_le_one, fun y => by dsimp only; /-> y : Fin N → X  ⊢ |if Prod.snd ∘ y = s then 1 else 0| ≤ 1 * 1 -/ split_ifs <;> simp⟩

theorem compact_zip {F : (Fin N → X) → ℝ} {L} (h : ∀ w, F w ≠ 0 → ∀ i, (w i).1 ∈ cube 0 L) (s) :
    HasCompactSupport fun x => F (zip x s) :=
  .of_support_subset_isCompact (isCompact_univ_pi fun _ => cube_compact 0 L) fun x hx i _ => h _ hx i

theorem St.Dk_int {L} {Ψ : V N} (h : St L Ψ) (i k) : Integrable (fun w => Dk i k Ψ.1 w ^ 2) (mus N) := by
  have : Dom W (Dk i k Ψ.1) := dom_zip fun s => by
    --> s : Fin N → Bool
    --> ⊢ (Continuous fun x => Dk i k (↑Ψ) (zip x s)) ∧ HasCompactSupport fun x => Dk i k (↑Ψ) (zip x s)
    simp only [Dk_eq (h.smooth s)]
    --> ⊢ (Continuous fun x => (fderiv ℝ (fun x => ↑Ψ (zip x s)) x) (Pi.single i (EuclideanSpace.single k 1))) ∧ HasCompactSupport fun x => (fderiv ℝ (fun x => ↑Ψ (zip x s)) x) (Pi.single i (EuclideanSpace.single k 1))
    exact ⟨((h.smooth s).continuous_fderiv (by simp)).clm_apply continuous_const, (compact_zip h.supp s).fderiv_apply ℝ _⟩
  simpa [sq] using (this.mul_bdd this W_le).integrable W_int

theorem exists_perm {n : ℕ} {i j : Fin (n + 2)} (h : i ≠ j) : ∃ σ : Equiv.Perm (Fin (n + 2)), σ 0 = i ∧ σ 1 = j := by
  refine ⟨Equiv.swap 0 i * Equiv.swap 1 (Equiv.swap 0 i j), ?_, by simp⟩
  rw [Equiv.Perm.mul_apply, Equiv.swap_apply_of_ne_of_ne (x := 0) (by simp)]
  · simp
  · rw [ne_comm, Ne, Equiv.swap_apply_eq_iff]; simpa using h.symm

theorem pair01_int (hd : 0 < decay) {n : ℕ} (Ψ : V (n + 2)) :
    Integrable (fun w => pair ‖(w 0).1 - (w 1).1‖ * Ψ.1 w ^ 2) (mus (n + 2)) := by
  have h := (measurePreserving_piFinSuccAbove (fun _ : Fin (n + 2) => mu) 0)
  --> h : MeasurePreserving (⇑(MeasurableEquiv.piFinSuccAbove (fun x => X) 0)) (Measure.pi fun x => mu) (mu.prod (Measure.pi fun j => mu))
  have h1 : Integrable (fun p : X × (Fin (n + 1) → X) => |pair ‖p.1.1 - (p.2 0).1‖| * W p.2) (mu.prod (mus _)) := by
    have m := pair_meas
    --> m : Measurable pair
    have m2 := dec_cont.measurable
    --> m2 : Measurable dec
    refine (integrable_prod_iff' (Measurable.aestronglyMeasurable (by unfold W wt; fun_prop))).2 ⟨.of_forall fun y => ?_, ?_⟩
    --> y : Fin (n + 1) → X  ⊢ Integrable (fun x => |pair ‖(x, y).1.1 - ((x, y).2 0).1‖| * W (x, y).2) mu
    · exact ((((pair_int hd).comp_sub_right (y 0).1).comp_fst (Measure.count (α := Bool))).abs.mul_const (W y))
    --> ⊢ Integrable (fun y => ∫ (x : X), ‖|pair ‖(x, y).1.1 - ((x, y).2 0).1‖| * W (x, y).2‖ ∂mu) (mus (n + 1))
    · refine (W_int.abs.const_mul (∫ x, |pair ‖x.1‖| ∂mu)).congr (.of_forall fun y => ?_)
      --> y : Fin (n + 1) → X  ⊢ (fun x => (∫ (x : X), |pair ‖x.1‖| ∂mu) * |W x|) y = … y
      simp only [norm_mul, Real.norm_eq_abs, abs_abs, integral_mul_const, mu]
      --> ⊢ (∫ (x : X), |pair ‖x.1‖| ∂volume.prod Measure.count) * |W y| = (∫ (a : X), |pair ‖a.1 - (y 0).1‖| ∂volume.prod Measure.count) * |W y|
      rw [integral_fun_fst (fun x : Space => |pair ‖x‖|), integral_fun_fst (fun x : Space => |pair ‖x - (y 0).1‖|),
        integral_sub_right_eq_self (fun x : Space => |pair ‖x‖|)]
  --> h1 : Integrable (fun p => |pair ‖p.1.1 - (p.2 0).1‖| * W p.2) (mu.prod (mus (n + 1)))
  have h2 := (h.integrable_comp_emb (MeasurableEquiv.measurableEmbedding _)).2 h1
  --> h2 : Integrable ((fun p => |pair ‖p.1.1 - (p.2 0).1‖| * W p.2) ∘ ⇑(MeasurableEquiv.piFinSuccAbove (fun x => X) 0)) (Measure.pi fun x => mu)
  have h3 : Dom (fun w : Fin (n + 2) → X => |pair ‖(w 0).1 - (w 1).1‖|) fun w => pair ‖(w 0).1 - (w 1).1‖ :=
    ⟨pair_meas.comp (by fun_prop), 1, zero_le_one, by simp⟩
  have h4 : Dom (fun w : Fin (n + 2) → X => W (Fin.tail w)) fun w => Ψ.1 w * Ψ.1 w := (Ψ.2.1.mul_bdd Ψ.2.1 W_le).mono fun w => by
    --> w : Fin (n + 2) → X  ⊢ W w ≤ W (Fin.tail w)
    conv_lhs => rw [← Fin.cons_self_tail w, W_cons]
    --> ⊢ W (Fin.tail w) * wt (w 0) ≤ W (Fin.tail w)
    exact mul_le_of_le_one_right (W_nonneg _) (wt_le _)
  simp only [sq]
  --> ⊢ Integrable (fun w => pair ‖(w 0).1 - (w 1).1‖ * (↑Ψ w * ↑Ψ w)) (mus (n + 2))
  exact (h3.mul h4).integrable h2

theorem pot_int (hd : 0 < decay) {n : ℕ} (Ψ : V (n + 2)) :
    Integrable (fun w => potential (Prod.fst ∘ w) * Ψ.1 w ^ 2) (mus (n + 2)) ∧
    2 * ∫ w, potential (Prod.fst ∘ w) * Ψ.1 w ^ 2 ∂mus _ = (n + 2) * (n + 1) * ∫ w, pair ‖(w 0).1 - (w 1).1‖ * Ψ.1 w ^ 2 ∂mus _ := by
  have h : ∀ i j : Fin (n + 2), j ∈ Iio i → Integrable (fun w => pair ‖(w i).1 - (w j).1‖ * Ψ.1 w ^ 2) (mus (n + 2)) ∧
      ∫ w, pair ‖(w i).1 - (w j).1‖ * Ψ.1 w ^ 2 ∂mus _ = ∫ w, pair ‖(w 0).1 - (w 1).1‖ * Ψ.1 w ^ 2 ∂mus _ := fun i j hj => by
    --> i j : Fin (n + 2);  hj : j ∈ Iio i
    --> ⊢ Integrable (fun w => pair ‖(w i).1 - (w j).1‖ * ↑Ψ w ^ 2) (mus (n + 2)) ∧ ∫ (w : Fin (n + 2) → X), pair ‖(w i).1 - (w j).1‖ * ↑Ψ w ^ 2 ∂mus (n + 2) = …
    obtain ⟨σ, rfl, rfl⟩ := exists_perm (mem_Iio.1 hj).ne'
    --> σ : Equiv.Perm (Fin (n + 2));  hj : σ 1 ∈ Iio (σ 0)
    --> ⊢ Integrable (fun w => pair ‖(w (σ 0)).1 - (w (σ 1)).1‖ * ↑Ψ w ^ 2) (mus (n + 2)) ∧ ∫ (w : Fin (n + 2) → X), pair ‖(w (σ 0)).1 - (w (σ 1)).1‖ * ↑Ψ w ^ 2 ∂mus (n + 2) = …
    have a := integrable_perm σ (pair01_int hd Ψ)
    --> a : Integrable (fun y => pair ‖((y ∘ ⇑σ) 0).1 - ((y ∘ ⇑σ) 1).1‖ * ↑Ψ (y ∘ ⇑σ) ^ 2) (mus (n + 2))
    have b := int_perm σ fun w => pair ‖(w 0).1 - (w 1).1‖ * Ψ.1 w ^ 2
    --> b : ∫ (y : Fin (n + 2) → X), pair ‖((y ∘ ⇑σ) 0).1 - ((y ∘ ⇑σ) 1).1‖ * ↑Ψ (y ∘ ⇑σ) ^ 2 ∂mus (n + 2) = ∫ (y : Fin (n + 2) → X), pair ‖(y 0).1 - (y 1).1‖ * ↑Ψ y ^ 2 ∂mus (n + 2)
    simp only [sq_perm Ψ.2.2] at a b
    --> a : Integrable (fun y => pair ‖((y ∘ ⇑σ) 0).1 - ((y ∘ ⇑σ) 1).1‖ * ↑Ψ y ^ 2) (mus (n + 2))
    --> b : ∫ (y : Fin (n + 2) → X), … * ↑Ψ y ^ 2 ∂mus (n + 2) = …
    exact ⟨a, b⟩
  --> h : ∀ (i j : Fin (n + 2)), j ∈ Iio i → Integrable (fun w => pair ‖(w i).1 - (w j).1‖ * ↑Ψ w ^ 2) (mus (n + 2)) ∧ ∫ (w : Fin (n + 2) → X), pair ‖(w i).1 - (w j).1‖ * ↑Ψ w ^ 2 ∂mus (n + 2) = ∫ (w : Fin (n + 2) → X), pair ‖(w 0).1 - (w 1).1‖ * ↑Ψ w ^ 2 ∂mus (n + 2)
  simp only [potential, sum_mul, Function.comp_apply]
  --> ⊢ Integrable (fun w => ∑ x, ∑ i < x, pair ‖(w x).1 - (w i).1‖ * ↑Ψ w ^ 2) (mus (n + 2)) ∧ 2 * ∫ (w : Fin (n + 2) → X), ∑ x, ∑ i < x, pair ‖(w x).1 - (w i).1‖ * ↑Ψ w ^ 2 ∂mus (n + 2) = …
  have i1 := fun i => integrable_finsetSum _ fun j hj => (h i j hj).1
  --> i1 : ∀ (i : Fin (n + 2)), Integrable (fun a => ∑ i_1 < i, pair ‖(a i).1 - (a i_1).1‖ * ↑Ψ a ^ 2) (mus (n + 2))
  refine ⟨integrable_finsetSum _ fun i _ => i1 i, ?_⟩
  --> ⊢ 2 * ∫ (w : Fin (n + 2) → X), ∑ x, ∑ i < x, pair ‖(w x).1 - (w i).1‖ * ↑Ψ w ^ 2 ∂mus (n + 2) = (↑n + 2) * (↑n + 1) * ∫ (w : Fin (n + 2) → X), pair ‖(w 0).1 - (w 1).1‖ * ↑Ψ w ^ 2 ∂mus (n + 2)
  rw [integral_finsetSum _ fun i _ => i1 i, sum_congr rfl fun i _ => (integral_finsetSum _ fun j hj => (h i j hj).1).trans
    (sum_congr rfl fun j hj => (h i j hj).2)]
  --> ⊢ 2 * ∑ i, ∑ j < i, … = (↑n + 2) * (↑n + 1) * ∫ (w : Fin (n + 2) → X), pair ‖(w 0).1 - (w 1).1‖ * ↑Ψ w ^ 2 ∂mus (n + 2)
  simp only [sum_const, Fin.card_Iio, nsmul_eq_mul, ← sum_mul, ← mul_assoc]
  --> ⊢ (2 * ∑ i, ↑↑i) * … = …
  congr 1
  --> ⊢ 2 * ∑ i, ↑↑i = (↑n + 2) * (↑n + 1)
  have := sum_range_id_mul_two (n + 2)
  --> this : (∑ i ∈ range (n + 2), i) * 2 = (n + 2) * (n + 2 - 1)
  rw [sum_range, mul_comm] at this; /-> this : 2 * ∑ i, ↑i = (n + 2) * (n + 2 - 1) -/ exact_mod_cast this

def stab (s : Fin N → Bool) : ℝ := ∑ σ : Equiv.Perm (Fin N), if s ∘ σ = s then 1 else 0

theorem stab_pos (s : Fin N → Bool) : 0 < stab s :=
  sum_pos' (fun _ _ => by positivity) ⟨1, mem_univ _, by simp⟩

theorem sym_int (s : Fin N → Bool) {e : (Fin N → X) → ℝ} {f : (Fin N → Space) → ℝ} (hi : Integrable e (mus N))
    (hs : ∀ (σ : Equiv.Perm (Fin N)) w, e (w ∘ σ) = e w)
    (h0 : ∀ x t, (∀ σ : Equiv.Perm (Fin N), t ∘ σ ≠ s) → e (zip x t) = 0) (h1 : ∀ x, e (zip x s) = stab s * f x) :
    ∫ w, e w ∂mus N = N.factorial * ∫ x, f x := by
  let G := {w : Fin N → X | Prod.snd ∘ w = s}.indicator e
  have a : ∀ w, stab s * e w = ∑ σ : Equiv.Perm (Fin N), G (w ∘ σ) := fun w => by
    --> w : Fin N → X  ⊢ stab s * e w = ∑ σ, G (w ∘ ⇑σ)
    by_cases h : ∀ σ : Equiv.Perm (Fin N), (Prod.snd ∘ w) ∘ σ ≠ s
    --> h : ∀ (σ : Equiv.Perm (Fin N)), (Prod.snd ∘ w) ∘ ⇑σ ≠ s
    · have : e w = 0 := h0 (Prod.fst ∘ w) _ h
      simp [G, Set.indicator, hs, this]
    --> h : ¬∀ (σ : Equiv.Perm (Fin N)), (Prod.snd ∘ w) ∘ ⇑σ ≠ s
    push Not at h; obtain ⟨τ, h⟩ := h
    --> τ : Equiv.Perm (Fin N);  h : (Prod.snd ∘ w) ∘ ⇑τ = s
    rw [stab, sum_mul]
    --> ⊢ ∑ i, (if s ∘ ⇑i = s then 1 else 0) * e w = ∑ σ, G (w ∘ ⇑σ)
    refine Fintype.sum_equiv (Equiv.mulLeft τ) _ _ fun σ => ?_
    --> σ : Equiv.Perm (Fin N)  ⊢ (if s ∘ ⇑σ = s then 1 else 0) * e w = G (w ∘ ⇑((Equiv.mulLeft τ) σ))
    have : Prod.snd ∘ w ∘ ⇑(Equiv.mulLeft τ σ) = s ∘ σ := by rw [← h]; /-> ⊢ Prod.snd ∘ w ∘ ⇑((Equiv.mulLeft τ) σ) = ((Prod.snd ∘ w) ∘ ⇑τ) ∘ ⇑σ -/ rfl
    simp only [G, Set.indicator, Set.mem_ofPred_eq, this, hs]; /-> ⊢ (if s ∘ ⇑σ = s then 1 else 0) * e w = if s ∘ ⇑σ = s then e w else 0 -/ split_ifs <;> simp
  have b : ∫ w, G w ∂mus N = stab s * ∫ x, f x := by
    have := (measurePreserving_arrowProdEquivProdArrow Space Bool (Fin N) (fun _ => volume) fun _ => Measure.count).symm.integral_comp' G
    --> this : ∫ (x : (Fin N → Space) × (Fin N → Bool)), G ((MeasurableEquiv.arrowProdEquivProdArrow Space Bool (Fin N)).symm x) ∂(Measure.pi fun i => volume).prod (Measure.pi fun i => Measure.count) = ∫ (y : Fin N → Space × Bool), G y ∂Measure.pi fun i => volume.prod Measure.count
    refine this.symm.trans ?_
    --> ⊢ ∫ (x : (Fin N → Space) × (Fin N → Bool)), G ((MeasurableEquiv.arrowProdEquivProdArrow Space Bool (Fin N)).symm x) ∂(Measure.pi fun i => volume).prod (Measure.pi fun i => Measure.count) = stab s * ∫ (x : Fin N → Space), f x
    have : ∀ p : (Fin N → Space) × (Fin N → Bool), G (zip p.1 p.2) = stab s * f p.1 * Set.indicator {s} 1 p.2 := fun ⟨x, t⟩ => by
      --> x✝ : (Fin N → Space) × (Fin N → Bool);  x : Fin N → Space;  t : Fin N → Bool
      --> ⊢ G (zip (x, t).1 (x, t).2) = stab s * f (x, t).1 * {s}.indicator 1 (x, t).2
      have : Prod.snd ∘ zip x t = t := rfl
      by_cases h : t = s
      --> h : t = s
      · subst h; simp [G, Set.indicator, show Prod.snd ∘ zip x t = t from rfl, h1]
      --> h : ¬t = s
      · simp [G, this, h]
    refine (integral_congr_ae (.of_forall this)).trans ?_
    --> ⊢ ∫ (a : (Fin N → Space) × (Fin N → Bool)), stab s * f a.1 * {s}.indicator 1 a.2 ∂… = stab s * ∫ (x : Fin N → Space), f x
    rw [integral_prod_mul (fun x => stab s * f x), integral_indicator_one (measurableSet_singleton s), integral_const_mul]
    --> ⊢ (stab s * ∫ (a : Fin N → Space), f a ∂Measure.pi fun i => volume) * (Measure.pi fun i => Measure.count).real {s} = stab s * ∫ (x : Fin N → Space), f x
    simp [Measure.real]; /-> ⊢ (∫ (a : Fin N → Space), f a ∂Measure.pi fun i => volume) = ∫ (a : Fin N → Space), f a ∨ stab s = 0 -/ exact .inl rfl
  apply mul_left_cancel₀ (stab_pos s).ne'
  --> ⊢ stab s * ∫ (w : Fin N → X), e w ∂mus N = stab s * (↑N.factorial * ∫ (x : Fin N → Space), f x)
  rw [← integral_const_mul]; simp only [a]
  --> ⊢ ∫ (a : Fin N → X), ∑ σ, G (a ∘ ⇑σ) ∂mus N = stab s * (↑N.factorial * ∫ (x : Fin N → Space), f x)
  rw [integral_finsetSum _ fun σ _ => integrable_perm σ (hi.indicator (meas_spin s))]
  --> ⊢ ∑ i, ∫ (a : Fin N → X), {w | Prod.snd ∘ w = s}.indicator e (a ∘ ⇑i) ∂mus N = …
  simp only [int_perm]; simp only [G] at b; simp [b, Fintype.card_perm]; /-> b : ∫ (w : Fin N → X), {w | Prod.snd ∘ w = s}.indicator e w ∂mus N = stab s * ∫ (x : Fin N → Space), f x  ⊢ ↑N.factorial * (stab s * ∫ (x : Fin N → Space), f x) = stab s * (↑N.factorial * ∫ (x : Fin N → Space), f x) -/ ring

theorem stab_anti {ψ : (Fin N → Space) → ℝ} (s : Fin N → Bool)
    (h : ∀ i j, i ≠ j → s i = s j → ∀ x, ψ (x ∘ Equiv.swap i j) = -ψ x) (σ : Equiv.Perm (Fin N)) :
    s ∘ σ = s → ∀ x, ψ (x ∘ σ) = sgn σ * ψ x := …  -- left out, as it's proved elsewhere

theorem exists_St (hd : 0 < decay) {n up : ℕ} {L : ℝ} {ψ : (Fin (n + 2) → Space) → ℝ} (h : IsState (n + 2) up ψ)
    (hb : ∀ x, ψ x ≠ 0 → ∀ i, x i ∈ cube 0 L) : ∃ Ψ : V (n + 2), St L Ψ ∧
    energy potential ψ = 20.72 * (((n + 1).factorial : ℝ)⁻¹ * ∫ w, ∑ k, Dk 0 k Ψ.1 w ^ 2 ∂mus _) +
      ((n.factorial : ℝ)⁻¹ * ∫ w, pair ‖(w 0).1 - (w 1).1‖ * Ψ.1 w ^ 2 ∂mus _) / 2 := by
  obtain ⟨h1, h2, h3, h4⟩ := h
  --> h1 : ContDiff ℝ (↑⊤) ψ;  h2 : HasCompactSupport ψ
  --> h3 : ∀ (i j : Fin (n + 2)), i ≠ j → (↑i < up ↔ ↑j < up) → ∀ (x : Fin (n + 2) → Space), ψ (x ∘ ⇑(Equiv.swap i j)) = -ψ x
  --> h4 : ∫ (x : Fin (n + 2) → Space), ψ x ^ 2 = 1
  let s : Fin (n + 2) → Bool := fun i => decide (i.val < up)
  obtain ⟨c, c0, hc⟩ : ∃ c : ℝ, c ≠ 0 ∧ c ^ 2 = stab s := ⟨_, (Real.sqrt_pos.2 (stab_pos s)).ne', Real.sq_sqrt (stab_pos s).le⟩
  obtain ⟨F, an, eF⟩ : ∃ F : (Fin (n + 2) → X) → ℝ, Anti F ∧
      ∀ x t, F (zip x t) = ∑ σ : Equiv.Perm _, sgn σ * ((if t ∘ σ = s then c⁻¹ else 0) * ψ (x ∘ σ)) :=
    ⟨alt fun w => (if Prod.snd ∘ w = s then c⁻¹ else 0) * ψ (Prod.fst ∘ w), alt_anti _, fun _ _ => rfl⟩
  --> F : (Fin (n + 2) → X) → ℝ;  an : Anti F
  --> eF : ∀ (x : Fin (n + 2) → Space) (t : Fin (n + 2) → Bool), F (zip x t) = ∑ σ, sgn σ * ((if t ∘ ⇑σ = s then c⁻¹ else 0) * ψ (x ∘ ⇑σ))
  have sm : ∀ t, ContDiff ℝ (⊤ : ℕ∞) fun x => F (zip x t) := fun t => by
    --> t : Fin (n + 2) → Bool  ⊢ ContDiff ℝ ↑⊤ fun x => F (zip x t)
    simp only [eF]
    --> ⊢ ContDiff ℝ ↑⊤ fun x => ∑ σ, sgn σ * ((if t ∘ ⇑σ = s then c⁻¹ else 0) * ψ (x ∘ ⇑σ))
    exact ContDiff.sum fun σ _ => contDiff_const.mul (contDiff_const.mul (h1.comp (contDiff_pi.2 fun i => contDiff_apply ℝ _ (σ i))))
  have su : ∀ w, F w ≠ 0 → ∀ i, (w i).1 ∈ cube 0 L := fun w hw i => by
    --> w : Fin (n + 2) → X;  hw : F w ≠ 0;  i : Fin (n + 2)  ⊢ (w i).1 ∈ cube 0 L
    obtain ⟨σ, _, h⟩ := exists_ne_zero_of_sum_ne_zero (eF (Prod.fst ∘ w) (Prod.snd ∘ w) ▸ hw)
    --> σ : Equiv.Perm (Fin (n + 2));  left✝ : σ ∈ univ
    --> h : sgn σ * ((if (Prod.snd ∘ w) ∘ ⇑σ = s then c⁻¹ else 0) * ψ ((Prod.fst ∘ w) ∘ ⇑σ)) ≠ 0
    simpa using hb _ (right_ne_zero_of_mul (right_ne_zero_of_mul h)) (σ.symm i)
  have z : ∀ x t, (∀ σ : Equiv.Perm (Fin (n + 2)), t ∘ σ ≠ s) → F (zip x t) = 0 := fun x t h => by simp [eF, h]
  have on : ∀ x, F (zip x s) = c * ψ x := fun x => by
    --> x : Fin (n + 2) → Space  ⊢ F (zip x s) = c * ψ x
    have : c * ψ x = stab s * (c⁻¹ * ψ x) := by rw [← hc]; /-> ⊢ c * ψ x = c ^ 2 * (c⁻¹ * ψ x) -/ field_simp
    rw [eF, this, stab, sum_mul]
    --> ⊢ ∑ σ, sgn σ * ((if s ∘ ⇑σ = s then c⁻¹ else 0) * ψ (x ∘ ⇑σ)) = ∑ i, (if s ∘ ⇑i = s then 1 else 0) * (c⁻¹ * ψ x)
    refine sum_congr rfl fun σ _ => ?_
    --> σ : Equiv.Perm (Fin (n + 2));  x✝ : σ ∈ univ
    --> ⊢ sgn σ * ((if s ∘ ⇑σ = s then c⁻¹ else 0) * ψ (x ∘ ⇑σ)) = (if s ∘ ⇑σ = s then 1 else 0) * (c⁻¹ * ψ x)
    split_ifs with h
    --> h : s ∘ ⇑σ = s  ⊢ sgn σ * (c⁻¹ * ψ (x ∘ ⇑σ)) = 1 * (c⁻¹ * ψ x)
    · rw [stab_anti s (fun i j a b => h3 i j a (by simpa [s] using b)) σ h]; /-> ⊢ sgn σ * (c⁻¹ * (sgn σ * ψ x)) = 1 * (c⁻¹ * ψ x) -/ linear_combination c⁻¹ * ψ x * sgn_sq σ
    --> h : ¬s ∘ ⇑σ = s  ⊢ sgn σ * (0 * ψ (x ∘ ⇑σ)) = 0 * (c⁻¹ * ψ x)
    · simp
  let Ψ : V (n + 2) := ⟨F, dom_zip fun t => ⟨(sm t).continuous, compact_zip su t⟩, an⟩
  have st : St L Ψ := ⟨sm, su, by
    --> ⊢ (ip Ψ) Ψ = 1
    rw [ip_def, sym_int s (f := fun x => ψ x ^ 2) (V_int Ψ Ψ) (fun σ w => by simpa [sq] using sq_perm an σ w)
      (fun x t h => by simp [Ψ, z x t h]) (fun x => by simp only [Ψ, on, ← hc]; ring), h4]
    --> ⊢ (↑(n + 2).factorial)⁻¹ * (↑(n + 2).factorial * 1) = 1
    field_simp⟩
  refine ⟨Ψ, st, ?_⟩
  --> ⊢ energy potential ψ = 20.72 * ((↑(n + 1).factorial)⁻¹ * ∫ (w : Fin (n + 2) → X), ∑ k, Dk 0 k (↑Ψ) w ^ 2 ∂mus (n + 2)) + ((↑n.factorial)⁻¹ * ∫ (w : Fin (n + 2) → X), pair ‖(w 0).1 - (w 1).1‖ * ↑Ψ w ^ 2 ∂mus (n + 2)) / 2
  have i1 := fun i => integrable_finsetSum univ fun k _ => st.Dk_int i k
  --> i1 : ∀ (i : Fin (n + 2)), Integrable (fun a => ∑ i_1, Dk i i_1 (↑Ψ) a ^ 2) (mus (n + 2))
  have k1 := sym_int s (f := fun x => ∑ i, ∑ k, fderiv ℝ ψ x (Pi.single i (EuclideanSpace.single k 1)) ^ 2)
    (integrable_finsetSum univ fun i _ => i1 i)
    (fun σ w => by simp only [Dk_perm Ψ.2.2]; /-> σ : Equiv.Perm (Fin (n + 2));  w : Fin (n + 2) → X  ⊢ ∑ x, ∑ x_1, Dk (σ x) x_1 (↑Ψ) w ^ 2 = ∑ i, ∑ i_1, Dk i i_1 (↑Ψ) w ^ 2 -/ exact Equiv.sum_comp σ fun i => ∑ k, Dk i k F w ^ 2)
    (fun x t h => by simp [Ψ, Dk_eq (sm t), z _ t h])
    (fun x => by simp [Ψ, Dk_eq (sm s), on, fderiv_const_mul (h1.differentiable (by simp) x), mul_pow, hc, mul_sum])
  --> k1 : ∫ (w : Fin (n + 2) → X), ∑ i, ∑ i_1, Dk i i_1 (↑Ψ) w ^ 2 ∂mus (n + 2) = ↑(n + 2).factorial * ∫ (x : Fin (n + 2) → Space), ∑ i, ∑ k, (fderiv ℝ ψ x) (Pi.single i (EuclideanSpace.single k 1)) ^ 2
  have k2 : ∀ i, ∫ w, ∑ k, Dk i k Ψ.1 w ^ 2 ∂mus _ = ∫ w, ∑ k, Dk 0 k Ψ.1 w ^ 2 ∂mus _ := fun i => by
    --> i : Fin (n + 2)  ⊢ ∫ (w : Fin (n + 2) → X), ∑ k, Dk i k (↑Ψ) w ^ 2 ∂mus (n + 2) = …
    rw [← int_perm (Equiv.swap 0 i)]; /-> ⊢ ∫ (y : Fin (n + 2) → X), ∑ k, Dk i k (↑Ψ) (y ∘ ⇑(Equiv.swap 0 i)) ^ 2 ∂mus (n + 2) = … -/ simp only [Dk_perm Ψ.2.2, Equiv.swap_apply_right]
  --> k2 : ∀ (i : Fin (n + 2)), ∫ (w : Fin (n + 2) → X), ∑ k, Dk i k (↑Ψ) w ^ 2 ∂mus (n + 2) = ∫ (w : Fin (n + 2) → X), ∑ k, Dk 0 k (↑Ψ) w ^ 2 ∂mus (n + 2)
  rw [integral_finsetSum _ fun i _ => i1 i, sum_congr rfl fun i _ => k2 i, sum_const] at k1
  --> k1 : #univ • ∫ (w : Fin (n + 2) → X), ∑ k, Dk 0 k (↑Ψ) w ^ 2 ∂mus (n + 2) = …
  obtain ⟨p1, p2⟩ := pot_int hd Ψ
  --> p1 : Integrable (fun w => potential (Prod.fst ∘ w) * ↑Ψ w ^ 2) (mus (n + 2))
  --> p2 : 2 * ∫ (w : Fin (n + 2) → X), potential (Prod.fst ∘ w) * ↑Ψ w ^ 2 ∂mus (n + 2) = (↑n + 2) * (↑n + 1) * ∫ (w : Fin (n + 2) → X), pair ‖(w 0).1 - (w 1).1‖ * ↑Ψ w ^ 2 ∂mus (n + 2)
  have ps : ∀ x : Fin (n + 2) → Space, potential x = (∑ i, ∑ j, pair ‖x i - x j‖) / 2 := fun x => by
    --> x : Fin (n + 2) → Space  ⊢ potential x = (∑ i, ∑ j, pair ‖x i - x j‖) / 2
    have a : potential x = ∑ i, ∑ j, if j < i then pair ‖x i - x j‖ else 0 := by
      simp only [potential, ← sum_filter, filter_gt_eq_Iio]
    have b := a.trans sum_comm
    --> b : potential x = ∑ y, ∑ x_1, if y < x_1 then pair ‖x x_1 - x y‖ else 0
    rw [eq_div_iff two_ne_zero, mul_two]; nth_rw 1 [a]; rw [b]; simp only [← sum_add_distrib]
    --> ⊢ ∑ x_1, ∑ x_2, ((if x_2 < x_1 then pair ‖x x_1 - x x_2‖ else 0) + if x_1 < x_2 then pair ‖x x_2 - x x_1‖ else 0) = ∑ i, ∑ j, pair ‖x i - x j‖
    peel_sum 0 i hi; peel_sum 0 j hj
    --> i : Fin (n + 2);  hi : i ∈ univ;  j : Fin (n + 2);  hj : j ∈ univ
    --> ⊢ ((if j < i then pair ‖x i - x j‖ else 0) + if i < j then pair ‖x j - x i‖ else 0) = pair ‖x i - x j‖
    rcases lt_trichotomy i j with h | h | h
    --> h : i < j
    · simp [h, h.not_gt, norm_sub_rev]
    --> h : i = j
    · simp [h, pair]
    --> h : j < i
    · simp [h, h.not_gt]
  rw [sym_int s (f := fun x => potential x * ψ x ^ 2) p1 (fun σ w => by
      --> σ : Equiv.Perm (Fin (n + 2));  w : Fin (n + 2) → X
      --> ⊢ potential (Prod.fst ∘ w ∘ ⇑σ) * ↑Ψ (w ∘ ⇑σ) ^ 2 = potential (Prod.fst ∘ w) * ↑Ψ w ^ 2
      rw [sq_perm Ψ.2.2, ps, ps]; congr 2
      --> ⊢ ∑ i, ∑ j, pair ‖(Prod.fst ∘ w ∘ ⇑σ) i - (Prod.fst ∘ w ∘ ⇑σ) j‖ = ∑ i, ∑ j, pair ‖(Prod.fst ∘ w) i - (Prod.fst ∘ w) j‖
      exact Fintype.sum_equiv σ _ _ fun i => Fintype.sum_equiv σ _ _ fun j => rfl)
    (fun x t h => by simp [Ψ, z x t h]) (fun x => by
      --> x : Fin (n + 2) → Space
      --> ⊢ potential (Prod.fst ∘ zip x s) * ↑Ψ (zip x s) ^ 2 = stab s * (potential x * ψ x ^ 2)
      simp only [Ψ, on, ← hc, show Prod.fst ∘ zip x s = x from rfl]; ring)] at p2
  --> p2 : 2 * (↑(n + 2).factorial * ∫ (x : Fin (n + 2) → Space), potential x * ψ x ^ 2) = …
  simp only [card_univ, Fintype.card_fin, nsmul_eq_mul, Nat.factorial_succ] at k1 p2 ⊢
  --> p2 : 2 * (↑((n + 1 + 1) * ((n + 1) * n.factorial)) * …) = …
  --> k1 : ↑(n + 2) * … = ↑((n + 1 + 1) * ((n + 1) * n.factorial)) * …
  --> ⊢ energy potential ψ = 20.72 * ((↑((n + 1) * n.factorial))⁻¹ * …) + …
  push_cast at k1 p2 ⊢
  --> k1 : (↑n + 2) * … = (↑n + 1 + 1) * ((↑n + 1) * ↑n.factorial) * …
  --> p2 : 2 * ((↑n + 1 + 1) * ((↑n + 1) * ↑n.factorial) * …) = …
  --> ⊢ energy potential ψ = 20.72 * (((↑n + 1) * ↑n.factorial)⁻¹ * …) + …
  rw [energy, kinetic]
  --> ⊢ (20.72 * ∫ (x : Fin (n + 2) → Space), ∑ i, ∑ k, (fderiv ℝ ψ x) (Pi.single i (EuclideanSpace.single k 1)) ^ 2) + ∫ (x : Fin (n + 2) → Space), potential x * ψ x ^ 2 = …
  congr 1
  --> ⊢ 20.72 * … = …
  · congr 1; apply mul_left_cancel₀ (a := (n : ℝ) + 2) (by positivity)
    --> ⊢ (↑n + 2) * … = (↑n + 2) * …
    rw [mul_left_comm, k1]; field_simp; /-> ⊢ (↑n + 2) * ∫ (x : Fin (n + 2) → Space), ∑ x_1, ∑ x_2, (fderiv ℝ ψ x) (Pi.single x_1 (EuclideanSpace.single x_2 1)) ^ 2 = (∫ (x : Fin (n + 2) → Space), ∑ x_1, ∑ x_2, (fderiv ℝ ψ x) (Pi.single x_1 (EuclideanSpace.single x_2 1)) ^ 2) * (↑n + 1 + 1) -/ ring
  --> ⊢ ∫ (x : Fin (n + 2) → Space), potential x * ψ x ^ 2 = ((↑n.factorial)⁻¹ * ∫ (w : Fin (n + 2) → X), pair ‖(w 0).1 - (w 1).1‖ * ↑Ψ w ^ 2 ∂mus (n + 2)) / 2
  · apply mul_left_cancel₀ (a := ((n : ℝ) + 2) * (n + 1)) (by positivity)
    --> ⊢ (↑n + 2) * (↑n + 1) * … = (↑n + 2) * (↑n + 1) * (… / 2)
    rw [← mul_div_assoc, mul_left_comm, ← p2]; field_simp; /-> ⊢ (↑n + 2) * … = (∫ (x : Fin (n + 2) → Space), potential x * ψ x ^ 2) * (↑n + 1 + 1) -/ ring

end Fock
end Spin

noncomputable section Many
open MeasureTheory Finset Filter
namespace Fock
variable {n : ℕ}

/-- The sum over some spins, and the integral over `n` other particles, exists and is `r`. -/
def Av {B : Type} [Fintype B] (f : B → (Fin n → X) → ℝ) (r : ℝ) : Prop :=
  (∀ b, Integrable (f b) (mus n)) ∧ ∑ b, (n.factorial : ℝ)⁻¹ * ∫ y, f b y ∂mus n = r

section
variable {B : Type} [Fintype B] {f g : B → (Fin n → X) → ℝ} {r t : ℝ}

theorem Av.add (h : Av f r) (k : Av g t) : Av (fun b y => f b y + g b y) (r + t) :=
  ⟨fun b => (h.1 b).add (k.1 b), by simp only [integral_add (h.1 _) (k.1 _), mul_add, sum_add_distrib, h.2, k.2]⟩

theorem Av.mul (c : ℝ) (h : Av f r) : Av (fun b y => c * f b y) (c * r) :=
  ⟨fun b => (h.1 b).const_mul c, by rw [← h.2, mul_sum]; /-> ⊢ ∑ b, (↑n.factorial)⁻¹ * ∫ (y : Fin n → X), (fun b y => c * f b y) b y ∂mus n = ∑ i, c * ((↑n.factorial)⁻¹ * ∫ (y : Fin n → X), f i y ∂mus n) -/ simp only [integral_const_mul, mul_left_comm c]⟩

theorem Av.le (h : Av f r) (k : Av g t) (le : ∀ b y, f b y ≤ g b y) : r ≤ t := by
  rw [← h.2, ← k.2]
  --> ⊢ ∑ b, (↑n.factorial)⁻¹ * ∫ (y : Fin n → X), f b y ∂mus n ≤ ∑ b, (↑n.factorial)⁻¹ * ∫ (y : Fin n → X), g b y ∂mus n
  exact sum_le_sum fun b _ => mul_le_mul_of_nonneg_left (integral_mono (h.1 b) (k.1 b) (le b)) (by positivity)

theorem Av.lin {α κ : Type} {ev : κ → α → ℝ} {L : α → ℝ} (hL : Lin ev L) (F : B → (Fin n → X) → α) (A : α)
    (h : ∀ k, Av (fun b y => ev k (F b y)) (ev k A)) : Av (fun b y => L (F b y)) (L A) := by
  induction hL with
  --> k : κ  ⊢ Av (fun b y => ev k (F b y)) (ev k A)
  | ev k => exact h k
  --> ⊢ Av (fun b y => (fun x => 0) (F b y)) ((fun x => 0) A)
  | zero => simp [Av]
  --> a✝¹ : Lin ev f✝;  a✝ : Lin ev g✝;  a : Av (fun b y => f✝ (F b y)) (f✝ A)
  --> b : Av (fun b y => g✝ (F b y)) (g✝ A)
  --> ⊢ Av (fun b y => (fun x => f✝ x + g✝ x) (F b y)) ((fun x => f✝ x + g✝ x) A)
  | add _ _ a b => exact a.add b
  --> c : ℝ;  a✝ : Lin ev f✝;  a : Av (fun b y => f✝ (F b y)) (f✝ A)
  --> ⊢ Av (fun b y => (fun x => c * f✝ x) (F b y)) ((fun x => c * f✝ x) A)
  | mul c _ a => exact a.mul c
end

theorem int_spin (σ : Bool) (f : X → ℝ) : ∫ x, (if x.2 = σ then f x else 0) ∂mu = ∫ x, f (x, σ) := by
  have : ∀ x : X, (if x.2 = σ then f x else 0) = f (x.1, σ) * if x.2 = σ then 1 else 0 := fun ⟨x, τ⟩ => by
    --> x✝ : X;  x : Space;  τ : Bool
    --> ⊢ (if (x, τ).2 = σ then f (x, τ) else 0) = f ((x, τ).1, σ) * if (x, τ).2 = σ then 1 else 0
    by_cases h : τ = σ <;> simp [h]
  rw [funext this, mu, integral_prod_mul (fun x => f (x, σ)) (fun τ => if τ = σ then (1 : ℝ) else 0), integral_count]
  --> ⊢ ((∫ (x : Space), f (x, σ) ∂volume) * ∑ a, if a = σ then 1 else 0) = ∫ (x : Space), f (x, σ)
  cases σ <;> simp

theorem av_cons {F : (Fin (n + 1) → X) → ℝ} (hF : Integrable F (mus _)) :
    Av (fun σ y => ∫ x, F (Fin.cons (x, σ) y)) ((n.factorial : ℝ)⁻¹ * ∫ w, F w ∂mus _) := by
  have i : ∀ σ, Integrable (fun w => if (w 0).2 = σ then F w else 0) (mus _) := fun σ =>
    (hF.indicator ((measurable_pi_apply 0).snd (measurableSet_singleton σ))).congr (.of_forall fun w => by simp [Set.indicator])
  --> i : ∀ (σ : Bool), Integrable (fun w => if (w 0).2 = σ then F w else 0) (mus (n + 1))
  have h := fun σ => int_cons' (i σ)
  --> h : ∀ (σ : Bool), Integrable (fun y => ∫ (x : X), if (Fin.cons x y 0).2 = σ then F (Fin.cons x y) else 0 ∂mu) (mus n) ∧ ∫ (y : Fin (n + 1) → X), if (y 0).2 = σ then F y else 0 ∂mus (n + 1) = ∫ (y : Fin n → X), ∫ (x : X), if (Fin.cons x y 0).2 = σ then F (Fin.cons x y) else 0 ∂mu ∂mus n
  simp only [Fin.cons_zero, int_spin] at h
  --> h : ∀ (σ : Bool), Integrable (fun y => ∫ (x : Space), F (Fin.cons (x, σ) y)) (mus n) ∧ … = ∫ (y : Fin n → X), ∫ (x : Space), F (Fin.cons (x, σ) y) ∂mus n
  refine ⟨fun σ => (h σ).1, ?_⟩
  --> ⊢ ∑ b, (↑n.factorial)⁻¹ * ∫ (y : Fin n → X), … b y ∂mus n = (↑n.factorial)⁻¹ * …
  simp only [← (h _).2]
  --> ⊢ ∑ x, (↑n.factorial)⁻¹ * ∫ (y : Fin (n + 1) → X), if (y 0).2 = x then F y else 0 ∂mus (n + 1) = …
  rw [← mul_sum, ← integral_finsetSum _ fun σ _ => i σ]; /-> ⊢ (↑n.factorial)⁻¹ * ∫ (a : Fin (n + 1) → X), ∑ i, if (a 0).2 = i then F a else 0 ∂mus (n + 1) = … -/ simp only [sum_ite_eq, mem_univ, if_true]

def sp {f : Space → ℝ} (hf : Dom dec f) (σ : Bool) : Orb := ⟨fun x => if x.2 = σ then f x.1 else 0, by
  --> ⊢ Dom wt fun x => if x.2 = σ then f x.1 else 0
  obtain ⟨m, C, h0, h⟩ := hf
  --> m : Measurable f;  C : ℝ;  h0 : 0 ≤ C;  h : ∀ (y : Space), |f y| ≤ C * dec y
  refine ⟨Measurable.ite (measurable_snd (measurableSet_singleton σ)) (m.comp measurable_fst) measurable_const, C, h0, fun x => ?_⟩
  --> x : X  ⊢ |(fun x => if x.2 = σ then f x.1 else 0) x| ≤ C * wt x
  dsimp only; split_ifs
  --> h✝ : x.2 = σ  ⊢ |f x.1| ≤ C * wt x
  · exact h _
  --> h✝ : ¬x.2 = σ  ⊢ |0| ≤ C * wt x
  · simpa using mul_nonneg h0 (wt_nonneg x)⟩

theorem ann_sp {f : Space → ℝ} (hf : Dom dec f) (σ) (F : V (n + 1)) (y) :
    (ann (sp hf σ) F).1 y = ∫ x, f x * F.1 (Fin.cons (x, σ) y) := by
  simp only [ann, sp, ite_mul, zero_mul, int_spin]

theorem ov_sp {f g : Space → ℝ} (hf : Dom dec f) (hg : Dom dec g) (σ τ) :
    ov (sp hf σ) (sp hg τ) = if σ = τ then ∫ x, f x * g x else 0 := by
  simp only [ov, sp, ite_mul, zero_mul, int_spin]; /-> ⊢ (∫ (x : Space), f x * if σ = τ then g x else 0) = if σ = τ then ∫ (x : Space), f x * g x else 0 -/ split_ifs <;> simp

variable {L : ℝ} {Ψ : V (n + 3)}

def u1 (Ψ : V (n + 3)) (σ : Bool) (y : Fin (n + 2) → X) (x : Space) : ℝ := Ψ.1 (Fin.cons (x, σ) y)
def u2 (Ψ : V (n + 3)) (σ : Bool × Bool) (y : Fin (n + 1) → X) (x : Space × Space) : ℝ :=
  Ψ.1 (Fin.cons (x.2, σ.2) (Fin.cons (x.1, σ.1) y))

theorem St.u1_smooth (h : St L Ψ) (σ y) : ContDiff ℝ (⊤ : ℕ∞) (u1 Ψ σ y) := by
  have := (h.smooth (Fin.cons σ (Prod.snd ∘ y))).comp (f := fun x : Space => Fin.cons x (Prod.fst ∘ y))
    (contDiff_pi.2 fun i => Fin.cases (by simpa using contDiff_fun_id) (fun j => by simpa using contDiff_const) i)
  --> this : ContDiff ℝ (↑⊤) ((fun x => ↑Ψ (zip x (Fin.cons σ (Prod.snd ∘ y)))) ∘ fun x => Fin.cons x (Prod.fst ∘ y))
  convert this; funext x; simp only [u1, Function.comp_apply]; refine congrArg Ψ.1 ?_; funext i
  --> x : Space;  i : Fin (n + 2 + 1)
  --> ⊢ Fin.cons (x, σ) y i = zip (Fin.cons x (Prod.fst ∘ y)) (Fin.cons σ (Prod.snd ∘ y)) i
  refine Fin.cases ?_ (fun j => ?_) i <;> simp [zip]

theorem St.u2_cont (h : St L Ψ) (σ y) : Continuous (u2 Ψ σ y) := by
  have := (h.smooth (Fin.cons σ.2 (Fin.cons σ.1 (Prod.snd ∘ y)))).continuous.comp
    (f := fun x : Space × Space => Fin.cons x.2 (Fin.cons x.1 (Prod.fst ∘ y))) (by fun_prop)
  --> this : Continuous ((fun x => ↑Ψ (zip x (Fin.cons σ.2 (Fin.cons σ.1 (Prod.snd ∘ y))))) ∘ fun x => Fin.cons x.2 (Fin.cons x.1 (Prod.fst ∘ y)))
  convert this; funext x; simp only [u2, Function.comp_apply]; refine congrArg Ψ.1 ?_; funext i
  --> x : Space × Space;  i : Fin (n + 2 + 1)
  --> ⊢ Fin.cons (x.2, σ.2) (Fin.cons (x.1, σ.1) y) i = zip (Fin.cons x.2 (Fin.cons x.1 (Prod.fst ∘ y))) (Fin.cons σ.2 (Fin.cons σ.1 (Prod.snd ∘ y))) i
  refine Fin.cases ?_ (fun j => Fin.cases ?_ (fun k => ?_) j) i <;> simp [zip]

theorem St.u1_supp (h : St L Ψ) (σ y) {x} (hx : x ∉ cube 0 L) : u1 Ψ σ y x = 0 :=
  by_contra fun k => hx (h.supp _ k 0)

theorem St.u2_supp (h : St L Ψ) (σ y) {x} (hx : u2 Ψ σ y x ≠ 0) : x ∈ cube 0 L ×ˢ cube 0 L :=
  ⟨by simpa using h.supp _ hx 1, h.supp _ hx 0⟩

theorem St.u2_compact (h : St L Ψ) (σ y) : HasCompactSupport (u2 Ψ σ y) :=
  .of_support_subset_isCompact ((cube_compact 0 L).prod (cube_compact 0 L)) fun _ hx => h.u2_supp σ y hx

theorem u1_dom (Ψ : V (n + 3)) (σ) : Dom (fun p : ((Fin (n + 2) → X) × Space) × Space => W p.1.1 * dec p.2) fun p => u1 Ψ σ p.1.1 p.2 :=
  (Ψ.2.1.comp (f := fun p : ((Fin (n + 2) → X) × Space) × Space => Fin.cons (p.2, σ) p.1.1) (by fun_prop)).mono fun _ => (W_cons _ _).le

theorem cut_dom (L : ℝ) {f : Space → ℝ} (hf : Dom dec f) :
    Dom (fun p : Space × Space => dec p.1) fun p => (cube 0 L).indicator 1 p.2 * f (p.2 - p.1) := by
  obtain ⟨m, C, h0, h⟩ := hf
  --> m : Measurable f;  C : ℝ;  h0 : 0 ≤ C;  h : ∀ (y : Space), |f y| ≤ C * dec y
  obtain ⟨R, hR⟩ := (cube_compact 0 L).isBounded.exists_norm_le
  --> R : ℝ;  hR : ∀ x ∈ cube 0 L, ‖x‖ ≤ R
  refine ⟨((measurable_one.indicator (cube_compact 0 L).measurableSet).comp measurable_snd).mul (m.comp (by fun_prop)),
    C * Real.exp R, by positivity, fun ⟨z, x⟩ => ?_⟩
  --> x✝ : Space × Space;  z x : Space
  --> ⊢ |(fun p => (cube 0 L).indicator 1 p.2 * f (p.2 - p.1)) (z, x)| ≤ C * Real.exp R * (fun p => dec p.1) (z, x)
  have := dec_pos z
  --> this : 0 < dec z
  by_cases hx : x ∈ cube 0 L
  --> hx : x ∈ cube 0 L
  · simp only [Set.indicator_of_mem hx, Pi.one_apply, one_mul, mul_assoc]
    --> ⊢ |f (x - z)| ≤ C * (Real.exp R * dec z)
    refine (h _).trans (mul_le_mul_of_nonneg_left ?_ h0)
    --> ⊢ dec (x - z) ≤ Real.exp R * dec z
    rw [dec, norm_sub_rev]; /-> ⊢ Real.exp (-‖z - x‖) ≤ Real.exp R * dec z -/ exact (dec_sub z x).trans (by gcongr; /-> ⊢ ‖x‖ ≤ R -/ exact hR x hx)
  --> hx : x ∉ cube 0 L
  · simp [hx]; /-> ⊢ 0 ≤ C * Real.exp R * dec z -/ positivity

theorem St.bessel (h : St L Ψ) (σ) {f : Space → ℝ} (hf : Dom (fun _ => 1) f) :
    ((n + 2).factorial : ℝ)⁻¹ * ∫ y, (∫ x, f x * u1 Ψ σ y x) ^ 2 ∂mus _ ≤ ∫ x in cube 0 L, f x ^ 2 := by
  have hg : Dom dec ((cube 0 L).indicator f) := by
    obtain ⟨m, C, h0, h⟩ := hf
    --> m : Measurable f;  C : ℝ;  h0 : 0 ≤ C;  h : ∀ (y : Space), |f y| ≤ C * (fun x => 1) y
    obtain ⟨R, hR⟩ := (cube_compact 0 L).isBounded.exists_norm_le
    --> R : ℝ;  hR : ∀ x ∈ cube 0 L, ‖x‖ ≤ R
    refine ⟨m.indicator (cube_compact 0 L).measurableSet, C * Real.exp R, by positivity, fun x => ?_⟩
    --> x : Space  ⊢ |(cube 0 L).indicator f x| ≤ C * Real.exp R * dec x
    have := dec_pos x
    --> this : 0 < dec x
    by_cases hx : x ∈ cube 0 L
    --> hx : x ∈ cube 0 L
    · rw [Set.indicator_of_mem hx, mul_assoc, dec, ← Real.exp_add]
      --> ⊢ |f x| ≤ C * Real.exp (R + -‖x‖)
      exact (h x).trans (mul_le_mul_of_nonneg_left (Real.one_le_exp (by linarith [hR x hx])) h0)
    --> hx : x ∉ cube 0 L
    · simp [hx]; /-> ⊢ 0 ≤ C * Real.exp R * dec x -/ positivity
  have := ann_le (sp hg σ) Ψ
  --> this : (ip (ann (sp hg σ) Ψ)) (ann (sp hg σ) Ψ) ≤ ov (sp hg σ) (sp hg σ) * (ip Ψ) Ψ
  have e : ∀ y x, (cube 0 L).indicator f x * Ψ.1 (Fin.cons (x, σ) y) = f x * u1 Ψ σ y x := fun y x => by
    --> y : Fin (n + 2) → X;  x : Space
    --> ⊢ (cube 0 L).indicator f x * ↑Ψ (Fin.cons (x, σ) y) = f x * u1 Ψ σ y x
    by_cases hx : x ∈ cube 0 L
    --> hx : x ∈ cube 0 L
    · simp [hx, u1]
    --> hx : x ∉ cube 0 L
    · simp [hx, h.u1_supp σ y hx]
  rw [h.norm, ov_sp, ip_def] at this
  --> this : (↑(n + 2).factorial)⁻¹ * ∫ (y : Fin (n + 2) → X), ↑(ann (sp hg σ) Ψ) y * ↑(ann (sp hg σ) Ψ) y ∂mus (n + 2) ≤ (if σ = σ then ∫ (x : Space), (cube 0 L).indicator f x * (cube 0 L).indicator f x else 0) * 1
  simp only [ann_sp, e, if_true, mul_one, ← Set.indicator_mul, integral_indicator (cube_compact 0 L).measurableSet] at this
  --> this : (↑(n + 2).factorial)⁻¹ * ∫ (y : Fin (n + 2) → X), (∫ (x : Space), f x * u1 Ψ σ y x) * ∫ (x : Space), f x * u1 Ψ σ y x ∂mus (n + 2) ≤ ∫ (i : Space) in cube 0 L, f i * f i ∂volume
  simpa only [sq] using this

theorem St.av_spec (st : St L Ψ) (hL : 0 ≤ L) {h : Space → ℝ} (h0 : ∀ ξ, 0 ≤ h ξ) (hm : Measurable h) (hi : Integrable h) :
    ∃ r, Av (fun σ y => ∫ ξ, h ξ * spec (u1 Ψ σ y) ξ) r ∧ r ≤ 2 * ((∫ ξ, h ξ) * L ^ 3) := by
  have a : ∀ σ (c : ℝ → ℝ), Continuous c → (∀ t, |c t| ≤ 1) → Dom (fun p : (Fin (n + 2) → X) × Space => W p.1)
      fun p => (∫ x, c (2 * Real.pi * inner ℝ x p.2) * u1 Ψ σ p.1 x) ^ 2 := fun σ c hc h1 => by
    --> σ : Bool;  c : ℝ → ℝ;  hc : Continuous c;  h1 : ∀ (t : ℝ), |c t| ≤ 1
    --> ⊢ Dom (fun p => W p.1) fun p => (∫ (x : Space), c (2 * Real.pi * inner ℝ x p.2) * u1 Ψ σ p.1 x) ^ 2
    have b : Dom (fun _ : Space × Space => 1) fun p => c (2 * Real.pi * inner ℝ p.1 p.2) :=
      ⟨Continuous.measurable (by fun_prop), 1, zero_le_one, fun _ => by simpa using h1 _⟩
    --> b : Dom (fun x => 1) fun p => c (2 * Real.pi * inner ℝ p.1 p.2)
    have := Dom.integral (w := fun p : (Fin (n + 2) → X) × Space => W p.1)
      ((u1_dom Ψ σ).mul_bdd (b.comp (f := fun p => (p.2, p.1.2)) (by fun_prop)) fun _ => le_rfl) dec_int fun _ => (dec_pos _).le
    --> this : Dom (fun p => W p.1) fun y => ∫ (x : Space), u1 Ψ σ (y, x).1.1 (y, x).2 * c (2 * Real.pi * inner ℝ ((y, x).2, (y, x).1.2).1 ((y, x).2, (y, x).1.2).2) ∂volume
    simpa only [sq, mul_comm (u1 _ _ _ _)] using this.mul_bdd this fun _ => W_le _
  have ac := fun σ => a σ _ Real.continuous_cos Real.abs_cos_le_one
  --> ac : ∀ (σ : Bool), Dom (fun p => W p.1) fun p => (∫ (x : Space), Real.cos (2 * Real.pi * inner ℝ x p.2) * u1 Ψ σ p.1 x) ^ 2
  have as := fun σ => a σ _ Real.continuous_sin Real.abs_sin_le_one
  --> as : ∀ (σ : Bool), Dom (fun p => W p.1) fun p => (∫ (x : Space), Real.sin (2 * Real.pi * inner ℝ x p.2) * u1 Ψ σ p.1 x) ^ 2
  have hd : Dom h h := ⟨hm, 1, zero_le_one, fun y => by simp [abs_of_nonneg (h0 y)]⟩
  have i : ∀ σ, Integrable (fun p : (Fin (n + 2) → X) × Space => h p.2 * spec (u1 Ψ σ p.1) p.2) ((mus _).prod volume) := fun σ =>
    ((((ac σ).add (as σ)).mul (hd.comp measurable_snd)).integrable (W_int.mul_prod hi)).congr (.of_forall fun _ => mul_comm _ _)
  --> i : ∀ (σ : Bool), Integrable (fun p => h p.2 * spec (u1 Ψ σ p.1) p.2) ((mus (n + 2)).prod volume)
  refine ⟨_, ⟨fun σ => (i σ).integral_prod_left, rfl⟩, ?_⟩
  --> ⊢ ∑ b, (↑(n + 2).factorial)⁻¹ * ∫ (y : Fin (n + 2) → X), … b y ∂mus (n + 2) ≤ 2 * ((∫ (ξ : Space), h ξ) * L ^ 3)
  refine (sum_le_sum (g := fun _ => (∫ ξ, h ξ) * L ^ 3) fun σ _ => ?_).trans (by simp)
  --> σ : Bool;  x✝ : σ ∈ univ
  --> ⊢ (↑(n + 2).factorial)⁻¹ * ∫ (y : Fin (n + 2) → X), … σ y ∂mus (n + 2) ≤ (∫ (ξ : Space), h ξ) * L ^ 3
  rw [integral_integral_swap (i σ), ← integral_const_mul, ← integral_mul_const]
  --> ⊢ ∫ (a : Space), (↑(n + 2).factorial)⁻¹ * ∫ (x : Fin (n + 2) → X), h a * spec (u1 Ψ σ x) a ∂mus (n + 2) ≤ ∫ (a : Space), h a * L ^ 3
  refine integral_mono ((i σ).integral_prod_right.const_mul _) (hi.mul_const _) fun ξ => ?_
  --> ξ : Space
  --> ⊢ (↑(n + 2).factorial)⁻¹ * ∫ (x : Fin (n + 2) → X), h ξ * spec (u1 Ψ σ x) ξ ∂mus (n + 2) ≤ h ξ * L ^ 3
  simp only [integral_const_mul, mul_left_comm _ (h ξ), spec]
  --> ⊢ h ξ * ((↑(n + 2).factorial)⁻¹ * ∫ (a : Fin (n + 2) → X), (∫ (x : Space), Real.cos (2 * Real.pi * inner ℝ x ξ) * u1 Ψ σ a x) ^ 2 + (∫ (x : Space), Real.sin (2 * Real.pi * inner ℝ x ξ) * u1 Ψ σ a x) ^ 2 ∂mus (n + 2)) ≤ h ξ * L ^ 3
  refine mul_le_mul_of_nonneg_left ?_ (h0 ξ)
  --> ⊢ (↑(n + 2).factorial)⁻¹ * … ≤ L ^ 3
  rw [integral_add (((ac σ).comp (f := fun y => (y, ξ)) (by fun_prop)).integrable W_int)
    (((as σ).comp (f := fun y => (y, ξ)) (by fun_prop)).integrable W_int), mul_add]
  --> ⊢ (↑(n + 2).factorial)⁻¹ * ∫ (a : Fin (n + 2) → X), (∫ (x : Space), Real.cos (2 * Real.pi * inner ℝ x (a, ξ).2) * u1 Ψ σ (a, ξ).1 x) ^ 2 ∂mus (n + 2) + (↑(n + 2).factorial)⁻¹ * ∫ (a : Fin (n + 2) → X), (∫ (x : Space), Real.sin (2 * Real.pi * inner ℝ x (a, ξ).2) * u1 Ψ σ (a, ξ).1 x) ^ 2 ∂mus (n + 2) ≤ L ^ 3
  refine (add_le_add (st.bessel σ (f := fun x => Real.cos (2 * Real.pi * inner ℝ x ξ)) ⟨Continuous.measurable (by fun_prop), 1, zero_le_one, fun _ => by simpa using Real.abs_cos_le_one _⟩)
    (st.bessel σ (f := fun x => Real.sin (2 * Real.pi * inner ℝ x ξ)) ⟨Continuous.measurable (by fun_prop), 1, zero_le_one, fun _ => by simpa using Real.abs_sin_le_one _⟩)).trans ?_
  --> ⊢ (∫ (x : Space) in cube 0 L, Real.cos (2 * Real.pi * inner ℝ x ξ) ^ 2) + ∫ (x : Space) in cube 0 L, Real.sin (2 * Real.pi * inner ℝ x ξ) ^ 2 ≤ L ^ 3
  rw [← integral_add ((Continuous.continuousOn (by fun_prop)).integrableOn_compact (cube_compact 0 L))
    ((Continuous.continuousOn (by fun_prop)).integrableOn_compact (cube_compact 0 L))]
  --> ⊢ ∫ (a : Space) in cube 0 L, Real.cos (2 * Real.pi * inner ℝ a ξ) ^ 2 + Real.sin (2 * Real.pi * inner ℝ a ξ) ^ 2 ∂volume ≤ L ^ 3
  simp [cube_vol hL]

theorem av_of_dom {m : ℕ} {B : Type} [Fintype B] {F G : B → (Fin m → X) → Space → ℝ}
    (hF : ∀ b, Dom (fun p : (Fin m → X) × Space => W p.1 * dec p.2) fun p => F b p.1 p.2)
    (hG : ∀ b, Dom (fun p : (Fin m → X) × Space => W p.1 * dec p.2) fun p => G b p.1 p.2) {H : Space → ℝ}
    (e : ∀ z, H z = ∑ b, (m.factorial : ℝ)⁻¹ * ∫ y, F b y z * G b y z ∂mus m) :
    Integrable H ∧ Av (fun b y => ∫ z, F b y z * G b y z) (∫ z, H z) := by
  have i := fun b => ((hF b).mul_bdd (hG b) fun p => mul_le_one₀ (W_le _) (dec_pos _).le (dec_le _)).integrable (W_int.mul_prod dec_int)
  --> i : ∀ (b : B), Integrable (fun x => F b x.1 x.2 * G b x.1 x.2) ((mus m).prod volume)
  have j := fun b => (i b).integral_prod_right.const_mul (m.factorial : ℝ)⁻¹
  --> j : ∀ (b : B), Integrable (fun x => (↑m.factorial)⁻¹ * ∫ (x_1 : Fin m → X), F b (x_1, x).1 (x_1, x).2 * G b (x_1, x).1 (x_1, x).2 ∂mus m) volume
  rw [funext e]
  --> ⊢ Integrable (fun x => ∑ b, (↑m.factorial)⁻¹ * ∫ (y : Fin m → X), F b y x * G b y x ∂mus m) volume ∧ Av … (∫ (z : Space), (fun x => ∑ b, (↑m.factorial)⁻¹ * ∫ (y : Fin m → X), F b y x * G b y x ∂mus m) z)
  refine ⟨integrable_finsetSum _ fun b _ => j b, fun b => (i b).integral_prod_left, ?_⟩
  --> ⊢ ∑ b, (↑m.factorial)⁻¹ * ∫ (y : Fin m → X), … b y ∂mus m = ∫ (z : Space), …
  rw [integral_finsetSum _ fun b _ => j b]
  --> ⊢ … = ∑ i, ∫ (a : Space), (↑m.factorial)⁻¹ * ∫ (x : Fin m → X), F i (x, a).1 (x, a).2 * G i (x, a).1 (x, a).2 ∂mus m ∂volume
  exact sum_congr rfl fun b _ => by rw [integral_const_mul, integral_integral_swap (i b)]

variable {ι : Type} {φ : ι → Space → ℝ} (hφ : ∀ i, Dom dec (φ i))

def orbs (z : Space) (i : ι) : Bool → Orb := sp ((hφ i).shift z)

theorem St.av_gam (st : St L Ψ) (i j : ι) : Integrable (fun z => gam Ψ (orbs hφ z) i j) ∧
    Av (fun σ y => ∫ z, amp1 (u1 Ψ σ y) (φ i) z * amp1 (u1 Ψ σ y) (φ j) z) (∫ z, gam Ψ (orbs hφ z) i j) := by
  have : ∀ i σ, Dom (fun p : (Fin (n + 2) → X) × Space => W p.1 * dec p.2) fun p => amp1 (u1 Ψ σ p.1) (φ i) p.2 := fun i σ => by
    --> σ : Bool  ⊢ Dom (fun p => W p.1 * dec p.2) fun p => amp1 (u1 Ψ σ p.1) (φ i) p.2
    refine Dom.integral (F := fun p : ((Fin (n + 2) → X) × Space) × Space => φ i (p.2 - p.1.2) * u1 Ψ σ p.1.1 p.2) ?_ dec_int fun _ => (dec_pos _).le
    --> ⊢ Dom (fun p => W p.1.1 * dec p.1.2 * dec p.2) fun p => φ i (p.2 - p.1.2) * u1 Ψ σ p.1.1 p.2
    convert ((cut_dom L (hφ i)).comp (f := fun p => (p.1.2, p.2)) (by fun_prop)).mul (u1_dom Ψ σ) using 2 with p p
    --> p : ((Fin (n + 2) → X) × Space) × Space
    --> ⊢ W p.1.1 * dec p.1.2 * dec p.2 = dec (p.1.2, p.2).1 * (W p.1.1 * dec p.2)
    · ring
    --> p : ((Fin (n + 2) → X) × Space) × Space
    --> ⊢ … = (cube 0 L).indicator 1 (p.1.2, p.2).2 * φ i ((p.1.2, p.2).2 - (p.1.2, p.2).1) * u1 Ψ σ p.1.1 p.2
    · by_cases hx : p.2 ∈ cube 0 L
      --> hx : p.2 ∈ cube 0 L
      · simp [hx]
      --> hx : p.2 ∉ cube 0 L
      · simp [st.u1_supp _ _ hx]
  exact av_of_dom (this i) (this j) fun z => by simp only [gam, m1, ip_def, orbs, ann_sp]; /-> z : Space  ⊢ ∑ σ, (↑(n + 2).factorial)⁻¹ * ∫ (y : Fin (n + 2) → X), (∫ (x : Space), φ i (x - z) * ↑Ψ (Fin.cons (x, σ) y)) * ∫ (x : Space), φ j (x - z) * ↑Ψ (Fin.cons (x, σ) y) ∂mus (n + 2) = ∑ b, (↑(n + 2).factorial)⁻¹ * ∫ (y : Fin (n + 2) → X), amp1 (u1 Ψ b y) (φ i) z * amp1 (u1 Ψ b y) (φ j) z ∂mus (n + 2) -/ rfl

theorem St.ann2 (st : St L Ψ) (z i j σ τ y) :
    (ann (orbs hφ z i σ) (ann (orbs hφ z j τ) Ψ)).1 y = amp2 (u2 Ψ (σ, τ) y) (φ i) (φ j) z := by
  rw [amp2, Measure.volume_eq_prod, integral_prod]
  --> ⊢ … = ∫ (x : Space) (y_1 : Space), φ i ((x, y_1).1 - z) * φ j ((x, y_1).2 - z) * u2 Ψ (σ, τ) y (x, y_1)
  · simp only [orbs, ann_sp, mul_assoc, integral_const_mul, u2]
  --> ⊢ Integrable (fun x => φ i (x.1 - z) * φ j (x.2 - z) * u2 Ψ (σ, τ) y x) (volume.prod volume)
  · exact (((((hφ i).shift z).comp measurable_fst).mul (((hφ j).shift z).comp measurable_snd)).mul_bdd
      (.of_compact continuous_const (fun _ => one_pos) (st.u2_cont _ y) (st.u2_compact _ y)) fun _ => le_rfl).integrable (dec_int.mul_prod dec_int)

theorem St.av_Gam (st : St L Ψ) (i j k l : ι) : Integrable (fun z => Gam Ψ (orbs hφ z) i j k l) ∧
    Av (fun σ y => ∫ z, amp2 (u2 Ψ σ y) (φ i) (φ j) z * amp2 (u2 Ψ σ y) (φ k) (φ l) z) (∫ z, Gam Ψ (orbs hφ z) i j k l) := by
  have : ∀ i j σ, Dom (fun p : (Fin (n + 1) → X) × Space => W p.1 * dec p.2) fun p => amp2 (u2 Ψ σ p.1) (φ i) (φ j) p.2 := fun i j σ => by
    --> σ : Bool × Bool  ⊢ Dom (fun p => W p.1 * dec p.2) fun p => amp2 (u2 Ψ σ p.1) (φ i) (φ j) p.2
    refine Dom.integral (F := fun p : ((Fin (n + 1) → X) × Space) × Space × Space => φ i (p.2.1 - p.1.2) * φ j (p.2.2 - p.1.2) * u2 Ψ σ p.1.1 p.2)
      ?_ (dec_int.mul_prod dec_int) fun _ => (mul_pos (dec_pos _) (dec_pos _)).le
    --> ⊢ Dom (fun p => W p.1.1 * dec p.1.2 * (dec p.2.1 * dec p.2.2)) fun p => φ i (p.2.1 - p.1.2) * φ j (p.2.2 - p.1.2) * u2 Ψ σ p.1.1 p.2
    convert (((cut_dom L (hφ i)).comp (f := fun p => (p.1.2, p.2.1)) (by fun_prop)).mul_bdd
      ((hφ j).comp (f := fun p => p.2.2 - p.1.2) (by fun_prop)) fun _ => dec_le _).mul
      (Ψ.2.1.comp (f := fun p : ((Fin (n + 1) → X) × Space) × Space × Space => Fin.cons (p.2.2, σ.2) (Fin.cons (p.2.1, σ.1) p.1.1)) (by fun_prop)) using 2 with p p
    --> p : ((Fin (n + 1) → X) × Space) × Space × Space
    --> ⊢ … = dec (p.1.2, p.2.1).1 * W (Fin.cons (p.2.2, σ.2) (Fin.cons (p.2.1, σ.1) p.1.1))
    · simp only [W_cons, wt]; /-> ⊢ W p.1.1 * dec p.1.2 * (dec p.2.1 * dec p.2.2) = dec p.1.2 * (W p.1.1 * dec p.2.1 * dec p.2.2) -/ ring
    --> p : ((Fin (n + 1) → X) × Space) × Space × Space
    --> ⊢ … = (cube 0 L).indicator 1 (p.1.2, p.2.1).2 * φ i ((p.1.2, p.2.1).2 - (p.1.2, p.2.1).1) * φ j (p.2.2 - p.1.2) * ↑Ψ (Fin.cons (p.2.2, σ.2) (Fin.cons (p.2.1, σ.1) p.1.1))
    · change _ = _ * u2 Ψ σ p.1.1 p.2
      --> ⊢ … = … * u2 Ψ σ p.1.1 p.2
      by_cases hx : u2 Ψ σ p.1.1 p.2 = 0
      --> hx : u2 Ψ σ p.1.1 p.2 = 0
      · simp [hx]
      --> hx : ¬u2 Ψ σ p.1.1 p.2 = 0
      · simp [(st.u2_supp _ _ hx).1]
  exact av_of_dom (this i j) (this k l) fun z => by simp only [Gam, m2, ip_def, st.ann2, Fintype.sum_prod_type]

theorem ip_abs {m : ℕ} (F G : V m) : |ip F G| ≤ ip F F + ip G G := by
  have a := ip_add_nonneg G F
  --> a : 0 ≤ (ip G) G + 2 * (ip F) G + (ip F) F
  have b := ip_add_nonneg G (-F)
  --> b : 0 ≤ (ip G) G + 2 * (ip (-F)) G + (ip (-F)) (-F)
  simp only [map_neg, LinearMap.neg_apply, neg_neg] at b
  --> b : 0 ≤ (ip G) G + 2 * -(ip F) G + (ip F) F
  exact abs_le.2 ⟨by linarith, by linarith⟩

theorem St.m1_le (st : St L Ψ) (z i σ) :
    ip (ann (orbs hφ z i σ) Ψ) (ann (orbs hφ z i σ) Ψ) ≤ ∫ x in cube 0 L, φ i (x - z) ^ 2 := by
  refine le_of_eq_of_le ?_ (st.bessel σ (((hφ i).shift z).mono dec_le))
  --> ⊢ … = (↑(n + 2).factorial)⁻¹ * ∫ (y : Fin (n + 2) → X), (∫ (x : Space), φ i (x - z) * u1 Ψ σ y x) ^ 2 ∂mus (n + 2)
  simp only [ip_def, orbs, ann_sp, sq, u1]

/-- `O` is small wherever the orbitals barely reach the cube. -/
def Loc (O : ∀ n, V (n + 3) → Space → ℝ) : Prop := ∃ w : Space → ℝ, Integrable w ∧
  ∀ n L Ψ, St L Ψ → ∀ z, |O n Ψ z| ≤ ∫ x in cube 0 L, w (x - z)

theorem Loc.add {O P : ∀ n, V (n + 3) → Space → ℝ} (h : Loc O) (k : Loc P) : Loc fun n Ψ z => O n Ψ z + P n Ψ z := by
  obtain ⟨w, hw, h⟩ := h
  --> w : Space → ℝ;  hw : Integrable w volume
  --> h : ∀ (n : ℕ) (L : ℝ) (Ψ : ↥(V (n + 3))), St L Ψ → ∀ (z : Space), |O n Ψ z| ≤ ∫ (x : Space) in cube 0 L, w (x - z)
  obtain ⟨v, hv, k⟩ := k
  --> v : Space → ℝ;  hv : Integrable v volume
  --> k : ∀ (n : ℕ) (L : ℝ) (Ψ : ↥(V (n + 3))), St L Ψ → ∀ (z : Space), |P n Ψ z| ≤ ∫ (x : Space) in cube 0 L, v (x - z)
  refine ⟨fun x => w x + v x, hw.add hv, fun n L Ψ st z => ?_⟩
  --> n : ℕ;  L : ℝ;  Ψ : ↥(V (n + 3));  st : St L Ψ;  z : Space
  --> ⊢ |(fun n Ψ z => O n Ψ z + P n Ψ z) n Ψ z| ≤ ∫ (x : Space) in cube 0 L, (fun x => w x + v x) (x - z)
  rw [integral_add (hw.comp_sub_right z).integrableOn (hv.comp_sub_right z).integrableOn]
  --> ⊢ … ≤ ∫ (a : Space) in cube 0 L, w (a - z) ∂volume + ∫ (a : Space) in cube 0 L, v (a - z) ∂volume
  exact (abs_add_le _ _).trans (add_le_add (h n L Ψ st z) (k n L Ψ st z))

theorem Loc.mul {O : ∀ n, V (n + 3) → Space → ℝ} (c : ℝ) (h : Loc O) : Loc fun n Ψ z => c * O n Ψ z := by
  obtain ⟨w, hw, h⟩ := h
  --> w : Space → ℝ;  hw : Integrable w volume
  --> h : ∀ (n : ℕ) (L : ℝ) (Ψ : ↥(V (n + 3))), St L Ψ → ∀ (z : Space), |O n Ψ z| ≤ ∫ (x : Space) in cube 0 L, w (x - z)
  refine ⟨fun x => |c| * w x, hw.const_mul _, fun n L Ψ st z => ?_⟩
  --> n : ℕ;  L : ℝ;  Ψ : ↥(V (n + 3));  st : St L Ψ;  z : Space
  --> ⊢ |(fun n Ψ z => c * O n Ψ z) n Ψ z| ≤ ∫ (x : Space) in cube 0 L, (fun x => |c| * w x) (x - z)
  rw [integral_const_mul, abs_mul]; gcongr; /-> ⊢ |O n Ψ z| ≤ ∫ (a : Space) in cube 0 L, w (a - z) -/ exact h n L Ψ st z

theorem Loc.mono {O P : ∀ n, V (n + 3) → Space → ℝ} (h : Loc O) (k : ∀ n Ψ z, |P n Ψ z| ≤ O n Ψ z) : Loc P := by
  obtain ⟨w, hw, h⟩ := h
  --> w : Space → ℝ;  hw : Integrable w volume
  --> h : ∀ (n : ℕ) (L : ℝ) (Ψ : ↥(V (n + 3))), St L Ψ → ∀ (z : Space), |O n Ψ z| ≤ ∫ (x : Space) in cube 0 L, w (x - z)
  exact ⟨w, hw, fun n L Ψ st z => (k n Ψ z).trans ((le_abs_self _).trans (h n L Ψ st z))⟩

theorem Loc.lin {α κ : Type} {ev : κ → α → ℝ} {L : α → ℝ} (hL : Lin ev L) (F : ∀ n, V (n + 3) → Space → α)
    (h : ∀ k, Loc fun n Ψ z => ev k (F n Ψ z)) : Loc fun n Ψ z => L (F n Ψ z) := by
  induction hL with
  --> k : κ  ⊢ Loc fun n Ψ z => ev k (F n Ψ z)
  | ev k => exact h k
  --> ⊢ Loc fun n Ψ z => (fun x => 0) (F n Ψ z)
  | zero => exact ⟨0, by simp, by simp⟩
  --> a✝¹ : Lin ev f✝;  a✝ : Lin ev g✝;  a : Loc fun n Ψ z => f✝ (F n Ψ z)
  --> b : Loc fun n Ψ z => g✝ (F n Ψ z)  ⊢ Loc fun n Ψ z => (fun x => f✝ x + g✝ x) (F n Ψ z)
  | add _ _ a b => exact a.add b
  --> c : ℝ;  a✝ : Lin ev f✝;  a : Loc fun n Ψ z => f✝ (F n Ψ z)
  --> ⊢ Loc fun n Ψ z => (fun x => c * f✝ x) (F n Ψ z)
  | mul c _ a => exact a.mul c

theorem loc_diag (i σ) : Loc fun _ Ψ z => m1 Ψ (orbs hφ z i σ) (orbs hφ z i σ) :=
  ⟨fun x => φ i x ^ 2, by simpa only [sq] using ((hφ i).mul_bdd (hφ i) dec_le).integrable dec_int,
    fun n L Ψ st z => (abs_of_nonneg (ip_nonneg _)).trans_le (st.m1_le hφ z i σ)⟩

theorem loc_gam (i j) : Loc fun _ Ψ z => gam Ψ (orbs hφ z) i j := by
  have : ∀ σ, Loc fun _ Ψ z => m1 Ψ (orbs hφ z i σ) (orbs hφ z j σ) := fun σ =>
    ((loc_diag hφ i σ).add (loc_diag hφ j σ)).mono fun _ _ _ => ip_abs _ _
  --> this : ∀ (σ : Bool), Loc fun x Ψ z => m1 Ψ (orbs hφ z i σ) (orbs hφ z j σ)
  simpa only [gam, Fintype.sum_bool] using (this true).add (this false)

theorem ov_orbs (z i j σ τ) : ov (orbs hφ z i σ) (orbs hφ z j τ) = if σ = τ then ∫ x, φ i x * φ j x else 0 := by
  rw [orbs, orbs, ov_sp, integral_sub_right_eq_self fun x => φ i x * φ j x]

theorem loc_Gam (i j k l) : Loc fun _ Ψ z => Gam Ψ (orbs hφ z) i j k l := by
  have : ∀ σ τ, Loc fun _ Ψ z => m2 Ψ (orbs hφ z i σ) (orbs hφ z j τ) (orbs hφ z k σ) (orbs hφ z l τ) := fun σ τ =>
    (((loc_diag hφ j τ).mul (∫ x, φ i x * φ i x)).add ((loc_diag hφ l τ).mul (∫ x, φ k x * φ k x))).mono fun _ _ _ =>
      (ip_abs _ _).trans ((add_le_add (ann_le _ _) (ann_le _ _)).trans (by simp [ov_orbs, m1]))
  --> this : ∀ (σ τ : Bool), Loc fun x Ψ z => m2 Ψ (orbs hφ z i σ) (orbs hφ z j τ) (orbs hφ z k σ) (orbs hφ z l τ)
  simpa only [Gam, Fintype.sum_bool] using ((this true true).add (this true false)).add ((this false true).add (this false false))

theorem Loc.tail {O : ∀ n, V (n + 3) → Space → ℝ} (h : Loc O) (c : ℝ) (hc : 0 ≤ c) {δ : ℝ} (hδ : 0 < δ) : ∃ R : ℝ, ∀ n L Ψ, St L Ψ → 0 ≤ L →
    Integrable (O n Ψ) → (∀ z, 0 ≤ c + O n Ψ z) → 0 ≤ c * (L + R) ^ 3 + δ * L ^ 3 + ∫ z, O n Ψ z := by
  obtain ⟨w, hw, h⟩ := h
  --> w : Space → ℝ;  hw : Integrable w volume
  --> h : ∀ (n : ℕ) (L : ℝ) (Ψ : ↥(V (n + 3))), St L Ψ → ∀ (z : Space), |O n Ψ z| ≤ ∫ (x : Space) in cube 0 L, w (x - z)
  have := tendsto_setIntegral_of_antitone (f := fun x => |w x|) (μ := volume) (s := fun R : ℕ => (Metric.closedBall (0 : Space) R)ᶜ)
    (fun _ => measurableSet_closedBall.compl) (fun a b h => Set.compl_subset_compl.2 (Metric.closedBall_subset_closedBall (by simpa)))
    ⟨0, hw.abs.integrableOn⟩
  --> this : Tendsto (fun i => ∫ (x : Space) in (Metric.closedBall 0 ↑i)ᶜ, |w x|) atTop (nhds (∫ (x : Space) in ⋂ n, (Metric.closedBall 0 ↑n)ᶜ, |w x|))
  simp only [← Set.compl_iUnion, Metric.iUnion_closedBall_nat, Set.compl_univ, setIntegral_empty] at this
  --> this : Tendsto (fun i => ∫ (x : Space) in (Metric.closedBall 0 ↑i)ᶜ, |w x|) atTop (nhds 0)
  obtain ⟨R, hR⟩ := (this.eventually (gt_mem_nhds hδ)).exists
  --> R : ℕ;  hR : ∫ (x : Space) in (Metric.closedBall 0 ↑R)ᶜ, |w x| < δ
  rw [← integral_indicator measurableSet_closedBall.compl] at hR
  --> hR : ∫ (x : Space), (Metric.closedBall 0 ↑R)ᶜ.indicator (fun x => |w x|) x < δ
  set v := (Metric.closedBall (0 : Space) R)ᶜ.indicator fun x => |w x|
  have v0 : ∀ x, 0 ≤ v x := Set.indicator_nonneg fun _ _ => abs_nonneg _
  have hv : Integrable v := hw.abs.indicator measurableSet_closedBall.compl
  refine ⟨2 * R, fun n L Ψ st hL hi hO => ?_⟩
  --> n : ℕ;  L : ℝ;  Ψ : ↥(V (n + 3));  st : St L Ψ;  hL : 0 ≤ L;  hi : Integrable (O n Ψ) volume
  --> hO : ∀ (z : Space), 0 ≤ c + O n Ψ z  ⊢ 0 ≤ c * (L + 2 * ↑R) ^ 3 + δ * L ^ 3 + ∫ (z : Space), O n Ψ z
  have one : ∀ a b c : ℝ, Integrable ((cube a b).indicator fun _ => c) := fun a b c =>
    (continuousOn_const.integrableOn_compact (cube_compact a b)).integrable_indicator (cube_compact a b).measurableSet
  --> one : ∀ (a b c : ℝ), Integrable ((cube a b).indicator fun x => c) volume
  have i2 := (one 0 L 1).integrable_convolution (ContinuousLinearMap.mul ℝ ℝ) hv.comp_neg
  --> i2 : Integrable (MeasureTheory.convolution ((cube 0 L).indicator fun x => 1) (fun t => v (-t)) (ContinuousLinearMap.mul ℝ ℝ) volume) volume
  have e2 := integral_convolution (ContinuousLinearMap.mul ℝ ℝ) (one 0 L 1) hv.comp_neg
  --> e2 : ∫ (x : Space), MeasureTheory.convolution ((cube 0 L).indicator fun x => 1) (fun t => v (-t)) (ContinuousLinearMap.mul ℝ ℝ) volume x ∂volume = ((ContinuousLinearMap.mul ℝ ℝ) (∫ (x : Space), (cube 0 L).indicator (fun x => 1) x ∂volume)) (∫ (x : Space), v (-x) ∂volume)
  have e : convolution ((cube 0 L).indicator fun _ => (1 : ℝ)) (fun t => v (-t)) (ContinuousLinearMap.mul ℝ ℝ) volume =
      fun z => ∫ x in cube 0 L, v (x - z) := by
    funext z; rw [← integral_indicator (cube_compact 0 L).measurableSet, convolution_def]
    --> z : Space
    --> ⊢ ∫ (t : Space), ((ContinuousLinearMap.mul ℝ ℝ) ((cube 0 L).indicator (fun x => 1) t)) (v (-(z - t))) = ∫ (x : Space), (cube 0 L).indicator (fun x => v (x - z)) x ∂volume
    congr 1; funext x; /-> x : Space  ⊢ ((ContinuousLinearMap.mul ℝ ℝ) ((cube 0 L).indicator (fun x => 1) x)) (v (-(z - x))) = … -/ by_cases hx : x ∈ cube 0 L <;> simp [hx]
  --> e : MeasureTheory.convolution ((cube 0 L).indicator fun x => 1) (fun t => v (-t)) (ContinuousLinearMap.mul ℝ ℝ) volume = fun z => ∫ (x : Space) in cube 0 L, v (x - z)
  rw [e] at i2 e2
  --> i2 : Integrable (fun z => ∫ (x : Space) in cube 0 L, v (x - z)) volume
  --> e2 : ∫ (x : Space), (fun z => ∫ (x : Space) in cube 0 L, v (x - z)) x ∂volume = …
  have key : 0 ≤ ∫ z, (cube (-R) (L + R)).indicator (fun _ => c) z + (∫ x in cube 0 L, v (x - z)) + O n Ψ z := integral_nonneg fun z => by
    --> z : Space
    --> ⊢ 0 z ≤ ((cube (-↑R) (L + ↑R)).indicator (fun x => c) z + ∫ (x : Space) in cube 0 L, v (x - z)) + O n Ψ z
    by_cases hz : z ∈ cube (-R) (L + R)
    --> hz : z ∈ cube (-↑R) (L + ↑R)
    · have : 0 ≤ ∫ x in cube 0 L, v (x - z) := integral_nonneg fun _ => v0 _
      simp only [Pi.zero_apply, Set.indicator_of_mem hz]; /-> ⊢ 0 ≤ (c + ∫ (x : Space) in cube 0 L, v (x - z)) + O n Ψ z -/ linarith [hO z]
    --> hz : z ∉ cube (-↑R) (L + ↑R)
    · have : ∫ x in cube 0 L, w (x - z) ≤ ∫ x in cube 0 L, v (x - z) :=
        setIntegral_mono_on (hw.comp_sub_right z).integrableOn (hv.comp_sub_right z).integrableOn (cube_compact 0 L).measurableSet fun x hx => by
          --> x : Space;  hx : x ∈ cube 0 L  ⊢ w (x - z) ≤ v (x - z)
          refine (le_abs_self _).trans (Set.indicator_of_mem (f := fun x => |w x|) (s := (Metric.closedBall (0 : Space) R)ᶜ) fun k => hz fun j => ?_).ge
          --> k : x - z ∈ Metric.closedBall 0 ↑R;  j : Fin 3  ⊢ z.ofLp j ∈ Set.Icc (-↑R) (L + ↑R)
          have := abs_le.1 ((PiLp.norm_apply_le (x - z) j).trans (mem_closedBall_zero_iff.1 k))
          --> this : -↑R ≤ (x - z).ofLp j ∧ (x - z).ofLp j ≤ ↑R
          simp only [PiLp.sub_apply] at this
          --> this : -↑R ≤ x.ofLp j - z.ofLp j ∧ x.ofLp j - z.ofLp j ≤ ↑R
          exact ⟨by linarith [(hx j).1], by linarith [(hx j).2]⟩
      simp only [Pi.zero_apply, Set.indicator_of_notMem hz]; /-> ⊢ 0 ≤ (0 + ∫ (x : Space) in cube 0 L, v (x - z)) + O n Ψ z -/ linarith [(abs_le.1 (h n L Ψ st z)).1]
  --> key : 0 ≤ ∫ (z : Space), ((cube (-↑R) (L + ↑R)).indicator (fun x => c) z + ∫ (x : Space) in cube 0 L, v (x - z)) + O n Ψ z
  rw [integral_add (by exact (one _ _ c).add i2) hi, integral_add (one _ _ c) i2, e2] at key
  --> key : 0 ≤ ∫ (a : Space), (cube (-↑R) (L + ↑R)).indicator (fun x => c) a ∂volume + ((ContinuousLinearMap.mul ℝ ℝ) (∫ (x : Space), (cube 0 L).indicator (fun x => 1) x ∂volume)) (∫ (x : Space), v (-x) ∂volume) + ∫ (a : Space), O n Ψ a ∂volume
  simp only [integral_indicator_const _ (cube_compact _ _).measurableSet, integral_neg_eq_self v, ContinuousLinearMap.mul_apply', smul_eq_mul] at key
  --> key : 0 ≤ volume.real (cube (-↑R) (L + ↑R)) * c + volume.real (cube 0 L) * 1 * ∫ (x : Space), v x ∂volume + ∫ (a : Space), O n Ψ a ∂volume
  rw [cube_vol hL, cube_vol (by linarith [R.cast_nonneg (α := ℝ)])] at key
  --> key : 0 ≤ (L + ↑R - -↑R) ^ 3 * c + (L - 0) ^ 3 * 1 * ∫ (x : Space), v x ∂volume + ∫ (a : Space), O n Ψ a ∂volume
  nlinarith [mul_le_mul_of_nonneg_left hR.le (pow_nonneg hL 3)]

theorem int_lin {α κ : Type} {ev : κ → α → ℝ} {L : α → ℝ} (hL : Lin ev L) (F : Space → α) (A : α)
    (h : ∀ k, Integrable (fun z => ev k (F z)) ∧ ∫ z, ev k (F z) = ev k A) : Integrable (fun z => L (F z)) ∧ ∫ z, L (F z) = L A := by
  induction hL with
  --> k : κ  ⊢ Integrable (fun z => ev k (F z)) volume ∧ ∫ (z : Space), ev k (F z) = ev k A
  | ev k => exact h k
  --> ⊢ Integrable (fun z => (fun x => 0) (F z)) volume ∧ ∫ (z : Space), (fun x => 0) (F z) = (fun x => 0) A
  | zero => simp
  --> a✝¹ : Lin ev f✝;  a✝ : Lin ev g✝
  --> a : Integrable (fun z => f✝ (F z)) volume ∧ ∫ (z : Space), f✝ (F z) = f✝ A
  --> b : Integrable (fun z => g✝ (F z)) volume ∧ ∫ (z : Space), g✝ (F z) = g✝ A
  --> ⊢ Integrable (fun z => (fun x => f✝ x + g✝ x) (F z)) volume ∧ ∫ (z : Space), (fun x => f✝ x + g✝ x) (F z) = (fun x => f✝ x + g✝ x) A
  | add _ _ a b => exact ⟨a.1.add b.1, by simp only [integral_add a.1 b.1, a.2, b.2]⟩
  --> c : ℝ;  a✝ : Lin ev f✝;  a : Integrable (fun z => f✝ (F z)) volume ∧ ∫ (z : Space), f✝ (F z) = f✝ A
  --> ⊢ Integrable (fun z => (fun x => c * f✝ x) (F z)) volume ∧ ∫ (z : Space), (fun x => c * f✝ x) (F z) = (fun x => c * f✝ x) A
  | mul c _ a => exact ⟨a.1.const_mul c, by simp only [integral_const_mul, a.2]⟩

variable {s : Finset ι} {L1 : (ι → ι → ℝ) → ℝ} {L2 : (ι → ι → ι → ι → ℝ) → ℝ} {c0 μ : ℝ} {h : Space → ℝ}

theorem energy_ge (C : Cert s φ L1 L2 c0 μ h) (hd : 0 < decay) {δ : ℝ} (hδ : 0 < δ) : ∃ R : ℝ, ∀ N ≥ 3, ∀ up ψ, ∀ L ≥ 0, IsState N up ψ →
    (∀ x, ψ x ≠ 0 → ∀ i, x i ∈ cube 0 L) → μ * N - c0 * (L + R) ^ 3 - (δ + 2 * ∫ ξ, h ξ) * L ^ 3 ≤ energy potential ψ := by
  obtain ⟨R, hR⟩ := ((Loc.lin C.lin1 (fun _ Ψ z => gam Ψ (orbs C.dom z)) fun k => loc_gam C.dom _ _).add
    (Loc.lin C.lin2 (fun _ Ψ z => Gam Ψ (orbs C.dom z)) fun k => loc_Gam C.dom _ _ _ _)).tail c0 C.c0_nonneg hδ
  --> R : ℝ
  --> hR : ∀ (n : ℕ) (L : ℝ) (Ψ : ↥(V (n + 3))), St L Ψ → 0 ≤ L → Integrable (fun z => L1 (gam Ψ (orbs ⋯ z)) + L2 (Gam Ψ (orbs ⋯ z))) volume → (∀ (z : Space), 0 ≤ c0 + (L1 (gam Ψ (orbs ⋯ z)) + L2 (Gam Ψ (orbs ⋯ z)))) → 0 ≤ c0 * (L + R) ^ 3 + δ * L ^ 3 + ∫ (z : Space), L1 (gam Ψ (orbs ⋯ z)) + L2 (Gam Ψ (orbs ⋯ z))
  refine ⟨R, fun N hN up ψ L hL hψ hb => ?_⟩
  --> N : ℕ;  hN : N ≥ 3;  up : ℕ;  ψ : (Fin N → Space) → ℝ;  L : ℝ;  hL : L ≥ 0;  hψ : IsState N up ψ
  --> hb : ∀ (x : Fin N → Space), ψ x ≠ 0 → ∀ (i : Fin N), x i ∈ cube 0 L
  obtain ⟨n, rfl⟩ := Nat.exists_eq_add_of_le' hN
  --> n : ℕ;  hN : n + 3 ≥ 3;  ψ : (Fin (n + 3) → Space) → ℝ;  hψ : IsState (n + 3) up ψ
  --> hb : ∀ (x : Fin (n + 3) → Space), ψ x ≠ 0 → ∀ (i : Fin (n + 3)), x i ∈ cube 0 L
  --> ⊢ μ * ↑(n + 3) - c0 * (L + R) ^ 3 - (δ + 2 * ∫ (ξ : Space), h ξ) * L ^ 3 ≤ energy potential ψ
  obtain ⟨Ψ, st, e⟩ := exists_St (n := n + 1) hd hψ hb
  --> Ψ : ↥(V (n + 1 + 2));  st : St L Ψ
  --> e : energy potential ψ = 20.72 * ((↑(n + 1 + 1).factorial)⁻¹ * ∫ (w : Fin (n + 1 + 2) → X), ∑ k, Dk 0 k (↑Ψ) w ^ 2 ∂mus (n + 1 + 2)) + ((↑(n + 1).factorial)⁻¹ * ∫ (w : Fin (n + 1 + 2) → X), pair ‖(w 0).1 - (w 1).1‖ * ↑Ψ w ^ 2 ∂mus (n + 1 + 2)) / 2
  have a1 := int_lin C.lin1 (fun z => gam Ψ (orbs C.dom z)) (fun i j => ∫ z, gam Ψ (orbs C.dom z) i j) fun k => ⟨(st.av_gam C.dom _ _).1, rfl⟩
  --> a1 : Integrable (fun z => L1 (gam Ψ (orbs ⋯ z))) volume ∧ ∫ (z : Space), L1 (gam Ψ (orbs ⋯ z)) = L1 fun i j => ∫ (z : Space), gam Ψ (orbs ⋯ z) i j
  have a2 := int_lin C.lin2 (fun z => Gam Ψ (orbs C.dom z)) (fun i j k l => ∫ z, Gam Ψ (orbs C.dom z) i j k l) fun k => ⟨(st.av_Gam C.dom _ _ _ _).1, rfl⟩
  --> a2 : Integrable (fun z => L2 (Gam Ψ (orbs ⋯ z))) volume ∧ ∫ (z : Space), L2 (Gam Ψ (orbs ⋯ z)) = L2 fun i j k l => ∫ (z : Space), Gam Ψ (orbs ⋯ z) i j k l
  have k0 := hR n L Ψ st hL (a1.1.add a2.1) fun z => by
    --> z : Space  ⊢ 0 ≤ c0 + (L1 (gam Ψ (orbs ⋯ z)) + L2 (Gam Ψ (orbs ⋯ z)))
    rw [← add_assoc]; /-> ⊢ 0 ≤ c0 + L1 (gam Ψ (orbs ⋯ z)) + L2 (Gam Ψ (orbs ⋯ z)) -/ exact C.sos _ _ (isPos Ψ _ s _ (ov_orbs C.dom z) st.norm)
  --> k0 : 0 ≤ c0 * (L + R) ^ 3 + δ * L ^ 3 + ∫ (z : Space), L1 (gam Ψ (orbs ⋯ z)) + L2 (Gam Ψ (orbs ⋯ z))
  rw [integral_add a1.1 a2.1, a1.2, a2.2] at k0
  --> k0 : 0 ≤ c0 * (L + R) ^ 3 + δ * L ^ 3 + ((L1 fun i j => ∫ (z : Space), gam Ψ (orbs ⋯ z) i j) + L2 fun i j k l => ∫ (z : Space), Gam Ψ (orbs ⋯ z) i j k l)
  obtain ⟨r, b0, hr⟩ := st.av_spec hL C.h_nonneg C.h_meas C.h_int
  --> r : ℝ;  b0 : Av (fun σ y => ∫ (ξ : Space), h ξ * spec (u1 Ψ σ y) ξ) r
  --> hr : r ≤ 2 * ((∫ (ξ : Space), h ξ) * L ^ 3)
  have b1 := Av.lin C.lin1 (fun σ y i j => ∫ z, amp1 (u1 Ψ σ y) (φ i) z * amp1 (u1 Ψ σ y) (φ j) z)
    (fun i j => ∫ z, gam Ψ (orbs C.dom z) i j) fun k => (st.av_gam C.dom _ _).2
  --> b1 : Av (fun b y => L1 fun i j => ∫ (z : Space), amp1 (u1 Ψ b y) (φ i) z * amp1 (u1 Ψ b y) (φ j) z) (L1 fun i j => ∫ (z : Space), gam Ψ (orbs ⋯ z) i j)
  have b2 := av_cons (V_int Ψ Ψ)
  --> b2 : Av (fun σ y => ∫ (x : Space), ↑Ψ (Fin.cons (x, σ) y) * ↑Ψ (Fin.cons (x, σ) y)) ((↑(n + 2).factorial)⁻¹ * ∫ (w : Fin (n + 2 + 1) → X), ↑Ψ w * ↑Ψ w ∂mus (n + 2 + 1))
  have b3 := av_cons (integrable_finsetSum univ fun k _ => st.Dk_int 0 k)
  --> b3 : Av (fun σ y => ∫ (x : Space), ∑ i, Dk 0 i (↑Ψ) (Fin.cons (x, σ) y) ^ 2) ((↑(n + 2).factorial)⁻¹ * ∫ (w : Fin (n + 2 + 1) → X), ∑ i, Dk 0 i (↑Ψ) w ^ 2 ∂mus (n + 2 + 1))
  have k1 := (b1.add (b2.mul μ)).le ((b3.mul 20.72).add b0) fun σ y => by
    --> σ : Bool;  y : Fin (n + 2) → X
    --> ⊢ (L1 fun i j => ∫ (z : Space), amp1 (u1 Ψ σ y) (φ i) z * amp1 (u1 Ψ σ y) (φ j) z) + μ * ∫ (x : Space), ↑Ψ (Fin.cons (x, σ) y) * ↑Ψ (Fin.cons (x, σ) y) ≤ (20.72 * ∫ (x : Space), ∑ i, Dk 0 i (↑Ψ) (Fin.cons (x, σ) y) ^ 2) + ∫ (ξ : Space), h ξ * spec (u1 Ψ σ y) ξ
    have := C.one _ (st.u1_smooth σ y) (.intro (cube_compact 0 L) fun _ hx => st.u1_supp σ y hx)
    --> this : (L1 fun i j => ∫ (z : Space), amp1 (u1 Ψ σ y) (φ i) z * amp1 (u1 Ψ σ y) (φ j) z) + μ * ∫ (x : Space), u1 Ψ σ y x ^ 2 ≤ (20.72 * ∫ (x : Space), ∑ k, (fderiv ℝ (u1 Ψ σ y) x) (EuclideanSpace.single k 1) ^ 2) + ∫ (ξ : Space), h ξ * spec (u1 Ψ σ y) ξ
    have e : ∀ x k, Dk 0 k Ψ.1 (Fin.cons (x, σ) y) = fderiv ℝ (u1 Ψ σ y) x (EuclideanSpace.single k 1) := fun x k => by
      --> x : Space;  k : Fin 3
      --> ⊢ Dk 0 k (↑Ψ) (Fin.cons (x, σ) y) = (fderiv ℝ (u1 Ψ σ y) x) (EuclideanSpace.single k 1)
      rw [← ((st.u1_smooth σ y).differentiable (by simp) x).lineDeriv_eq_fderiv]
      --> ⊢ Dk 0 k (↑Ψ) (Fin.cons (x, σ) y) = lineDeriv ℝ (u1 Ψ σ y) x (EuclideanSpace.single k 1)
      simp only [Dk, Fin.update_cons_zero, Fin.cons_zero]; /-> ⊢ deriv (fun t => ↑Ψ (Fin.cons (x + t • EuclideanSpace.single k 1, σ) y)) 0 = … -/ rfl
    simp only [e, ← sq]; /-> ⊢ … + μ * ∫ (x : Space), ↑Ψ (Fin.cons (x, σ) y) ^ 2 ≤ (20.72 * ∫ (x : Space), ∑ x_1, (fderiv ℝ (u1 Ψ σ y) x) (EuclideanSpace.single x_1 1) ^ 2) + … -/ exact this
  --> k1 : (L1 fun i j => ∫ (z : Space), gam Ψ (orbs ⋯ z) i j) + μ * ((↑(n + 2).factorial)⁻¹ * ∫ (w : Fin (n + 2 + 1) → X), ↑Ψ w * ↑Ψ w ∂mus (n + 2 + 1)) ≤ 20.72 * ((↑(n + 2).factorial)⁻¹ * ∫ (w : Fin (n + 2 + 1) → X), ∑ i, Dk 0 i (↑Ψ) w ^ 2 ∂mus (n + 2 + 1)) + r
  have nn : ((n + 2).factorial : ℝ)⁻¹ * ∫ w, Ψ.1 w * Ψ.1 w ∂mus _ = (n + 3 : ℕ) := by
    have := st.norm
    --> this : (ip Ψ) Ψ = 1
    rw [ip_def, inv_mul_eq_one₀ (by positivity)] at this
    --> this : ↑(n + 1 + 2).factorial = ∫ (y : Fin (n + 1 + 2) → X), ↑Ψ y * ↑Ψ y ∂mus (n + 1 + 2)
    rw [← this, Nat.factorial_succ (n + 2)]; push_cast; field_simp; /-> ⊢ ↑n + 2 + 1 = ↑n + 3 -/ ring
  --> nn : (↑(n + 2).factorial)⁻¹ * ∫ (w : Fin (n + 1 + 2) → X), ↑Ψ w * ↑Ψ w ∂mus (n + 1 + 2) = ↑(n + 3)
  have c1 := Av.lin C.lin2 (fun σ y i j k l => (∫ z, amp2 (u2 Ψ σ y) (φ i) (φ j) z * amp2 (u2 Ψ σ y) (φ k) (φ l) z) +
      ∫ z, amp2 (u2 Ψ σ y) (φ j) (φ i) z * amp2 (u2 Ψ σ y) (φ l) (φ k) z)
    (fun i j k l => 2 * ∫ z, Gam Ψ (orbs C.dom z) i j k l) fun ⟨i, j, k, l⟩ => by
      --> x✝ : ι × ι × ι × ι;  i j k l : ι
      --> ⊢ Av (fun b y => (∫ (z : Space), amp2 (u2 Ψ b y) (φ (i, j, k, l).1) (φ (i, j, k, l).2.1) z * amp2 (u2 Ψ b y) (φ (i, j, k, l).2.2.1) (φ (i, j, k, l).2.2.2) z) + ∫ (z : Space), amp2 (u2 Ψ b y) (φ (i, j, k, l).2.1) (φ (i, j, k, l).1) z * amp2 (u2 Ψ b y) (φ (i, j, k, l).2.2.2) (φ (i, j, k, l).2.2.1) z) (2 * ∫ (z : Space), Gam Ψ (orbs ⋯ z) (i, j, k, l).1 (i, j, k, l).2.1 (i, j, k, l).2.2.1 (i, j, k, l).2.2.2)
      have := (st.av_Gam C.dom i j k l).2.add (st.av_Gam C.dom j i l k).2
      --> this : Av (fun b y => (∫ (z : Space), amp2 (u2 Ψ b y) (φ i) (φ j) z * amp2 (u2 Ψ b y) (φ k) (φ l) z) + ∫ (z : Space), amp2 (u2 Ψ b y) (φ j) (φ i) z * amp2 (u2 Ψ b y) (φ l) (φ k) z) ((∫ (z : Space), Gam Ψ (orbs ⋯ z) i j k l) + ∫ (z : Space), Gam Ψ (orbs ⋯ z) j i l k)
      simpa only [fun z => (isPos Ψ _ s _ (ov_orbs C.dom z) st.norm).sym1 j i l k, two_mul] using this
  --> c1 : Av (fun b y => L2 fun i j k l => (∫ (z : Space), amp2 (u2 Ψ b y) (φ i) (φ j) z * amp2 (u2 Ψ b y) (φ k) (φ l) z) + ∫ (z : Space), amp2 (u2 Ψ b y) (φ j) (φ i) z * amp2 (u2 Ψ b y) (φ l) (φ k) z) (L2 fun i j k l => 2 * ∫ (z : Space), Gam Ψ (orbs ⋯ z) i j k l)
  have two : ∀ G : ι → ι → ι → ι → ℝ, L2 (fun i j k l => 2 * G i j k l) = 2 * L2 G := fun G => by
    --> G : ι → ι → ι → ι → ℝ  ⊢ (L2 fun i j k l => 2 * G i j k l) = 2 * L2 G
    have := C.lin2; clear * - this
    --> this : Lin4 L2
    induction this with
    --> k : ι × ι × ι × ι
    --> ⊢ ((fun Γ => Γ k.1 k.2.1 k.2.2.1 k.2.2.2) fun i j k l => 2 * G i j k l) = 2 * (fun Γ => Γ k.1 k.2.1 k.2.2.1 k.2.2.2) G
    | ev k => rfl
    --> ⊢ ((fun x => 0) fun i j k l => 2 * G i j k l) = 2 * (fun x => 0) G
    | zero => simp
    --> a✝¹ : Lin (fun k Γ => Γ k.1 k.2.1 k.2.2.1 k.2.2.2) f✝
    --> a✝ : Lin (fun k Γ => Γ k.1 k.2.1 k.2.2.1 k.2.2.2) g✝
    --> a : (f✝ fun i j k l => 2 * G i j k l) = 2 * f✝ G;  b : (g✝ fun i j k l => 2 * G i j k l) = 2 * g✝ G
    --> ⊢ ((fun x => f✝ x + g✝ x) fun i j k l => 2 * G i j k l) = 2 * (fun x => f✝ x + g✝ x) G
    | add _ _ a b => simp only [a, b]; /-> ⊢ 2 * f✝ G + 2 * g✝ G = 2 * (f✝ G + g✝ G) -/ ring
    --> c : ℝ;  a✝ : Lin (fun k Γ => Γ k.1 k.2.1 k.2.2.1 k.2.2.2) f✝
    --> a : (f✝ fun i j k l => 2 * G i j k l) = 2 * f✝ G
    --> ⊢ ((fun x => c * f✝ x) fun i j k l => 2 * G i j k l) = 2 * (fun x => c * f✝ x) G
    | mul c _ a => simp only [a]; /-> ⊢ c * (2 * f✝ G) = 2 * (c * f✝ G) -/ ring
  have c2 : Av (fun σ y => ∫ x, pair ‖x.1 - x.2‖ * u2 Ψ σ y x ^ 2)
      (((n + 1).factorial : ℝ)⁻¹ * ∫ w, pair ‖(w 0).1 - (w 1).1‖ * Ψ.1 w ^ 2 ∂mus _) := by
    obtain ⟨p1, p2⟩ := av_cons (pair01_int hd Ψ)
    --> p1 : ∀ (b : Bool), Integrable ((fun σ y => ∫ (x : Space), pair ‖(Fin.cons (x, σ) y 0).1 - (Fin.cons (x, σ) y 1).1‖ * ↑Ψ (Fin.cons (x, σ) y) ^ 2) b) (mus (n + 2))
    --> p2 : ∑ b, (↑(n + 2).factorial)⁻¹ * ∫ (y : Fin (n + 2) → X), (fun σ y => ∫ (x : Space), pair ‖(Fin.cons (x, σ) y 0).1 - (Fin.cons (x, σ) y 1).1‖ * ↑Ψ (Fin.cons (x, σ) y) ^ 2) b y ∂mus (n + 2) = (↑(n + 2).factorial)⁻¹ * ∫ (w : Fin (n + 2 + 1) → X), pair ‖(w 0).1 - (w 1).1‖ * ↑Ψ w ^ 2 ∂mus (n + 2 + 1)
    rw [← mul_sum, mul_right_inj' (by positivity)] at p2
    --> p2 : ∑ i, ∫ (y : Fin (n + 2) → X), … i y ∂mus (n + 2) = …
    have p3 : ∀ τ, Av (fun σ y => ∫ x, pair ‖x.1 - x.2‖ * u2 Ψ (σ, τ) y x ^ 2) _ := fun τ => by
      --> τ : Bool  ⊢ Av (fun σ y => ∫ (x : Space × Space), pair ‖x.1 - x.2‖ * u2 Ψ (σ, τ) y x ^ 2) (?m.1420 τ)
      convert av_cons (p1 τ) using 3 with σ y
      --> σ : Bool;  y : Fin (n + 1) → X
      --> ⊢ … = ∫ (x : Space), (fun σ y => ∫ (x : Space), pair ‖(Fin.cons (x, σ) y 0).1 - (Fin.cons (x, σ) y 1).1‖ * ↑Ψ (Fin.cons (x, σ) y) ^ 2) τ (Fin.cons (x, σ) y)
      rw [Measure.volume_eq_prod, integral_prod _ (pair_mul_int hd (st.u2_cont _ y) (st.u2_compact _ y))]
      --> ⊢ ∫ (x : Space) (y_1 : Space), pair ‖(x, y_1).1 - (x, y_1).2‖ * u2 Ψ (σ, τ) y (x, y_1) ^ 2 = …
      congr 1; funext a; congr 1; funext b; /-> a b : Space  ⊢ pair ‖(a, b).1 - (a, b).2‖ * u2 Ψ (σ, τ) y (a, b) ^ 2 = pair ‖(Fin.cons (b, τ) (Fin.cons (a, σ) y) 0).1 - (Fin.cons (b, τ) (Fin.cons (a, σ) y) 1).1‖ * ↑Ψ (Fin.cons (b, τ) (Fin.cons (a, σ) y)) ^ 2 -/ simp [u2, norm_sub_rev]
    --> p3 : ∀ (τ : Bool), Av (fun σ y => ∫ (x : Space × Space), pair ‖x.1 - x.2‖ * u2 Ψ (σ, τ) y x ^ 2) ((↑(n + 1).factorial)⁻¹ * ∫ (w : Fin (n + 1 + 1) → X), (fun σ y => ∫ (x : Space), pair ‖(Fin.cons (x, σ) y 0).1 - (Fin.cons (x, σ) y 1).1‖ * ↑Ψ (Fin.cons (x, σ) y) ^ 2) τ w ∂mus (n + 1 + 1))
    refine ⟨fun σ => (p3 σ.2).1 σ.1, ?_⟩
    --> ⊢ ∑ b, (↑(n + 1).factorial)⁻¹ * ∫ (y : Fin (n + 1) → X), … b y ∂mus (n + 1) = (↑(n + 1).factorial)⁻¹ * …
    rw [Fintype.sum_prod_type_right, ← p2, mul_sum]; /-> ⊢ ∑ y, ∑ x, (↑(n + 1).factorial)⁻¹ * ∫ (y_1 : Fin (n + 1) → X), … (x, y) y_1 ∂mus (n + 1) = ∑ i, (↑(n + 1).factorial)⁻¹ * ∫ (y : Fin (n + 2) → X), (fun σ y => ∫ (x : Space), pair ‖(Fin.cons (x, σ) y 0).1 - (Fin.cons (x, σ) y 1).1‖ * ↑Ψ (Fin.cons (x, σ) y) ^ 2) i y ∂mus (n + 2) -/ exact sum_congr rfl fun τ _ => (p3 τ).2
  --> c2 : Av (fun σ y => ∫ (x : Space × Space), pair ‖x.1 - x.2‖ * u2 Ψ σ y x ^ 2) ((↑(n + 1).factorial)⁻¹ * ∫ (w : Fin (n + 1 + 2) → X), pair ‖(w 0).1 - (w 1).1‖ * ↑Ψ w ^ 2 ∂mus (n + 1 + 2))
  have k2 := c1.le c2 fun σ y => C.two _ (st.u2_cont σ y) (st.u2_compact σ y)
  --> k2 : (L2 fun i j k l => 2 * ∫ (z : Space), Gam Ψ (orbs ⋯ z) i j k l) ≤ (↑(n + 1).factorial)⁻¹ * ∫ (w : Fin (n + 1 + 2) → X), pair ‖(w 0).1 - (w 1).1‖ * ↑Ψ w ^ 2 ∂mus (n + 1 + 2)
  rw [two] at k2
  --> k2 : (2 * L2 fun i j k l => …) ≤ …
  rw [nn] at k1
  --> k1 : … + μ * ↑(n + 3) ≤ …
  rw [e]; /-> ⊢ … ≤ 20.72 * ((↑(n + 1 + 1).factorial)⁻¹ * ∫ (w : Fin (n + 1 + 2) → X), ∑ k, Dk 0 k (↑Ψ) w ^ 2 ∂mus (n + 1 + 2)) + ((↑(n + 1).factorial)⁻¹ * ∫ (w : Fin (n + 1 + 2) → X), pair ‖(w 0).1 - (w 1).1‖ * ↑Ψ w ^ 2 ∂mus (n + 1 + 2)) / 2 -/ linarith

theorem claim_of_cert (C : Cert s φ L1 L2 c0 μ h) (hd : 0 < decay) (hρ : 0 < density) {b : ℝ}
    (hb : b < μ - (c0 + 2 * ∫ ξ, h ξ) / density) : Claim b := by
  obtain ⟨δ, hδ, lt⟩ : ∃ δ > 0, b * density < μ * density - c0 * (1 + 0) ^ 3 - (δ + 2 * ∫ ξ, h ξ) := by
    rw [lt_sub_comm, div_lt_iff₀ hρ] at hb
    --> hb : c0 + 2 * ∫ (ξ : Space), h ξ < (μ - b) * density
    exact ⟨((μ - b) * density - (c0 + 2 * ∫ ξ, h ξ)) / 2, by linarith, by linarith⟩
  obtain ⟨R, hR⟩ := energy_ge C hd hδ
  --> R : ℝ
  --> hR : ∀ N ≥ 3, ∀ (up : ℕ) (ψ : (Fin N → Space) → ℝ), ∀ L ≥ 0, IsState N up ψ → (∀ (x : Fin N → Space), ψ x ≠ 0 → ∀ (i : Fin N), x i ∈ cube 0 L) → μ * ↑N - c0 * (L + R) ^ 3 - (δ + 2 * ∫ (ξ : Space), h ξ) * L ^ 3 ≤ energy potential ψ
  have t : Tendsto (fun n : ℕ => (((2 * n : ℕ) : ℝ) / density) ^ (1 / 3 : ℝ)) atTop atTop :=
    (tendsto_rpow_atTop (by norm_num)).comp (by
      --> ⊢ Tendsto (fun n => ↑(2 * n) / density) atTop atTop
      push_cast; /-> ⊢ Tendsto (fun n => 2 * ↑n / density) atTop atTop -/ exact (tendsto_natCast_atTop_atTop.const_mul_atTop two_pos).atTop_div_const hρ)
  have t2 := (((((t.const_div_atTop R).const_add 1).pow 3).const_mul c0).const_sub (μ * density)).sub_const (δ + 2 * ∫ ξ, h ξ)
  --> t2 : Tendsto (fun x => μ * density - c0 * (1 + R / (↑(2 * x) / density) ^ (1 / 3)) ^ 3 - (δ + 2 * ∫ (ξ : Space), h ξ)) atTop (nhds (μ * density - c0 * (1 + 0) ^ 3 - (δ + 2 * ∫ (ξ : Space), h ξ)))
  filter_upwards [t2.eventually (lt_mem_nhds lt), t.eventually_gt_atTop 0, eventually_ge_atTop 2] with n h1 h2 h3 ψ hψ hs
  --> n : ℕ
  --> h1 : b * density < μ * density - c0 * (1 + R / (↑(2 * n) / density) ^ (1 / 3)) ^ 3 - (δ + 2 * ∫ (ξ : Space), h ξ)
  --> h2 : 0 < (↑(2 * n) / density) ^ (1 / 3);  h3 : 2 ≤ n;  ψ : (Fin (2 * n) → Space) → ℝ
  --> hψ : IsState (2 * n) n ψ;  hs : Function.support ψ ⊆ _root_.box (2 * n)
  --> ⊢ 2 * ↑n * b ≤ energy potential ψ
  have h4 := hR (2 * n) (by omega) n ψ _ h2.le hψ fun x hx i => hs hx i
  --> h4 : μ * ↑(2 * n) - c0 * ((↑(2 * n) / density) ^ (1 / 3) + R) ^ 3 - (δ + 2 * ∫ (ξ : Space), h ξ) * ((↑(2 * n) / density) ^ (1 / 3)) ^ 3 ≤ energy potential ψ
  have h5 : ((((2 * n : ℕ) : ℝ) / density) ^ (1 / 3 : ℝ)) ^ 3 * density = 2 * n := by
    rw [← Real.rpow_natCast, ← Real.rpow_mul (by positivity)]; norm_num; /-> ⊢ 2 * ↑n / density * density = 2 * ↑n -/ field_simp
  generalize (((2 * n : ℕ) : ℝ) / density) ^ (1 / 3 : ℝ) = L at *
  --> L : ℝ;  h1 : b * density < μ * density - c0 * (1 + R / L) ^ 3 - (δ + 2 * ∫ (ξ : Space), h ξ)
  --> h2 : 0 < L
  --> h4 : μ * ↑(2 * n) - c0 * (L + R) ^ 3 - (δ + 2 * ∫ (ξ : Space), h ξ) * L ^ 3 ≤ energy potential ψ
  --> h5 : L ^ 3 * density = 2 * ↑n
  have h6 := mul_le_mul_of_nonneg_left h1.le (pow_pos h2 3).le
  --> h6 : L ^ 3 * (b * density) ≤ L ^ 3 * (μ * density - c0 * (1 + R / L) ^ 3 - (δ + 2 * ∫ (ξ : Space), h ξ))
  have h7 : (L + R) ^ 3 = L ^ 3 * (1 + R / L) ^ 3 := by field_simp
  push_cast at h4
  --> h4 : μ * (2 * ↑n) - c0 * (L + R) ^ 3 - (δ + 2 * ∫ (ξ : Space), h ξ) * L ^ 3 ≤ energy potential ψ
  rw [← h5] at h4 ⊢; rw [h7] at h4; /-> h4 : μ * (L ^ 3 * density) - c0 * (L ^ 3 * (1 + R / L) ^ 3) - … ≤ energy potential ψ  ⊢ L ^ 3 * density * b ≤ energy potential ψ -/ linarith

end Fock
end Many

noncomputable section HS
open Finset
namespace HS
variable {ι : Type} (s : Finset ι) (S γ : ι → ι → ℝ) (Γ : ι → ι → ι → ι → ℝ)

def Q (u v : ι → ι → ι → ℝ) (F : ι → ι → ι → ι → ℝ) : ℝ :=
  ∑ a ∈ s, ∑ b ∈ s, ∑ c ∈ s, ∑ d ∈ s, ∑ e ∈ s, ∑ h ∈ s, u a b c * v d e h * (S c h * F a b d e)
def Cr (f : ι → ℝ) (u : ι → ι → ι → ℝ) (F : ι → ι → ι → ι → ℝ) : ℝ :=
  ∑ o ∈ s, ∑ a ∈ s, ∑ b ∈ s, ∑ c ∈ s, f o * u a b c * F o a c b

def Tform (x0 x x2 : ι → ι → ι → ℝ) : ℝ :=
  Q s S x0 x0 Γ + 2 * Q s S x x (fun a b c d => Γ b c a d) - Q s S x2 x2 (fun a b c d => Γ b c d a)
    - Q s S x x2 (fun a b c d => Γ b c a d) - Q s S x2 x (fun a b c d => Γ b c a d)
    + (2 * Q s S x x (fun a b c d => S b d * γ a c) - Q s S x x2 (fun a b c d => S b d * γ a c))

variable {s S γ Γ}

theorem T2 (h : IsPos s S γ Γ) (x : ι → ι → ι → ℝ) (f g : ι → ℝ) :
    0 ≤ Tform s S γ Γ (fun a b o => x o a b) x (fun a b o => x a o b) + 2 * Cr s f x Γ
      + 2 * (2 * Cr s g x (fun a b c d => S a c * γ b d) - Cr s g (fun a b o => x a o b) (fun a b c d => S a c * γ b d) - Cr s g x Γ)
      + ∑ a ∈ s, ∑ b ∈ s, f a * f b * γ a b + (2 * ∑ a ∈ s, ∑ b ∈ s, g a * g b * S a b - ∑ a ∈ s, ∑ b ∈ s, g a * g b * γ a b) := by
  refine (h.T2 x f g).trans_eq ?_
  refine congrArg₂ (· + ·) (congrArg₂ (· + ·) (congrArg₂ (· + ·) (congrArg₂ (· + ·) ?_ rfl) (congrArg _ ?_)) rfl) ?_
  --> ⊢ ∑ a ∈ s, ∑ b ∈ s, ∑ c ∈ s, ∑ d ∈ s, ∑ e ∈ s, ∑ h ∈ s, x a b c * x d e h * (S a d * Γ b c e h + 2 * (S c h * Γ b d a e) - S b e * Γ c d h a - S c e * Γ b d a h - S b h * Γ c d a e + (2 * (S c h * S b e) - S c e * S b h) * γ a d) = Tform s S γ Γ (fun a b o => x o a b) x fun a b o => x a o b
  · simp only [Tform, Q, mul_add, mul_sub, sub_mul, sum_add_distrib, sum_sub_distrib, mul_sum]
    refine congrArg₂ (· + ·) (congrArg₂ (· - ·) (congrArg₂ (· - ·) (congrArg₂ (· - ·) (congrArg₂ (· + ·) ?_ ?_) ?_) ?_) ?_) (congrArg₂ (· - ·) ?_ ?_)
    --> ⊢ ∑ x_1 ∈ s, ∑ x_2 ∈ s, ∑ x_3 ∈ s, ∑ x_4 ∈ s, ∑ x_5 ∈ s, ∑ x_6 ∈ s, x x_1 x_2 x_3 * x x_4 x_5 x_6 * (S x_1 x_4 * Γ x_2 x_3 x_5 x_6) = ∑ x_1 ∈ s, ∑ x_2 ∈ s, ∑ x_3 ∈ s, ∑ x_4 ∈ s, ∑ x_5 ∈ s, ∑ x_6 ∈ s, x x_3 x_1 x_2 * x x_6 x_4 x_5 * (S x_3 x_6 * Γ x_1 x_2 x_4 x_5)
    · sums [1, 2, 0, 4, 5, 3]; /-> x✝¹¹ : ι;  x✝¹⁰ : x✝¹¹ ∈ s;  x✝⁹ : ι;  x✝⁸ : x✝⁹ ∈ s;  x✝⁷ : ι;  x✝⁶ : x✝⁷ ∈ s;  x✝⁵ : ι;  x✝⁴ : x✝⁵ ∈ s;  x✝³ : ι;  x✝² : x✝³ ∈ s;  x✝¹ : ι;  x✝ : x✝¹ ∈ s  ⊢ x x✝⁷ x✝¹¹ x✝⁹ * x x✝¹ x✝⁵ x✝³ * (S x✝⁷ x✝¹ * Γ x✝¹¹ x✝⁹ x✝⁵ x✝³) = x x✝⁷ x✝¹¹ x✝⁹ * x x✝¹ x✝⁵ x✝³ * (S x✝⁷ x✝¹ * Γ x✝¹¹ x✝⁹ x✝⁵ x✝³) -/ ring
    --> ⊢ ∑ x_1 ∈ s, ∑ x_2 ∈ s, ∑ x_3 ∈ s, ∑ x_4 ∈ s, ∑ x_5 ∈ s, ∑ x_6 ∈ s, x x_1 x_2 x_3 * x x_4 x_5 x_6 * (2 * (S x_3 x_6 * Γ x_2 x_4 x_1 x_5)) = ∑ x_1 ∈ s, ∑ x_2 ∈ s, ∑ x_3 ∈ s, ∑ x_4 ∈ s, ∑ x_5 ∈ s, ∑ i ∈ s, 2 * (x x_1 x_2 x_3 * x x_4 x_5 i * (S x_3 i * Γ x_2 x_4 x_1 x_5))
    · sums [0, 1, 2, 3, 4, 5]; /-> x✝¹¹ : ι;  x✝¹⁰ : x✝¹¹ ∈ s;  x✝⁹ : ι;  x✝⁸ : x✝⁹ ∈ s;  x✝⁷ : ι;  x✝⁶ : x✝⁷ ∈ s;  x✝⁵ : ι;  x✝⁴ : x✝⁵ ∈ s;  x✝³ : ι;  x✝² : x✝³ ∈ s;  x✝¹ : ι;  x✝ : x✝¹ ∈ s  ⊢ x x✝¹¹ x✝⁹ x✝⁷ * x x✝⁵ x✝³ x✝¹ * (2 * (S x✝⁷ x✝¹ * Γ x✝⁹ x✝⁵ x✝¹¹ x✝³)) = 2 * (x x✝¹¹ x✝⁹ x✝⁷ * x x✝⁵ x✝³ x✝¹ * (S x✝⁷ x✝¹ * Γ x✝⁹ x✝⁵ x✝¹¹ x✝³)) -/ ring
    --> ⊢ ∑ x_1 ∈ s, ∑ x_2 ∈ s, ∑ x_3 ∈ s, ∑ x_4 ∈ s, ∑ x_5 ∈ s, ∑ x_6 ∈ s, x x_1 x_2 x_3 * x x_4 x_5 x_6 * (S x_2 x_5 * Γ x_3 x_4 x_6 x_1) = ∑ x_1 ∈ s, ∑ x_2 ∈ s, ∑ x_3 ∈ s, ∑ x_4 ∈ s, ∑ x_5 ∈ s, ∑ x_6 ∈ s, x x_1 x_3 x_2 * x x_4 x_6 x_5 * (S x_3 x_6 * Γ x_2 x_4 x_5 x_1)
    · sums [0, 2, 1, 3, 5, 4]; /-> x✝¹¹ : ι;  x✝¹⁰ : x✝¹¹ ∈ s;  x✝⁹ : ι;  x✝⁸ : x✝⁹ ∈ s;  x✝⁷ : ι;  x✝⁶ : x✝⁷ ∈ s;  x✝⁵ : ι;  x✝⁴ : x✝⁵ ∈ s;  x✝³ : ι;  x✝² : x✝³ ∈ s;  x✝¹ : ι;  x✝ : x✝¹ ∈ s  ⊢ x x✝¹¹ x✝⁷ x✝⁹ * x x✝⁵ x✝¹ x✝³ * (S x✝⁷ x✝¹ * Γ x✝⁹ x✝⁵ x✝³ x✝¹¹) = x x✝¹¹ x✝⁷ x✝⁹ * x x✝⁵ x✝¹ x✝³ * (S x✝⁷ x✝¹ * Γ x✝⁹ x✝⁵ x✝³ x✝¹¹) -/ ring
    --> ⊢ ∑ x_1 ∈ s, ∑ x_2 ∈ s, ∑ x_3 ∈ s, ∑ x_4 ∈ s, ∑ x_5 ∈ s, ∑ x_6 ∈ s, x x_1 x_2 x_3 * x x_4 x_5 x_6 * (S x_3 x_5 * Γ x_2 x_4 x_1 x_6) = ∑ x_1 ∈ s, ∑ x_2 ∈ s, ∑ x_3 ∈ s, ∑ x_4 ∈ s, ∑ x_5 ∈ s, ∑ x_6 ∈ s, x x_1 x_2 x_3 * x x_4 x_6 x_5 * (S x_3 x_6 * Γ x_2 x_4 x_1 x_5)
    · sums [0, 1, 2, 3, 5, 4]; /-> x✝¹¹ : ι;  x✝¹⁰ : x✝¹¹ ∈ s;  x✝⁹ : ι;  x✝⁸ : x✝⁹ ∈ s;  x✝⁷ : ι;  x✝⁶ : x✝⁷ ∈ s;  x✝⁵ : ι;  x✝⁴ : x✝⁵ ∈ s;  x✝³ : ι;  x✝² : x✝³ ∈ s;  x✝¹ : ι;  x✝ : x✝¹ ∈ s  ⊢ x x✝¹¹ x✝⁹ x✝⁷ * x x✝⁵ x✝¹ x✝³ * (S x✝⁷ x✝¹ * Γ x✝⁹ x✝⁵ x✝¹¹ x✝³) = x x✝¹¹ x✝⁹ x✝⁷ * x x✝⁵ x✝¹ x✝³ * (S x✝⁷ x✝¹ * Γ x✝⁹ x✝⁵ x✝¹¹ x✝³) -/ ring
    --> ⊢ ∑ x_1 ∈ s, ∑ x_2 ∈ s, ∑ x_3 ∈ s, ∑ x_4 ∈ s, ∑ x_5 ∈ s, ∑ x_6 ∈ s, x x_1 x_2 x_3 * x x_4 x_5 x_6 * (S x_2 x_6 * Γ x_3 x_4 x_1 x_5) = ∑ x_1 ∈ s, ∑ x_2 ∈ s, ∑ x_3 ∈ s, ∑ x_4 ∈ s, ∑ x_5 ∈ s, ∑ x_6 ∈ s, x x_1 x_3 x_2 * x x_4 x_5 x_6 * (S x_3 x_6 * Γ x_2 x_4 x_1 x_5)
    · sums [0, 2, 1, 3, 4, 5]; /-> x✝¹¹ : ι;  x✝¹⁰ : x✝¹¹ ∈ s;  x✝⁹ : ι;  x✝⁸ : x✝⁹ ∈ s;  x✝⁷ : ι;  x✝⁶ : x✝⁷ ∈ s;  x✝⁵ : ι;  x✝⁴ : x✝⁵ ∈ s;  x✝³ : ι;  x✝² : x✝³ ∈ s;  x✝¹ : ι;  x✝ : x✝¹ ∈ s  ⊢ x x✝¹¹ x✝⁷ x✝⁹ * x x✝⁵ x✝³ x✝¹ * (S x✝⁷ x✝¹ * Γ x✝⁹ x✝⁵ x✝¹¹ x✝³) = x x✝¹¹ x✝⁷ x✝⁹ * x x✝⁵ x✝³ x✝¹ * (S x✝⁷ x✝¹ * Γ x✝⁹ x✝⁵ x✝¹¹ x✝³) -/ ring
    --> ⊢ ∑ x_1 ∈ s, ∑ x_2 ∈ s, ∑ x_3 ∈ s, ∑ x_4 ∈ s, ∑ x_5 ∈ s, ∑ x_6 ∈ s, x x_1 x_2 x_3 * x x_4 x_5 x_6 * (2 * (S x_3 x_6 * S x_2 x_5) * γ x_1 x_4) = ∑ x_1 ∈ s, ∑ x_2 ∈ s, ∑ x_3 ∈ s, ∑ x_4 ∈ s, ∑ x_5 ∈ s, ∑ i ∈ s, 2 * (x x_1 x_2 x_3 * x x_4 x_5 i * (S x_3 i * (S x_2 x_5 * γ x_1 x_4)))
    · sums [0, 1, 2, 3, 4, 5]; /-> x✝¹¹ : ι;  x✝¹⁰ : x✝¹¹ ∈ s;  x✝⁹ : ι;  x✝⁸ : x✝⁹ ∈ s;  x✝⁷ : ι;  x✝⁶ : x✝⁷ ∈ s;  x✝⁵ : ι;  x✝⁴ : x✝⁵ ∈ s;  x✝³ : ι;  x✝² : x✝³ ∈ s;  x✝¹ : ι;  x✝ : x✝¹ ∈ s  ⊢ x x✝¹¹ x✝⁹ x✝⁷ * x x✝⁵ x✝³ x✝¹ * (2 * (S x✝⁷ x✝¹ * S x✝⁹ x✝³) * γ x✝¹¹ x✝⁵) = 2 * (x x✝¹¹ x✝⁹ x✝⁷ * x x✝⁵ x✝³ x✝¹ * (S x✝⁷ x✝¹ * (S x✝⁹ x✝³ * γ x✝¹¹ x✝⁵))) -/ ring
    --> ⊢ ∑ x_1 ∈ s, ∑ x_2 ∈ s, ∑ x_3 ∈ s, ∑ x_4 ∈ s, ∑ x_5 ∈ s, ∑ x_6 ∈ s, x x_1 x_2 x_3 * x x_4 x_5 x_6 * (S x_3 x_5 * S x_2 x_6 * γ x_1 x_4) = ∑ x_1 ∈ s, ∑ x_2 ∈ s, ∑ x_3 ∈ s, ∑ x_4 ∈ s, ∑ x_5 ∈ s, ∑ x_6 ∈ s, x x_1 x_2 x_3 * x x_4 x_6 x_5 * (S x_3 x_6 * (S x_2 x_5 * γ x_1 x_4))
    · sums [0, 1, 2, 3, 5, 4]; /-> x✝¹¹ : ι;  x✝¹⁰ : x✝¹¹ ∈ s;  x✝⁹ : ι;  x✝⁸ : x✝⁹ ∈ s;  x✝⁷ : ι;  x✝⁶ : x✝⁷ ∈ s;  x✝⁵ : ι;  x✝⁴ : x✝⁵ ∈ s;  x✝³ : ι;  x✝² : x✝³ ∈ s;  x✝¹ : ι;  x✝ : x✝¹ ∈ s  ⊢ x x✝¹¹ x✝⁹ x✝⁷ * x x✝⁵ x✝¹ x✝³ * (S x✝⁷ x✝¹ * S x✝⁹ x✝³ * γ x✝¹¹ x✝⁵) = x x✝¹¹ x✝⁹ x✝⁷ * x x✝⁵ x✝¹ x✝³ * (S x✝⁷ x✝¹ * (S x✝⁹ x✝³ * γ x✝¹¹ x✝⁵)) -/ ring
  --> ⊢ ∑ o ∈ s, ∑ a ∈ s, ∑ b ∈ s, ∑ c ∈ s, g o * x a b c * (2 * (S o c * γ a b) - S o b * γ a c - Γ o a c b) = … - Cr s g x Γ
  · simp only [Cr, mul_sub, sum_sub_distrib, mul_sum]
    refine congrArg₂ (· - ·) (congrArg₂ (· - ·) ?_ ?_) rfl
    --> ⊢ ∑ x_1 ∈ s, ∑ x_2 ∈ s, ∑ x_3 ∈ s, ∑ x_4 ∈ s, g x_1 * x x_2 x_3 x_4 * (2 * (S x_1 x_4 * γ x_2 x_3)) = ∑ x_1 ∈ s, ∑ x_2 ∈ s, ∑ x_3 ∈ s, ∑ i ∈ s, 2 * (g x_1 * x x_2 x_3 i * (S x_1 i * γ x_2 x_3))
    · sums [0, 1, 2, 3]; /-> x✝⁷ : ι;  x✝⁶ : x✝⁷ ∈ s;  x✝⁵ : ι;  x✝⁴ : x✝⁵ ∈ s;  x✝³ : ι;  x✝² : x✝³ ∈ s;  x✝¹ : ι;  x✝ : x✝¹ ∈ s  ⊢ g x✝⁷ * x x✝⁵ x✝³ x✝¹ * (2 * (S x✝⁷ x✝¹ * γ x✝⁵ x✝³)) = 2 * (g x✝⁷ * x x✝⁵ x✝³ x✝¹ * (S x✝⁷ x✝¹ * γ x✝⁵ x✝³)) -/ ring
    --> ⊢ ∑ x_1 ∈ s, ∑ x_2 ∈ s, ∑ x_3 ∈ s, ∑ x_4 ∈ s, g x_1 * x x_2 x_3 x_4 * (S x_1 x_3 * γ x_2 x_4) = ∑ x_1 ∈ s, ∑ x_2 ∈ s, ∑ x_3 ∈ s, ∑ x_4 ∈ s, g x_1 * x x_2 x_4 x_3 * (S x_1 x_4 * γ x_2 x_3)
    · sums [0, 1, 3, 2]; /-> x✝⁷ : ι;  x✝⁶ : x✝⁷ ∈ s;  x✝⁵ : ι;  x✝⁴ : x✝⁵ ∈ s;  x✝³ : ι;  x✝² : x✝³ ∈ s;  x✝¹ : ι;  x✝ : x✝¹ ∈ s  ⊢ g x✝⁷ * x x✝⁵ x✝¹ x✝³ * (S x✝⁷ x✝¹ * γ x✝⁵ x✝³) = g x✝⁷ * x x✝⁵ x✝¹ x✝³ * (S x✝⁷ x✝¹ * γ x✝⁵ x✝³) -/ ring
  --> ⊢ ∑ a ∈ s, ∑ b ∈ s, g a * g b * (2 * S a b - γ a b) = … - ∑ a ∈ s, ∑ b ∈ s, g a * g b * γ a b
  · simp only [mul_sum, ← sum_sub_distrib]; sums [0, 1]; /-> x✝³ : ι;  x✝² : x✝³ ∈ s;  x✝¹ : ι;  x✝ : x✝¹ ∈ s  ⊢ g x✝³ * g x✝¹ * (2 * S x✝³ x✝¹ - γ x✝³ x✝¹) = 2 * (g x✝³ * g x✝¹ * S x✝³ x✝¹) - g x✝³ * g x✝¹ * γ x✝³ x✝¹ -/ ring

theorem scale (h : IsPos s S γ Γ) (w : ι → ℝ) :
    IsPos s (fun a b => w a * w b * S a b) (fun a b => w a * w b * γ a b) fun a b c d => w a * w b * w c * w d * Γ a b c d where
  symS a b := by rw [h.symS]; /-> ⊢ w a * w b * S b a = w b * w a * S b a -/ ring
  symγ a b := by rw [h.symγ]; /-> ⊢ w a * w b * γ b a = w b * w a * γ b a -/ ring
  sym1 a b c d := by rw [h.sym1]; /-> ⊢ w a * w b * w c * w d * Γ b a d c = w b * w a * w d * w c * Γ b a d c -/ ring
  sym2 a b c d := by rw [h.sym2]; /-> ⊢ w a * w b * w c * w d * Γ c d a b = w c * w d * w a * w b * Γ c d a b -/ ring
  diag a := mul_nonneg (mul_self_nonneg _) (h.diag a)
  cs a b := by linarith [mul_le_mul_of_nonneg_left (h.cs a b) (sq_nonneg (w a * w b))]
  P x := (h.P fun a b => w a * w b * x a b).trans_eq (by sums [0, 1, 2, 3]; /-> x✝⁷ : ι;  x✝⁶ : x✝⁷ ∈ s;  x✝⁵ : ι;  x✝⁴ : x✝⁵ ∈ s;  x✝³ : ι;  x✝² : x✝³ ∈ s;  x✝¹ : ι;  x✝ : x✝¹ ∈ s  ⊢ w x✝⁷ * w x✝⁵ * x x✝⁷ x✝⁵ * (w x✝³ * w x✝¹ * x x✝³ x✝¹) * Γ x✝⁷ x✝⁵ x✝³ x✝¹ = x x✝⁷ x✝⁵ * x x✝³ x✝¹ * (w x✝⁷ * w x✝⁵ * w x✝³ * w x✝¹ * Γ x✝⁷ x✝⁵ x✝³ x✝¹) -/ ring)
  G0 x u := (h.G0 (fun a b => w a * w b * x a b) u).trans_eq
    (congrArg₂ (· + ·) (congrArg₂ (· + ·) (by sums [0, 1, 2, 3]; ring) (congrArg _ (by sums [0, 1]; ring))) rfl)
  G1 x := (h.G1 fun a b => w a * w b * x a b).trans_eq (by sums [0, 1, 2, 3]; ring)
  T2 x f g := by
    refine (h.T2 (fun a b c => w a * w b * w c * x a b c) (fun a => w a * f a) fun a => w a * g a).trans_eq ?_
    refine congrArg₂ (· + ·) (congrArg₂ (· + ·) (congrArg₂ (· + ·) (congrArg₂ (· + ·) ?_ (congrArg _ ?_)) (congrArg _ ?_)) ?_) ?_
    · sums [0, 1, 2, 3, 4, 5]; /-> x✝¹¹ : ι;  x✝¹⁰ : x✝¹¹ ∈ s;  x✝⁹ : ι;  x✝⁸ : x✝⁹ ∈ s;  x✝⁷ : ι;  x✝⁶ : x✝⁷ ∈ s;  x✝⁵ : ι;  x✝⁴ : x✝⁵ ∈ s;  x✝³ : ι;  x✝² : x✝³ ∈ s;  x✝¹ : ι;  x✝ : x✝¹ ∈ s  ⊢ (long) -/ ring
    --> ⊢ ∑ o ∈ s, ∑ a ∈ s, ∑ b ∈ s, ∑ c ∈ s, w o * f o * (w a * w b * w c * x a b c) * Γ o a c b = ∑ o ∈ s, ∑ a ∈ s, ∑ b ∈ s, ∑ c ∈ s, f o * x a b c * (w o * w a * w c * w b * Γ o a c b)
    · sums [0, 1, 2, 3]; /-> x✝⁷ : ι;  x✝⁶ : x✝⁷ ∈ s;  x✝⁵ : ι;  x✝⁴ : x✝⁵ ∈ s;  x✝³ : ι;  x✝² : x✝³ ∈ s;  x✝¹ : ι;  x✝ : x✝¹ ∈ s  ⊢ w x✝⁷ * f x✝⁷ * (w x✝⁵ * w x✝³ * w x✝¹ * x x✝⁵ x✝³ x✝¹) * Γ x✝⁷ x✝⁵ x✝¹ x✝³ = f x✝⁷ * x x✝⁵ x✝³ x✝¹ * (w x✝⁷ * w x✝⁵ * w x✝¹ * w x✝³ * Γ x✝⁷ x✝⁵ x✝¹ x✝³) -/ ring
    --> ⊢ ∑ o ∈ s, ∑ a ∈ s, ∑ b ∈ s, ∑ c ∈ s, w o * g o * (w a * w b * w c * x a b c) * (2 * (S o c * γ a b) - S o b * γ a c - Γ o a c b) = ∑ o ∈ s, ∑ a ∈ s, ∑ b ∈ s, ∑ c ∈ s, g o * x a b c * (2 * (w o * w c * S o c * (w a * w b * γ a b)) - w o * w b * S o b * (w a * w c * γ a c) - w o * w a * w c * w b * Γ o a c b)
    · sums [0, 1, 2, 3]; ring
    --> ⊢ ∑ a ∈ s, ∑ b ∈ s, w a * f a * (w b * f b) * γ a b = ∑ a ∈ s, ∑ b ∈ s, f a * f b * (w a * w b * γ a b)
    · sums [0, 1]; /-> x✝³ : ι;  x✝² : x✝³ ∈ s;  x✝¹ : ι;  x✝ : x✝¹ ∈ s  ⊢ w x✝³ * f x✝³ * (w x✝¹ * f x✝¹) * γ x✝³ x✝¹ = f x✝³ * f x✝¹ * (w x✝³ * w x✝¹ * γ x✝³ x✝¹) -/ ring
    --> ⊢ ∑ a ∈ s, ∑ b ∈ s, w a * g a * (w b * g b) * (2 * S a b - γ a b) = ∑ a ∈ s, ∑ b ∈ s, g a * g b * (2 * (w a * w b * S a b) - w a * w b * γ a b)
    · sums [0, 1]; /-> x✝³ : ι;  x✝² : x✝³ ∈ s;  x✝¹ : ι;  x✝ : x✝¹ ∈ s  ⊢ w x✝³ * g x✝³ * (w x✝¹ * g x✝¹) * (2 * S x✝³ x✝¹ - γ x✝³ x✝¹) = g x✝³ * g x✝¹ * (2 * (w x✝³ * w x✝¹ * S x✝³ x✝¹) - w x✝³ * w x✝¹ * γ x✝³ x✝¹) -/ ring

theorem schur {α β : Type} (s : Finset α) (t : Finset β) (S : α → α → ℝ) (M : β → β → ℝ) {σ H : ℝ} (sy : ∀ x y, S x y = S y x)
    (row : ∀ x ∈ s, ∑ y ∈ s, |S x y| ≤ σ) (H0 : 0 ≤ H) (hM : ∑ p ∈ t, ∑ q ∈ t, M p q ^ 2 ≤ H ^ 2) (u v : α → β → ℝ) {n : ℝ}
    (hu : ∑ x ∈ s, ∑ p ∈ t, u x p ^ 2 = n) (hv : ∑ x ∈ s, ∑ p ∈ t, v x p ^ 2 = n) :
    |∑ x ∈ s, ∑ y ∈ s, S x y * ∑ p ∈ t, ∑ q ∈ t, M p q * (u x p * v y q)| ≤ σ * H * n := by
  have a : ∀ x y, |∑ p ∈ t, ∑ q ∈ t, M p q * (u x p * v y q)| ≤ H * ((∑ p ∈ t, u x p ^ 2 + ∑ p ∈ t, v y p ^ 2) / 2) := fun x y => by
    --> x y : α
    --> ⊢ |∑ p ∈ t, ∑ q ∈ t, M p q * (u x p * v y q)| ≤ H * ((∑ p ∈ t, u x p ^ 2 + ∑ p ∈ t, v y p ^ 2) / 2)
    refine abs_le_of_sq_le_sq ?_ (by positivity)
    --> ⊢ (∑ p ∈ t, ∑ q ∈ t, M p q * (u x p * v y q)) ^ 2 ≤ (H * ((∑ p ∈ t, u x p ^ 2 + ∑ p ∈ t, v y p ^ 2) / 2)) ^ 2
    have := sum_mul_sq_le_sq_mul_sq (t ×ˢ t) (fun p => M p.1 p.2) fun p => u x p.1 * v y p.2
    --> this : (∑ i ∈ t ×ˢ t, M i.1 i.2 * (u x i.1 * v y i.2)) ^ 2 ≤ (∑ i ∈ t ×ˢ t, M i.1 i.2 ^ 2) * ∑ i ∈ t ×ˢ t, (u x i.1 * v y i.2) ^ 2
    simp only [sum_product, mul_pow, ← sum_mul_sum] at this
    --> this : (∑ x_1 ∈ t, ∑ x_2 ∈ t, M x_1 x_2 * (u x x_1 * v y x_2)) ^ 2 ≤ (∑ x ∈ t, ∑ x_1 ∈ t, M x x_1 ^ 2) * ((∑ i ∈ t, u x i ^ 2) * ∑ j ∈ t, v y j ^ 2)
    rw [mul_pow]
    --> ⊢ (∑ p ∈ t, ∑ q ∈ t, M p q * (u x p * v y q)) ^ 2 ≤ H ^ 2 * ((∑ p ∈ t, u x p ^ 2 + ∑ p ∈ t, v y p ^ 2) / 2) ^ 2
    exact this.trans (mul_le_mul hM (by nlinarith [sq_nonneg (∑ p ∈ t, u x p ^ 2 - ∑ p ∈ t, v y p ^ 2)]) (by positivity) (by positivity))
  have b : ∀ u : α → β → ℝ, ∑ x ∈ s, ∑ y ∈ s, |S x y| * ∑ p ∈ t, u x p ^ 2 ≤ σ * ∑ x ∈ s, ∑ p ∈ t, u x p ^ 2 := fun u => by
    --> hu : ∑ x ∈ s, ∑ p ∈ t, u✝ x p ^ 2 = n
    --> a : ∀ (x y : α), |∑ p ∈ t, ∑ q ∈ t, M p q * (u✝ x p * v y q)| ≤ H * ((∑ p ∈ t, u✝ x p ^ 2 + ∑ p ∈ t, v y p ^ 2) / 2)
    --> ⊢ ∑ x ∈ s, ∑ y ∈ s, |S x y| * ∑ p ∈ t, u x p ^ 2 ≤ σ * ∑ x ∈ s, ∑ p ∈ t, u x p ^ 2
    rw [mul_sum]; /-> ⊢ ∑ x ∈ s, ∑ y ∈ s, |S x y| * ∑ p ∈ t, u x p ^ 2 ≤ ∑ i ∈ s, σ * ∑ p ∈ t, u i p ^ 2 -/ exact sum_le_sum fun x hx => by rw [← sum_mul]; gcongr; /-> x : α;  hx : x ∈ s  ⊢ ∑ i ∈ s, |S x i| ≤ σ -/ exact row x hx
  have bu := b u
  --> bu : ∑ x ∈ s, ∑ y ∈ s, |S x y| * ∑ p ∈ t, u x p ^ 2 ≤ σ * ∑ x ∈ s, ∑ p ∈ t, u x p ^ 2
  have bv := b v
  --> bv : ∑ x ∈ s, ∑ y ∈ s, |S x y| * ∑ p ∈ t, v x p ^ 2 ≤ σ * ∑ x ∈ s, ∑ p ∈ t, v x p ^ 2
  rw [sum_comm] at bv
  --> bv : ∑ y ∈ s, ∑ x ∈ s, |S x y| * ∑ p ∈ t, v x p ^ 2 ≤ σ * ∑ x ∈ s, ∑ p ∈ t, v x p ^ 2
  rw [hu] at bu; rw [hv] at bv
  --> bu : ∑ x ∈ s, ∑ y ∈ s, |S x y| * ∑ p ∈ t, u x p ^ 2 ≤ σ * n
  --> bv : ∑ y ∈ s, ∑ x ∈ s, |S x y| * ∑ p ∈ t, v x p ^ 2 ≤ σ * n
  calc _ ≤ ∑ x ∈ s, ∑ y ∈ s, H / 2 * (|S x y| * ∑ p ∈ t, u x p ^ 2 + |S y x| * ∑ p ∈ t, v y p ^ 2) :=
        (abs_sum_le_sum_abs _ _).trans (sum_le_sum fun x _ => (abs_sum_le_sum_abs _ _).trans (sum_le_sum fun y _ => by
          --> x : α;  x✝¹ : x ∈ s;  y : α;  x✝ : y ∈ s
          --> ⊢ |…| ≤ H / 2 * (|S x y| * ∑ p ∈ t, u x p ^ 2 + |S y x| * ∑ p ∈ t, v y p ^ 2)
          rw [abs_mul, sy y x]; /-> ⊢ |S x y| * |…| ≤ H / 2 * (|S x y| * ∑ p ∈ t, u x p ^ 2 + |S x y| * ∑ p ∈ t, v y p ^ 2) -/ linarith [mul_le_mul_of_nonneg_left (a x y) (abs_nonneg (S x y))]))
    _ ≤ _ := by simp only [← mul_sum _ _ (H / 2), sum_add_distrib]; /-> ⊢ H / 2 * (∑ x ∈ s, ∑ x_1 ∈ s, |S x x_1| * ∑ p ∈ t, u x p ^ 2 + ∑ x ∈ s, ∑ x_1 ∈ s, |S x_1 x| * ∑ p ∈ t, v x_1 p ^ 2) ≤ σ * H * n -/ nlinarith

theorem leg (h : IsPos s S γ Γ) (row : ∀ x ∈ s, ∑ y ∈ s, |S x y| ≤ 1.001) (o : ι) (ho : o ∈ s) :
    ∑ a ∈ s, ∑ b ∈ s, ∑ c ∈ s, Γ o a b c ^ 2 ≤ 42 * (∑ a ∈ s, γ a a) * γ o o := by
  classical
  obtain ⟨H, H0, hH⟩ : ∃ H, 0 ≤ H ∧ ∑ o ∈ s, ∑ a ∈ s, ∑ b ∈ s, ∑ c ∈ s, Γ o a b c ^ 2 = H ^ 2 :=
    ⟨_, Real.sqrt_nonneg _, (Real.sq_sqrt (by positivity)).symm⟩
  set N := ∑ a ∈ s, γ a a
  --> ⊢ ∑ a ∈ s, ∑ b ∈ s, ∑ c ∈ s, Γ o a b c ^ 2 ≤ 42 * N * γ o o
  have N0 : 0 ≤ N := sum_nonneg fun a _ => h.diag a
  have T : ∀ x : ι → ι → ι → ℝ, Tform s S γ Γ (fun a b o => x o a b) x (fun a b o => x a o b) ≤
      (6.006 * H + 3.006003 * N) * ∑ a ∈ s, ∑ b ∈ s, ∑ c ∈ s, x a b c ^ 2 := fun x => by
    --> x : ι → ι → ι → ℝ
    --> ⊢ (Tform s S γ Γ (fun a b o => x o a b) x fun a b o => x a o b) ≤ (6.006 * H + 3.006003 * N) * ∑ a ∈ s, ∑ b ∈ s, ∑ c ∈ s, x a b c ^ 2
    generalize n1 : ∑ a ∈ s, ∑ b ∈ s, ∑ c ∈ s, x a b c ^ 2 = n
    --> n : ℝ;  n1 : ∑ a ∈ s, ∑ b ∈ s, ∑ c ∈ s, x a b c ^ 2 = n
    --> ⊢ (Tform s S γ Γ (fun a b o => x o a b) x fun a b o => x a o b) ≤ (6.006 * H + 3.006003 * N) * n
    have n0 : ∑ a ∈ s, ∑ b ∈ s, ∑ c ∈ s, x c a b ^ 2 = n := by rw [← n1]; sums [2, 0, 1]; /-> x✝⁴ : x✝⁵ ∈ s;  x✝² : x✝³ ∈ s;  x✝ : x✝¹ ∈ s  ⊢ x x✝⁵ x✝³ x✝¹ ^ 2 = x x✝⁵ x✝³ x✝¹ ^ 2 -/ rfl
    have n2 : ∑ a ∈ s, ∑ b ∈ s, ∑ c ∈ s, x a c b ^ 2 = n := by rw [← n1]; sums [0, 2, 1]; rfl
    have A : ∀ {u v : ι → ι → ι → ℝ} {F : ι → ι → ι → ι → ℝ}, ∑ a ∈ s, ∑ b ∈ s, ∑ c ∈ s, u a b c ^ 2 = n → ∑ a ∈ s, ∑ b ∈ s, ∑ c ∈ s, v a b c ^ 2 = n →
        ∑ o ∈ s, ∑ a ∈ s, ∑ b ∈ s, ∑ c ∈ s, F o a b c ^ 2 = H ^ 2 → |Q s S u v F| ≤ 1.001 * H * n := fun {u v F} hu hv hF => by
      --> u v : ι → ι → ι → ℝ;  F : ι → ι → ι → ι → ℝ;  hu : ∑ a ∈ s, ∑ b ∈ s, ∑ c ∈ s, u a b c ^ 2 = n
      --> hv : ∑ a ∈ s, ∑ b ∈ s, ∑ c ∈ s, v a b c ^ 2 = n
      --> hF : ∑ o ∈ s, ∑ a ∈ s, ∑ b ∈ s, ∑ c ∈ s, F o a b c ^ 2 = H ^ 2  ⊢ |Q s S u v F| ≤ 1.001 * H * n
      refine le_of_eq_of_le (congrArg _ ?_) (schur s (s ×ˢ s) S (fun p q => F p.1 p.2 q.1 q.2) h.symS row H0 (by simp only [sum_product, hF, le_rfl])
        (fun x p => u p.1 p.2 x) (fun x p => v p.1 p.2 x) (by rw [sum_comm, sum_product, hu]) (by rw [sum_comm, sum_product, hv]))
      --> ⊢ Q s S u v F = ∑ x ∈ s, ∑ y ∈ s, S x y * ∑ p ∈ s ×ˢ s, ∑ q ∈ s ×ˢ s, F p.1 p.2 q.1 q.2 * (u p.1 p.2 x * v q.1 q.2 y)
      simp only [Q, sum_product, mul_sum]; sums [2, 5, 0, 1, 3, 4]; /-> x✝¹⁰ : x✝¹¹ ∈ s;  x✝⁸ : x✝⁹ ∈ s;  x✝⁶ : x✝⁷ ∈ s;  x✝⁴ : x✝⁵ ∈ s;  x✝² : x✝³ ∈ s;  x✝ : x✝¹ ∈ s  ⊢ u x✝⁷ x✝⁵ x✝¹¹ * v x✝³ x✝¹ x✝⁹ * (S x✝¹¹ x✝⁹ * F x✝⁷ x✝⁵ x✝³ x✝¹) = S x✝¹¹ x✝⁹ * (F x✝⁷ x✝⁵ x✝³ x✝¹ * (u x✝⁷ x✝⁵ x✝¹¹ * v x✝³ x✝¹ x✝⁹)) -/ ring
    have B : ∀ {u v : ι → ι → ι → ℝ}, ∑ a ∈ s, ∑ b ∈ s, ∑ c ∈ s, u a b c ^ 2 = n → ∑ a ∈ s, ∑ b ∈ s, ∑ c ∈ s, v a b c ^ 2 = n →
        |Q s S u v fun a b c d => S b d * γ a c| ≤ 1.001 * 1.001 * N * n := fun {u v} hu hv => by
      --> u v : ι → ι → ι → ℝ;  hu : ∑ a ∈ s, ∑ b ∈ s, ∑ c ∈ s, u a b c ^ 2 = n
      --> hv : ∑ a ∈ s, ∑ b ∈ s, ∑ c ∈ s, v a b c ^ 2 = n
      --> ⊢ |Q s S u v fun a b c d => S b d * γ a c| ≤ 1.001 * 1.001 * N * n
      refine le_of_eq_of_le (congrArg _ ?_) (schur (s ×ˢ s) s (fun p q => S p.1 q.1 * S p.2 q.2) γ (fun p q => by rw [h.symS, h.symS p.2])
        (fun p hp => by
          --> p : ι × ι;  hp : p ∈ s ×ˢ s  ⊢ ∑ y ∈ s ×ˢ s, |S p.1 y.1 * S p.2 y.2| ≤ 1.001 * 1.001
          simp only [sum_product, abs_mul, ← sum_mul_sum]
          --> ⊢ (∑ i ∈ s, |S p.1 i|) * ∑ j ∈ s, |S p.2 j| ≤ 1.001 * 1.001
          exact mul_le_mul (row _ (mem_product.1 hp).1) (row _ (mem_product.1 hp).2) (by positivity) (by norm_num)) N0
        (by rw [sq N, sum_mul_sum]; gcongr; /-> p : ι;  a✝¹ : p ∈ s;  q : ι;  a✝ : q ∈ s  ⊢ γ p q ^ 2 ≤ γ p p * γ q q -/ exact h.cs _ _)
        (fun p x => u x p.1 p.2) (fun p x => v x p.1 p.2) (by rw [sum_comm]; simp only [sum_product, hu]) (by rw [sum_comm]; /-> ⊢ ∑ y ∈ s, ∑ x ∈ s ×ˢ s, v y x.1 x.2 ^ 2 = n -/ simp only [sum_product, hv]))
      --> ⊢ (Q s S u v fun a b c d => S b d * γ a c) = ∑ x ∈ s ×ˢ s, ∑ y ∈ s ×ˢ s, S x.1 y.1 * S x.2 y.2 * ∑ p ∈ s, ∑ q ∈ s, γ p q * (u p x.1 x.2 * v q y.1 y.2)
      simp only [Q, sum_product, mul_sum]; sums [1, 2, 4, 5, 0, 3]; /-> x✝¹⁰ : x✝¹¹ ∈ s;  x✝⁸ : x✝⁹ ∈ s;  x✝⁶ : x✝⁷ ∈ s;  x✝⁴ : x✝⁵ ∈ s;  x✝² : x✝³ ∈ s;  x✝ : x✝¹ ∈ s  ⊢ u x✝³ x✝¹¹ x✝⁹ * v x✝¹ x✝⁷ x✝⁵ * (S x✝⁹ x✝⁵ * (S x✝¹¹ x✝⁷ * γ x✝³ x✝¹)) = S x✝¹¹ x✝⁷ * S x✝⁹ x✝⁵ * (γ x✝³ x✝¹ * (u x✝³ x✝¹¹ x✝⁹ * v x✝¹ x✝⁷ x✝⁵)) -/ ring
    have hX : ∑ a ∈ s, ∑ b ∈ s, ∑ c ∈ s, ∑ d ∈ s, Γ b c a d ^ 2 = H ^ 2 := by rw [← hH]; sums [1, 2, 0, 3]; /-> x✝⁶ : x✝⁷ ∈ s;  x✝⁴ : x✝⁵ ∈ s;  x✝² : x✝³ ∈ s;  x✝ : x✝¹ ∈ s  ⊢ Γ x✝⁷ x✝⁵ x✝³ x✝¹ ^ 2 = Γ x✝⁷ x✝⁵ x✝³ x✝¹ ^ 2 -/ rfl
    have hY : ∑ a ∈ s, ∑ b ∈ s, ∑ c ∈ s, ∑ d ∈ s, Γ b c d a ^ 2 = H ^ 2 := by rw [← hH]; sums [1, 2, 3, 0]; rfl
    unfold Tform
    linarith [(abs_le.1 (A n0 n0 hH)).2, (abs_le.1 (A n1 n1 hX)).2, (abs_le.1 (A n2 n2 hY)).1, (abs_le.1 (A n1 n2 hX)).1,
      (abs_le.1 (A n2 n1 hX)).1, (abs_le.1 (B n1 n1)).2, (abs_le.1 (B n1 n2)).1]
  have K : ∀ o ∈ s, ∑ a ∈ s, ∑ b ∈ s, ∑ c ∈ s, Γ o a b c ^ 2 ≤ (6.006 * H + 3.006003 * N) * γ o o := fun o ho => by
    --> ho✝ : o✝ ∈ s  ⊢ ∑ a ∈ s, ∑ b ∈ s, ∑ c ∈ s, Γ o a b c ^ 2 ≤ (6.006 * H + 3.006003 * N) * γ o o
    generalize n1 : ∑ a ∈ s, ∑ b ∈ s, ∑ c ∈ s, Γ o a b c ^ 2 = n
    --> n : ℝ;  n1 : ∑ a ∈ s, ∑ b ∈ s, ∑ c ∈ s, Γ o a b c ^ 2 = n  ⊢ n ≤ (6.006 * H + 3.006003 * N) * γ o o
    have n2 : ∑ a ∈ s, ∑ b ∈ s, ∑ c ∈ s, Γ o a c b ^ 2 = n := by rw [← n1]; sums [0, 2, 1]; /-> x✝⁴ : x✝⁵ ∈ s;  x✝² : x✝³ ∈ s;  x✝ : x✝¹ ∈ s  ⊢ Γ o x✝⁵ x✝³ x✝¹ ^ 2 = Γ o x✝⁵ x✝³ x✝¹ ^ 2 -/ rfl
    have := discrim_le_zero (a := γ o o) (b := 2 * n) (c := (6.006 * H + 3.006003 * N) * n) fun t => by
      --> t : ℝ  ⊢ 0 ≤ γ o o * (t * t) + 2 * n * t + (6.006 * H + 3.006003 * N) * n
      have a := T2 h (fun a b c => Γ o a c b) (fun a => if a = o then t else 0) fun _ => 0
      have b := T fun a b c => Γ o a c b
      --> b : (Tform s S γ Γ (fun a b o_1 => Γ o o_1 b a) (fun a b c => Γ o a c b) fun a b o_1 => Γ o a b o_1) ≤ (6.006 * H + 3.006003 * N) * ∑ a ∈ s, ∑ b ∈ s, ∑ c ∈ s, Γ o a c b ^ 2
      have c : Cr s (fun a => if a = o then t else 0) (fun a b c => Γ o a c b) Γ = t * n := by
        simp [Cr, ho, ← n2, mul_sum, sq, mul_assoc]
      rw [c] at a; rw [n2] at b
      --> b : … ≤ (6.006 * H + 3.006003 * N) * n
      simp [Cr, ho] at a; /-> a : 0 ≤ (Tform s S γ Γ (fun a b o_1 => Γ o o_1 b a) (fun a b c => Γ o a c b) fun a b o_1 => Γ o a b o_1) + 2 * (t * n) + t * t * γ o o -/ linarith
    --> this : discrim (γ o o) (2 * n) ((6.006 * H + 3.006003 * N) * n) ≤ 0
    have p : 0 ≤ (6.006 * H + 3.006003 * N) * γ o o := mul_nonneg (by positivity) (h.diag o)
    unfold discrim at this
    --> this : (2 * n) ^ 2 - 4 * γ o o * ((6.006 * H + 3.006003 * N) * n) ≤ 0
    by_contra! k; /-> k : (6.006 * H + 3.006003 * N) * γ o o < n  ⊢ False -/ nlinarith [mul_pos (p.trans_lt k) (sub_pos.2 k)]
  have := sum_le_sum K
  --> this : ∑ i ∈ s, ∑ a ∈ s, ∑ b ∈ s, ∑ c ∈ s, Γ i a b c ^ 2 ≤ ∑ i ∈ s, (6.006 * H + 3.006003 * N) * γ i i
  rw [hH, ← mul_sum] at this
  --> this : H ^ 2 ≤ (6.006 * H + 3.006003 * N) * ∑ i ∈ s, γ i i
  have : H ≤ 6.48 * N := by by_contra! k; /-> k : 6.48 * N < H  ⊢ False -/ nlinarith [mul_pos (sub_pos.2 k) (show 0 < H + 0.474 * N by linarith), sq_nonneg N]
  exact (K o ho).trans (mul_le_mul_of_nonneg_right (by linarith) (h.diag o))

/-- The two-body moments have a Hilbert-Schmidt norm that is only linear in the number of particles. -/
theorem bound (h : IsPos s S γ Γ) (row : ∀ x ∈ s, ∑ y ∈ s, |S x y| ≤ 1.001) (ε : ι → ℝ) (hε : ∀ a ∈ s, 0 ≤ ε a) :
    ∑ a ∈ s, ∑ b ∈ s, ∑ c ∈ s, ∑ d ∈ s, (ε a + ε b + ε c + ε d) * Γ a b c d ^ 2 ≤ 168 * (∑ a ∈ s, γ a a) * ∑ a ∈ s, ε a * γ a a := by
  generalize e0 : ∑ a ∈ s, ∑ b ∈ s, ∑ c ∈ s, ∑ d ∈ s, ε a * Γ a b c d ^ 2 = E
  --> E : ℝ;  e0 : ∑ a ∈ s, ∑ b ∈ s, ∑ c ∈ s, ∑ d ∈ s, ε a * Γ a b c d ^ 2 = E
  have e1 : ∑ a ∈ s, ∑ b ∈ s, ∑ c ∈ s, ∑ d ∈ s, ε b * Γ a b c d ^ 2 = E := by rw [← e0]; sums [1, 0, 3, 2]; /-> x✝⁷ : ι;  x✝⁶ : x✝⁷ ∈ s;  x✝⁵ : ι;  x✝⁴ : x✝⁵ ∈ s;  x✝³ : ι;  x✝² : x✝³ ∈ s;  x✝¹ : ι;  x✝ : x✝¹ ∈ s  ⊢ ε x✝⁷ * Γ x✝⁵ x✝⁷ x✝¹ x✝³ ^ 2 = ε x✝⁷ * Γ x✝⁷ x✝⁵ x✝³ x✝¹ ^ 2 -/ rw [h.sym1]
  have e2 : ∑ a ∈ s, ∑ b ∈ s, ∑ c ∈ s, ∑ d ∈ s, ε c * Γ a b c d ^ 2 = E := by rw [← e0]; sums [2, 3, 0, 1]; /-> x✝⁷ : ι;  x✝⁶ : x✝⁷ ∈ s;  x✝⁵ : ι;  x✝⁴ : x✝⁵ ∈ s;  x✝³ : ι;  x✝² : x✝³ ∈ s;  x✝¹ : ι;  x✝ : x✝¹ ∈ s  ⊢ ε x✝⁷ * Γ x✝³ x✝¹ x✝⁷ x✝⁵ ^ 2 = ε x✝⁷ * Γ x✝⁷ x✝⁵ x✝³ x✝¹ ^ 2 -/ rw [h.sym2]
  have e3 : ∑ a ∈ s, ∑ b ∈ s, ∑ c ∈ s, ∑ d ∈ s, ε d * Γ a b c d ^ 2 = E := by rw [← e1]; sums [2, 3, 0, 1]; /-> x✝⁷ : ι;  x✝⁶ : x✝⁷ ∈ s;  x✝⁵ : ι;  x✝⁴ : x✝⁵ ∈ s;  x✝³ : ι;  x✝² : x✝³ ∈ s;  x✝¹ : ι;  x✝ : x✝¹ ∈ s  ⊢ ε x✝⁵ * Γ x✝³ x✝¹ x✝⁷ x✝⁵ ^ 2 = ε x✝⁵ * Γ x✝⁷ x✝⁵ x✝³ x✝¹ ^ 2 -/ rw [h.sym2]
  have : E ≤ 42 * (∑ a ∈ s, γ a a) * ∑ a ∈ s, ε a * γ a a := by
    rw [← e0, mul_sum _ fun a => ε a * γ a a]
    --> ⊢ ∑ a ∈ s, ∑ b ∈ s, ∑ c ∈ s, ∑ d ∈ s, ε a * Γ a b c d ^ 2 ≤ ∑ i ∈ s, (42 * ∑ a ∈ s, γ a a) * (ε i * γ i i)
    refine sum_le_sum fun a ha => ?_
    --> a : ι;  ha : a ∈ s
    --> ⊢ ∑ b ∈ s, ∑ c ∈ s, ∑ d ∈ s, ε a * Γ a b c d ^ 2 ≤ (42 * ∑ a ∈ s, γ a a) * (ε a * γ a a)
    simp only [← mul_sum]; /-> ⊢ ε a * ∑ i ∈ s, ∑ i_1 ∈ s, ∑ i_2 ∈ s, Γ a i i_1 i_2 ^ 2 ≤ (42 * ∑ a ∈ s, γ a a) * (ε a * γ a a) -/ linarith [mul_le_mul_of_nonneg_left (leg h row a ha) (hε a ha)]
  simp only [add_mul, sum_add_distrib]; /-> ⊢ ∑ x ∈ s, ∑ x_1 ∈ s, ∑ x_2 ∈ s, ∑ x_3 ∈ s, ε x * Γ x x_1 x_2 x_3 ^ 2 + ∑ x ∈ s, ∑ x_1 ∈ s, ∑ x_2 ∈ s, ∑ x_3 ∈ s, ε x_1 * Γ x x_1 x_2 x_3 ^ 2 + ∑ x ∈ s, ∑ x_1 ∈ s, ∑ x_2 ∈ s, ∑ x_3 ∈ s, ε x_2 * Γ x x_1 x_2 x_3 ^ 2 + ∑ x ∈ s, ∑ x_1 ∈ s, ∑ x_2 ∈ s, ∑ x_3 ∈ s, ε x_3 * Γ x x_1 x_2 x_3 ^ 2 ≤ … -/ linarith

end HS
end HS

namespace Facts
def basic (h : Facts) := h.1
def cgsym (h : Facts) := h.2.1
def orthog (h : Facts) := h.2.2.1
def zero (h : Facts) := h.2.2.2.1
def rota (h : Facts) := h.2.2.2.2.1
def sixj (h : Facts) := h.2.2.2.2.2.1
def degs (h : Facts) := h.2.2.2.2.2.2.1
def pols (h : Facts) := h.2.2.2.2.2.2.2.1
def sqs (h : Facts) := h.2.2.2.2.2.2.2.2.1
def ygr (h : Facts) := h.2.2.2.2.2.2.2.2.2.1
def ladder (h : Facts) := h.2.2.2.2.2.2.2.2.2.2.1
def widths (h : Facts) := h.2.2.2.2.2.2.2.2.2.2.2.1
def tu (h : Facts) := h.2.2.2.2.2.2.2.2.2.2.2.2.1
def rows (h : Facts) := h.2.2.2.2.2.2.2.2.2.2.2.2.2.1
def kaps (h : Facts) := h.2.2.2.2.2.2.2.2.2.2.2.2.2.2.1
def qs (h : Facts) := h.2.2.2.2.2.2.2.2.2.2.2.2.2.2.2.1
def moshi (h : Facts) := h.2.2.2.2.2.2.2.2.2.2.2.2.2.2.2.2.1
def psdv (h : Facts) := h.2.2.2.2.2.2.2.2.2.2.2.2.2.2.2.2.2.1
def wvs (h : Facts) := h.2.2.2.2.2.2.2.2.2.2.2.2.2.2.2.2.2.2.1
def small (h : Facts) := h.2.2.2.2.2.2.2.2.2.2.2.2.2.2.2.2.2.2.2.1
def tail (h : Facts) := h.2.2.2.2.2.2.2.2.2.2.2.2.2.2.2.2.2.2.2.2.1
def final (h : Facts) := h.2.2.2.2.2.2.2.2.2.2.2.2.2.2.2.2.2.2.2.2.2.1
end Facts

noncomputable section Named
open Finset
namespace Numerics

abbrev Ix := Σ _ : ℕ, ℕ
def SS : Finset Ix := (range no).sigma fun a => range (2 * ol a + 1)
theorem mem_SS {a x : ℕ} : (⟨a, x⟩ : Ix) ∈ SS ↔ a < no ∧ x < 2 * ol a + 1 := by simp only [SS, mem_sigma, mem_range]

theorem ol_lt (a : ℕ) : ol a < d + 1 := by unfold ol; /-> ⊢ min (odata 0 a) d < d + 1 -/ omega
theorem g_pos (l m : ℕ) : 0 < g l m := by unfold g; split_ifs with h; /-> h : 0 < gdata l m  ⊢ 0 < gdata l m -/ exacts [h, one_pos]
theorem g_ne (l m : ℕ) : g l m ≠ 0 := (g_pos l m).ne'
theorem Sr_zero {a b : ℕ} (h : ol a ≠ ol b) : Sr a b = 0 := by simp [Sr, h]

theorem cg_zero (h : Facts) {l x y : ℕ} (hl : l < d + 1) (hx : x ∈ range (2 * l + 1)) (hy : y ∈ range (2 * l + 1)) :
    cg 0 l l 0 x y = if x = y then kz l / g l x else 0 := by
  rw [eq_div_of_mul_eq (g_ne l x) ((h.zero.2 l hl).2 x (mem_range.1 hx) y (mem_range.1 hy)), ite_div, zero_div]

/-- The rotation-invariant parts of two-body and one-body moments. -/
def Red (F : Ix → Ix → Ix → Ix → ℝ) (J a b c e : ℕ) : ℝ :=
  ∑ x ∈ range (2 * ol a + 1), ∑ y ∈ range (2 * ol b + 1), ∑ z ∈ range (2 * ol c + 1), ∑ w ∈ range (2 * ol e + 1),
    inv4 (ol a) (ol b) (ol c) (ol e) J x y z w * F ⟨a, x⟩ ⟨b, y⟩ ⟨c, z⟩ ⟨e, w⟩
def gr (γ : Ix → Ix → ℝ) (b e : ℕ) : ℝ := if ol b = ol e then ∑ y ∈ range (2 * ol b + 1), (g (ol b) y)⁻¹ * γ ⟨b, y⟩ ⟨e, y⟩ else 0

def Pr (W : ℕ → ℕ → ℕ → ℕ → ℕ → ℝ) (F : Ix → Ix → Ix → Ix → ℝ) : ℝ :=
  ∑ J ∈ range (d + 1), ∑ a ∈ range no, ∑ b ∈ range no, ∑ c ∈ range no, ∑ e ∈ range no, W J a b c e * Red F J a b c e
def P1 (t : ℕ → ℕ → ℝ) (γ : Ix → Ix → ℝ) : ℝ := ∑ b ∈ range no, ∑ e ∈ range no, t b e * gr γ b e

/-- A moment with a derivative on its first orbital. -/
def Dv (Γ : Ix → Ix → Ix → Ix → ℝ) (j : ℕ) (i k l m : Ix) : ℝ :=
  ∑ a ∈ range no, ∑ x ∈ range (2 * ol a + 1), kap i.1 a * dip (ol i.1) (ol a) i.2 j x * Γ ⟨a, x⟩ k l m

theorem orth_eq (h : Facts) {a b J K M N : ℕ} (ha : a < d + 1) (hb : b < d + 1) (hJ : J < d + 1) (hK : K < d + 1)
    (hM : M ∈ range (2 * J + 1)) (hN : N ∈ range (2 * K + 1)) : orth a b J K M N = if J = K ∧ M = N then tau a b J / g J M else 0 := by
  rw [eq_div_of_mul_eq (g_ne J M) (h.orthog a ha b hb J hJ K hK M (mem_range.1 hM) N (mem_range.1 hN)), ite_div, zero_div]

end Numerics
end Named

noncomputable section Algebra
open Finset HS
namespace Numerics
set_option maxHeartbeats 1000000

theorem sg_eq (n : ℕ) : sg n = (-1) ^ n := by
  unfold sg; split_ifs with h
  · exact (Nat.even_iff.2 h).neg_one_pow.symm
  · exact (Nat.odd_iff.2 (by omega)).neg_one_pow.symm
theorem sg_mul (m n : ℕ) : sg m * sg n = sg (m + n) := by simp only [sg_eq, pow_add]
theorem sg_congr {m n : ℕ} (h : m % 2 = n % 2) : sg m = sg n := by simp only [sg, h]
theorem tri_iff {a b c : ℕ} : tri a b c = 1 ↔ a ≤ b + c ∧ b ≤ c + a ∧ c ≤ a + b := by
  unfold tri; /-> ⊢ (if a ≤ b + c ∧ b ≤ c + a ∧ c ≤ a + b then 1 else 0) = 1 ↔ a ≤ b + c ∧ b ≤ c + a ∧ c ≤ a + b -/ split_ifs with h <;> simp only [h] <;> simp
theorem cg_tri {a b c : ℕ} (h : ¬tri a b c = 1) (x y z) : cg a b c x y z = 0 := by simp [cg, h]

theorem cg_sym (h : Facts) (a b c x y z : ℕ) : cg a b c x y z = cg b c a y z x ∧ cg a b c x y z = sg (a + b + c) * cg b a c y x z := by
  by_cases k : a < d + 1 ∧ b < d + 1 ∧ c < d + 1 ∧ x < 2 * a + 1 ∧ y < 2 * b + 1 ∧ z < 2 * c + 1
  --> k : a < d + 1 ∧ b < d + 1 ∧ c < d + 1 ∧ x < 2 * a + 1 ∧ y < 2 * b + 1 ∧ z < 2 * c + 1
  · exact h.cgsym a k.1 b k.2.1 c k.2.2.1 x k.2.2.2.1 y k.2.2.2.2.1 z k.2.2.2.2.2
  --> k : ¬(a < d + 1 ∧ b < d + 1 ∧ c < d + 1 ∧ x < 2 * a + 1 ∧ y < 2 * b + 1 ∧ z < 2 * c + 1)
  · unfold cg; rw [if_neg (by omega), if_neg (by omega), if_neg (by omega)]; /-> ⊢ 0 = 0 ∧ 0 = sg (a + b + c) * 0 -/ simp

theorem cg_cyc (h : Facts) (a b c x y z : ℕ) : cg a b c x y z = cg b c a y z x := (cg_sym h ..).1
theorem cg_swap (h : Facts) (a b c x y z : ℕ) : cg a b c x y z = sg (a + b + c) * cg b a c y x z := (cg_sym h ..).2
theorem cg_rev (h : Facts) (a b c x y z : ℕ) : cg a b c x y z = sg (a + b + c) * cg c b a z y x := by
  rw [cg_swap h, cg_cyc h c]

variable {F G : Ix → Ix → Ix → Ix → ℝ} {W V : ℕ → ℕ → ℕ → ℕ → ℕ → ℝ}

theorem Red_swap34 (h : Facts) (F) (J a b c e) : Red (fun i j k l => F i j l k) J a b c e = sg (ol c + ol e + J) * Red F J a b e c := by
  simp only [Red, inv4, mul_sum, sum_mul]; sums [0, 1, 3, 2, 4]; rw [cg_swap h (ol c)]; ring
theorem Red_swap12 (h : Facts) (F) (J a b c e) : Red (fun i j k l => F j i k l) J a b c e = sg (ol a + ol b + J) * Red F J b a c e := by
  simp only [Red, inv4, mul_sum, sum_mul]; sums [1, 0, 2, 3, 4]; rw [cg_swap h (ol a)]; ring
theorem Red_tr (F) (J a b c e) : Red (fun i j k l => F k l i j) J a b c e = Red F J c e a b := by
  simp only [Red, inv4, mul_sum, sum_mul]; sums [2, 3, 0, 1, 4]; /-> x✝⁸ : x✝⁹ ∈ range (2 * ol c + 1);  x✝⁶ : x✝⁷ ∈ range (2 * ol e + 1);  x✝⁴ : x✝⁵ ∈ range (2 * ol a + 1);  x✝² : x✝³ ∈ range (2 * ol b + 1);  x✝ : x✝¹ ∈ range (2 * J + 1)  ⊢ g J x✝¹ * cg (ol a) (ol b) J x✝⁵ x✝³ x✝¹ * cg (ol c) (ol e) J x✝⁹ x✝⁷ x✝¹ * F ⟨c, x✝⁹⟩ ⟨e, x✝⁷⟩ ⟨a, x✝⁵⟩ ⟨b, x✝³⟩ = g J x✝¹ * cg (ol c) (ol e) J x✝⁹ x✝⁷ x✝¹ * cg (ol a) (ol b) J x✝⁵ x✝³ x✝¹ * F ⟨c, x✝⁹⟩ ⟨e, x✝⁷⟩ ⟨a, x✝⁵⟩ ⟨b, x✝³⟩ -/ ring

theorem Pr_add : Pr (fun J a b c e => W J a b c e + V J a b c e) F = Pr W F + Pr V F := by simp only [Pr, add_mul, sum_add_distrib]
theorem Pr_sub : Pr (fun J a b c e => W J a b c e - V J a b c e) F = Pr W F - Pr V F := by simp only [Pr, sub_mul, sum_sub_distrib]
theorem Pr_neg : Pr (fun J a b c e => -W J a b c e) F = -Pr W F := by simp only [Pr, neg_mul, sum_neg_distrib]
theorem Pr_mul (t : ℝ) : Pr (fun J a b c e => t * W J a b c e) F = t * Pr W F := by simp only [Pr, mul_assoc, mul_sum]
theorem Pr_add' : Pr W (fun a b c e => F a b c e + G a b c e) = Pr W F + Pr W G := by simp only [Pr, Red, mul_add, sum_add_distrib]
theorem Pr_sub' : Pr W (fun a b c e => F a b c e - G a b c e) = Pr W F - Pr W G := by simp only [Pr, Red, mul_sub, sum_sub_distrib]
theorem Pr_mul' (t : ℝ) : Pr W (fun a b c e => t * F a b c e) = t * Pr W F := by simp only [Pr, Red, mul_left_comm _ t, ← mul_sum]
theorem Pr_sum (s : Finset ℕ) (W : ℕ → ℕ → ℕ → ℕ → ℕ → ℕ → ℝ) : ∑ r ∈ s, Pr (W r) F = Pr (fun J a b c e => ∑ r ∈ s, W r J a b c e) F := by
  simp only [Pr, sum_mul]; sums [1, 2, 3, 4, 5, 0]; /-> x✝¹¹ : ℕ;  x✝¹⁰ : x✝¹¹ ∈ range (d + 1);  x✝⁹ : ℕ;  x✝⁸ : x✝⁹ ∈ range no;  x✝⁷ : ℕ;  x✝⁶ : x✝⁷ ∈ range no;  x✝⁵ : ℕ;  x✝⁴ : x✝⁵ ∈ range no;  x✝³ : ℕ;  x✝² : x✝³ ∈ range no;  x✝¹ : ℕ;  x✝ : x✝¹ ∈ s  ⊢ W x✝¹ x✝¹¹ x✝⁹ x✝⁷ x✝⁵ x✝³ * Red F x✝¹¹ x✝⁹ x✝⁷ x✝⁵ x✝³ = W x✝¹ x✝¹¹ x✝⁹ x✝⁷ x✝⁵ x✝³ * Red F x✝¹¹ x✝⁹ x✝⁷ x✝⁵ x✝³ -/ rfl

theorem Pr_swap34 (h : Facts) (W F) : Pr W (fun i j k l => F i j l k) = Pr (fun J a b c e => sg (ol e + ol c + J) * W J a b e c) F := by
  unfold Pr; sums [0, 1, 2, 4, 3]; rw [Red_swap34 h]; /-> x✝⁹ : ℕ;  x✝⁸ : x✝⁹ ∈ range (d + 1);  x✝⁷ : ℕ;  x✝⁶ : x✝⁷ ∈ range no;  x✝⁵ : ℕ;  x✝⁴ : x✝⁵ ∈ range no;  x✝³ : ℕ;  x✝² : x✝³ ∈ range no;  x✝¹ : ℕ;  x✝ : x✝¹ ∈ range no  ⊢ W x✝⁹ x✝⁷ x✝⁵ x✝¹ x✝³ * (sg (ol x✝¹ + ol x✝³ + x✝⁹) * Red F x✝⁹ x✝⁷ x✝⁵ x✝³ x✝¹) = … x✝⁹ x✝⁷ x✝⁵ x✝³ x✝¹ * Red F x✝⁹ x✝⁷ x✝⁵ x✝³ x✝¹ -/ ring

theorem Pr_swap (h : Facts) (W F) :
    Pr W (fun i j k l => F j i l k) = Pr (fun J a b c e => sg (ol a + ol b + ol c + ol e) * W J b a e c) F := by
  unfold Pr; peel_sum 0 J hJ; peel_sum 1 a ha; peel_sum 0 b hb; peel_sum 1 c hc; peel_sum 0 e he
  --> J : ℕ;  hJ : J ∈ range (d + 1);  a : ℕ;  ha : a ∈ range no;  b : ℕ;  hb : b ∈ range no;  c : ℕ
  --> hc : c ∈ range no;  e : ℕ;  he : e ∈ range no
  --> ⊢ W J b a e c * Red (fun i j k l => F j i l k) J b a e c = … J a b c e * Red F J a b c e
  rw [Red_swap34 h, Red_swap12 h, ← mul_assoc (sg _), sg_mul, sg_congr (n := ol a + ol b + ol c + ol e) (by omega)]; /-> ⊢ W J b a e c * (sg (ol a + ol b + ol c + ol e) * Red F J a b c e) = … -/ ring

theorem Pr_tr (W F) : Pr W (fun i j k l => F k l i j) = Pr (fun J a b c e => W J c e a b) F := by
  unfold Pr; sums [0, 3, 4, 1, 2]; /-> x✝⁹ : ℕ;  x✝⁸ : x✝⁹ ∈ range (d + 1);  x✝⁷ : ℕ;  x✝⁶ : x✝⁷ ∈ range no;  x✝⁵ : ℕ;  x✝⁴ : x✝⁵ ∈ range no;  x✝³ : ℕ;  x✝² : x✝³ ∈ range no;  x✝¹ : ℕ;  x✝ : x✝¹ ∈ range no  ⊢ W x✝⁹ x✝³ x✝¹ x✝⁷ x✝⁵ * Red (fun i j k l => F k l i j) x✝⁹ x✝³ x✝¹ x✝⁷ x✝⁵ = (fun J a b c e => W J c e a b) x✝⁹ x✝⁷ x✝⁵ x✝³ x✝¹ * Red F x✝⁹ x✝⁷ x✝⁵ x✝³ x✝¹ -/ rw [Red_tr]

theorem yg_zero {f J a b c e : ℕ} (k : ¬(oc a + oc b ≤ d ∧ oc c + oc e ≤ d)) : yg f J a b c e = 0 := by
  simp only [yg, yr, yt, ← and_assoc, k]; simp

theorem ol_le (h : Facts) {a : ℕ} (ha : a ∈ range no) : ol a ≤ oc a ∧ oc a ≤ d := by
  have := h.degs a (mem_range.1 ha); unfold deg at this; /-> this : 2 * orad a + ol a ≤ oc a ∧ oc a ≤ d ∧ oe a < ne -/ omega

theorem Pr_rot (h : Facts) (f F) : Pr (yg f) (fun i j k l => F j k l i) = Pr (turn f) F := by
  have : Pr (turn f) F = ∑ J ∈ range (d + 1), ∑ a ∈ range no, ∑ b ∈ range no, ∑ c ∈ range no, ∑ e ∈ range no,
      yg f J a b c e * ∑ K ∈ range (d + 1), rot (ol a) (ol b) (ol c) (ol e) J K * Red F K b c e a := by
    simp only [Pr, turn, skip_zero, sum_mul, mul_sum]; sums [5, 4, 1, 2, 3, 0]; /-> x✝¹⁰ : x✝¹¹ ∈ range (d + 1);  x✝⁸ : x✝⁹ ∈ range no;  x✝⁶ : x✝⁷ ∈ range no;  x✝⁴ : x✝⁵ ∈ range no;  x✝² : x✝³ ∈ range no;  x✝ : x✝¹ ∈ range (d + 1)  ⊢ rot (ol x✝⁹) (ol x✝⁷) (ol x✝⁵) (ol x✝³) x✝¹¹ x✝¹ * yg f x✝¹¹ x✝⁹ x✝⁷ x✝⁵ x✝³ * Red F x✝¹ x✝⁷ x✝⁵ x✝³ x✝⁹ = yg f x✝¹¹ x✝⁹ x✝⁷ x✝⁵ x✝³ * (rot (ol x✝⁹) (ol x✝⁷) (ol x✝⁵) (ol x✝³) x✝¹¹ x✝¹ * Red F x✝¹ x✝⁷ x✝⁵ x✝³ x✝⁹) -/ ring
  rw [this, Pr]; peel_sum 0 J hJ; peel_sum 0 a ha; peel_sum 0 b hb; peel_sum 0 c hc; peel_sum 0 e he
  --> J : ℕ;  hJ : J ∈ range (d + 1);  a : ℕ;  ha : a ∈ range no;  b : ℕ;  hb : b ∈ range no;  c : ℕ
  --> hc : c ∈ range no;  e : ℕ;  he : e ∈ range no
  --> ⊢ yg f J a b c e * Red (fun i j k l => F j k l i) J a b c e = yg f J a b c e * ∑ K ∈ range (d + 1), rot (ol a) (ol b) (ol c) (ol e) J K * Red F K b c e a
  by_cases k : oc a + oc b ≤ d ∧ oc c + oc e ≤ d
  swap; /-> k : ¬(oc a + oc b ≤ d ∧ oc c + oc e ≤ d) -/ · simp [yg_zero k]
  --> k : oc a + oc b ≤ d ∧ oc c + oc e ≤ d
  have := ol_le h ha; have := ol_le h hb; have := ol_le h hc; have := ol_le h he
  --> this✝² : ol a ≤ oc a ∧ oc a ≤ d;  this✝¹ : ol b ≤ oc b ∧ oc b ≤ d;  this✝ : ol c ≤ oc c ∧ oc c ≤ d
  --> this : ol e ≤ oc e ∧ oc e ≤ d
  obtain ⟨r0, r⟩ := ((h.rota _ (ol_lt a) _ (ol_lt b) _ (ol_lt c) _ (ol_lt e)).resolve_left (by omega)).resolve_left (by omega) J (mem_range.1 hJ)
  --> r0 : rotn (ol a) (ol b) (ol c) (ol e) J (d + 1) ≠ 0
  --> r : ∀ x < 2 * ol a + 1, ∀ y < 2 * ol b + 1, ∀ z < 2 * ol c + 1, ∀ w < 2 * ol e + 1, rotn (ol a) (ol b) (ol c) (ol e) J (d + 1) * inv4 (ol a) (ol b) (ol c) (ol e) J x y z w = ∑ K ∈ range (d + 1), if rotn (ol a) (ol b) (ol c) (ol e) J K = 0 then 0 else rotn (ol a) (ol b) (ol c) (ol e) J K * inv4 (ol b) (ol c) (ol e) (ol a) K y z w x
  refine congrArg _ (Eq.symm ?_)
  --> ⊢ … = Red (fun i j k l => F j k l i) J a b c e
  simp only [Red, mul_sum]; peel_sum 4 x hx; peel_sum 1 y hy; peel_sum 1 z hz; peel_sum 1 w hw
  --> x : ℕ;  hx : x ∈ range (2 * ol a + 1);  y : ℕ;  hy : y ∈ range (2 * ol b + 1);  z : ℕ
  --> hz : z ∈ range (2 * ol c + 1);  w : ℕ;  hw : w ∈ range (2 * ol e + 1)
  --> ⊢ ∑ x_1 ∈ range (d + 1), rot (ol a) (ol b) (ol c) (ol e) J x_1 * (inv4 (ol b) (ol c) (ol e) (ol a) x_1 y z w x * F ⟨b, y⟩ ⟨c, z⟩ ⟨e, w⟩ ⟨a, x⟩) = inv4 (ol a) (ol b) (ol c) (ol e) J x y z w * F ⟨b, y⟩ ⟨c, z⟩ ⟨e, w⟩ ⟨a, x⟩
  apply mul_left_cancel₀ r0
  --> ⊢ rotn (ol a) (ol b) (ol c) (ol e) J (d + 1) * … = rotn (ol a) (ol b) (ol c) (ol e) J (d + 1) * (… * F ⟨b, y⟩ ⟨c, z⟩ ⟨e, w⟩ ⟨a, x⟩)
  rw [← mul_assoc, r x (mem_range.1 hx) y (mem_range.1 hy) z (mem_range.1 hz) w (mem_range.1 hw)]
  --> ⊢ … = (∑ K ∈ range (d + 1), if rotn (ol a) (ol b) (ol c) (ol e) J K = 0 then 0 else rotn (ol a) (ol b) (ol c) (ol e) J K * inv4 (ol b) (ol c) (ol e) (ol a) K y z w x) * F ⟨b, y⟩ ⟨c, z⟩ ⟨e, w⟩ ⟨a, x⟩
  simp only [skip_zero, mul_sum, sum_mul, rot]; sums [0]; /-> x✝ : x✝¹ ∈ range (d + 1)  ⊢ … * (rotn (ol a) (ol b) (ol c) (ol e) J x✝¹ / rotn (ol a) (ol b) (ol c) (ol e) J (d + 1) * (inv4 (ol b) (ol c) (ol e) (ol a) x✝¹ y z w x * F ⟨b, y⟩ ⟨c, z⟩ ⟨e, w⟩ ⟨a, x⟩)) = rotn (ol a) (ol b) (ol c) (ol e) J x✝¹ * inv4 (ol b) (ol c) (ol e) (ol a) x✝¹ y z w x * F ⟨b, y⟩ ⟨c, z⟩ ⟨e, w⟩ ⟨a, x⟩ -/ field_simp

def xt (J M : ℕ) (x : ℕ → ℕ → ℝ) (i j : Ix) : ℝ := x i.1 j.1 * cg (ol i.1) (ol j.1) J i.2 j.2 M

theorem Pr_yr (f F) : Pr (yr f) F = ∑ J ∈ range (d + 1), ∑ r ∈ range (rk f J), ∑ M ∈ range (2 * J + 1), g J M *
    ∑ i ∈ SS, ∑ j ∈ SS, ∑ k ∈ SS, ∑ l ∈ SS, xt J M (R f J · · r) i j * xt J M (R f J · · r) k l * F i j k l := by
  have : ∀ J a b c e, yr f J a b c e = ∑ r ∈ range (rk f J), R f J a b r * R f J c e r := fun J a b c e => by
    --> J a b c e : ℕ  ⊢ yr f J a b c e = ∑ r ∈ range (rk f J), R f J a b r * R f J c e r
    by_cases p : oc a + oc b ≤ d <;> by_cases q : oc c + oc e ≤ d <;> simp only [yr, R, p, q] <;> simp
  simp only [Pr, this, Red, inv4, SS, sum_sigma, xt]; simp only [sum_mul]; simp (maxSteps := 1000000) only [mul_sum]
  sums [0, 5, 10, 1, 6, 2, 7, 3, 8, 4, 9]; ring

theorem xt_zero (h : Facts) (x γ) : ∑ i ∈ SS, ∑ j ∈ SS, xt 0 0 x i j * γ i j = P1 (fun a b => x a b * kz (ol a)) γ := by
  simp only [SS, sum_sigma, xt, P1, gr]; peel_sum 0 a ha; peel_sum 1 b hb
  --> a : ℕ;  ha : a ∈ range no;  b : ℕ;  hb : b ∈ range no
  --> ⊢ ∑ x_1 ∈ range (2 * ol a + 1), ∑ x_2 ∈ range (2 * ol b + 1), x a b * cg (ol a) (ol b) 0 x_1 x_2 0 * γ ⟨a, x_1⟩ ⟨b, x_2⟩ = x a b * kz (ol a) * if ol a = ol b then ∑ y ∈ range (2 * ol a + 1), (g (ol a) y)⁻¹ * γ ⟨a, y⟩ ⟨b, y⟩ else 0
  split_ifs with k
  --> k : ol a = ol b  ⊢ … = x a b * kz (ol a) * …
  · rw [mul_sum, ← k]; peel_sum 0 y hy
    --> y : ℕ;  hy : y ∈ range (2 * ol a + 1)
    --> ⊢ ∑ x_1 ∈ range (2 * ol a + 1), x a b * cg (ol a) (ol a) 0 y x_1 0 * γ ⟨a, y⟩ ⟨b, x_1⟩ = x a b * kz (ol a) * ((g (ol a) y)⁻¹ * γ ⟨a, y⟩ ⟨b, y⟩)
    rw [sum_congr rfl fun z hz => by rw [← cg_cyc h, cg_zero h (ol_lt a) hy hz]]
    --> ⊢ ∑ z ∈ range (2 * ol a + 1), (x a b * if y = z then kz (ol a) / g (ol a) y else 0) * γ ⟨a, y⟩ ⟨b, z⟩ = …
    simp only [mul_ite, ite_mul, mul_zero, zero_mul, sum_ite_eq, hy, if_true]; /-> ⊢ x a b * (kz (ol a) / g (ol a) y) * γ ⟨a, y⟩ ⟨b, y⟩ = x a b * kz (ol a) * ((g (ol a) y)⁻¹ * γ ⟨a, y⟩ ⟨b, y⟩) -/ ring
  --> k : ¬ol a = ol b  ⊢ … = x a b * kz (ol a) * 0
  · simp [cg_tri (a := ol a) (b := ol b) (c := 0) (by rw [tri_iff]; /-> ⊢ ¬(ol a ≤ ol b + 0 ∧ ol b ≤ 0 + ol a ∧ 0 ≤ ol a + ol b) -/ omega)]

def tens (u : ℕ → ℕ → ℕ → ℝ) (i j k : Ix) : ℝ := u i.1 j.1 k.1 * cg (ol i.1) (ol j.1) (ol k.1) i.2 j.2 k.2
def ft (f : ℕ → ℝ) (i : Ix) : ℝ := if ol i.1 = 0 then f i.1 else 0

theorem uu_zero {a b o : ℕ} (k : ¬(oc a + oc b + oc o ≤ d ∧ (ol a + ol b + ol o) % 2 = 0)) (f r) : uu f a b o r = 0 := by
  unfold uu cc; /-> ⊢ (if f = 0 then if oc o + oc a + oc b ≤ d ∧ (ol o + ol a + ol b) % 2 = 0 then cubicdata o a b r else 0 else if f = 1 then if oc a + oc b + oc o ≤ d ∧ (ol a + ol b + ol o) % 2 = 0 then cubicdata a b o r else 0 else if oc a + oc o + oc b ≤ d ∧ (ol a + ol o + ol b) % 2 = 0 then cubicdata a o b r else 0) = 0 -/ split_ifs <;> first | rfl | omega

theorem uu_sg (f a b o r) : uu f a b o r * sg (ol a + ol b + ol o) = uu f a b o r := by
  unfold sg; split_ifs with k
  --> k : (ol a + ol b + ol o) % 2 = 0  ⊢ uu f a b o r * 1 = uu f a b o r
  · simp
  --> k : ¬(ol a + ol b + ol o) % 2 = 0  ⊢ uu f a b o r * -1 = uu f a b o r
  · simp [uu_zero fun h => k h.2]

theorem Cr_eq (h : Facts) (f t F) : ∑ r ∈ range nt, Cr SS (ft (lin f · r)) (tens (uu t · · · r)) F = Pr (cross f t) F := by
  symm; unfold Pr; pull_sum 1
  --> ⊢ ∑ y ∈ range no, ∑ x ∈ range (d + 1), ∑ b ∈ range no, ∑ c ∈ range no, ∑ e ∈ range no, cross f t x y b c e * Red F x y b c e = …
  symm; simp only [Cr, SS, sum_sigma, tens, ft]; peel_sum 1 s hs
  --> s : ℕ;  hs : s ∈ range no  ⊢ (long)
  by_cases k : ol s = 0
  swap; /-> k : ¬ol s = 0  ⊢ (long) -/ · simp [cross, k]
  --> k : ol s = 0  ⊢ (long)
  symm; pull_sum 1; symm; peel_sum 2 a ha
  --> a : ℕ;  ha : a ∈ range no
  --> ⊢ ∑ x ∈ range nt, ∑ x_1 ∈ range (2 * ol s + 1), ∑ x_2 ∈ range (2 * ol a + 1), ∑ x_3 ∈ range no, ∑ x_4 ∈ range (2 * ol x_3 + 1), ∑ x_5 ∈ range no, ∑ x_6 ∈ range (2 * ol x_5 + 1), (if ol s = 0 then lin f s x else 0) * (uu t a x_3 x_5 x * cg (ol a) (ol x_3) (ol x_5) x_2 x_4 x_6) * F ⟨s, x_1⟩ ⟨a, x_2⟩ ⟨x_5, x_6⟩ ⟨x_3, x_4⟩ = ∑ x ∈ range (d + 1), ∑ c ∈ range no, ∑ e ∈ range no, cross f t x s a c e * Red F x s a c e
  rw [sum_eq_single_of_mem (s := range (d + 1)) (ol a) (mem_range.2 (ol_lt a)) fun J _ hJ => by simp [cross, hJ.symm]]
  --> ⊢ … = ∑ c ∈ range no, ∑ e ∈ range no, cross f t (ol a) s a c e * Red F (ol a) s a c e
  simp only [cross, Red, k, and_self, if_true, mul_zero, zero_add, sum_range_one]; simp only [sum_mul]; simp only [mul_sum]
  peel_sum 4 o ho; peel_sum 2 b hb; peel_sum 0 r hr; peel_sum 0 x hx; peel_sum 1 z hz; peel_sum 0 y hy
  --> o : ℕ;  ho : o ∈ range no;  b : ℕ;  hb : b ∈ range no;  r : ℕ;  hr : r ∈ range nt;  x : ℕ
  --> hx : x ∈ range (2 * ol a + 1);  z : ℕ;  hz : z ∈ range (2 * ol o + 1);  y : ℕ
  --> hy : y ∈ range (2 * ol b + 1)
  --> ⊢ lin f s r * (uu t a b o r * cg (ol a) (ol b) (ol o) x y z) * F ⟨s, 0⟩ ⟨a, x⟩ ⟨o, z⟩ ⟨b, y⟩ = lin f s r * uu t a b o r / kz (ol a) * (inv4 0 (ol a) (ol o) (ol b) (ol a) 0 x z y * F ⟨s, 0⟩ ⟨a, x⟩ ⟨o, z⟩ ⟨b, y⟩)
  rw [inv4, sum_congr rfl fun M hM => by rw [cg_zero h (ol_lt a) hx hM]]
  --> ⊢ … = … * ((∑ M ∈ range (2 * ol a + 1), (g (ol a) M * if x = M then kz (ol a) / g (ol a) x else 0) * cg (ol o) (ol b) (ol a) z y M) * F ⟨s, 0⟩ ⟨a, x⟩ ⟨o, z⟩ ⟨b, y⟩)
  simp only [mul_ite, ite_mul, mul_zero, zero_mul, sum_ite_eq, hx, if_true]
  --> ⊢ … = … * (g (ol a) x * (kz (ol a) / g (ol a) x) * cg (ol o) (ol b) (ol a) z y x * F ⟨s, 0⟩ ⟨a, x⟩ ⟨o, z⟩ ⟨b, y⟩)
  rw [cg_rev h (ol a), ← mul_assoc (uu _ _ _ _ _), uu_sg]
  --> ⊢ lin f s r * (uu t a b o r * cg (ol o) (ol b) (ol a) z y x) * F ⟨s, 0⟩ ⟨a, x⟩ ⟨o, z⟩ ⟨b, y⟩ = …
  have := (h.zero.2 _ (ol_lt a)).1; have := g_ne (ol a) x; /-> this✝ : kz (ol a) ≠ 0;  this : g (ol a) x ≠ 0 -/ field_simp

theorem ft_eq (h : Facts) (f γ) : ∑ i ∈ SS, ∑ j ∈ SS, ft f i * ft f j * γ i j = P1 (fun a b => if ol a = 0 then f a * f b else 0) γ := by
  simp only [SS, sum_sigma, ft, P1, gr]; peel_sum 0 a ha; peel_sum 1 b hb
  --> a : ℕ;  ha : a ∈ range no;  b : ℕ;  hb : b ∈ range no
  --> ⊢ ∑ x ∈ range (2 * ol a + 1), ∑ x_1 ∈ range (2 * ol b + 1), ((if ol a = 0 then f a else 0) * if ol b = 0 then f b else 0) * γ ⟨a, x⟩ ⟨b, x_1⟩ = (if ol a = 0 then f a * f b else 0) * if ol a = ol b then ∑ y ∈ range (2 * ol a + 1), (g (ol a) y)⁻¹ * γ ⟨a, y⟩ ⟨b, y⟩ else 0
  by_cases p : ol a = 0 <;> by_cases q : ol b = 0 <;> simp [p, q, h.zero.1, eq_comm (a := 0)]

/-- The overlaps of the orbitals. -/
def IsS (S : Ix → Ix → ℝ) : Prop := ∀ a ∈ range no, ∀ b ∈ range no, ∀ x ∈ range (2 * ol a + 1), ∀ y ∈ range (2 * ol b + 1),
  S ⟨a, x⟩ ⟨b, y⟩ = if x = y then Sr a b * g (ol a) x else 0

variable {S γ : Ix → Ix → ℝ} {Γ : Ix → Ix → Ix → Ix → ℝ}

theorem IsS.sum (hS : IsS S) {a b : ℕ} (ha : a ∈ range no) (hb : b ∈ range no) (f : ℕ → ℕ → ℕ → ℝ) :
    ∑ x ∈ range (2 * ol a + 1), ∑ y ∈ range (2 * ol b + 1), S ⟨a, x⟩ ⟨b, y⟩ * f (ol b) x y =
      Sr a b * ∑ x ∈ range (2 * ol a + 1), g (ol a) x * f (ol a) x x := by
  rw [mul_sum]; peel_sum 0 x hx
  --> x : ℕ;  hx : x ∈ range (2 * ol a + 1)
  --> ⊢ ∑ y ∈ range (2 * ol b + 1), S ⟨a, x⟩ ⟨b, y⟩ * f (ol b) x y = Sr a b * (g (ol a) x * f (ol a) x x)
  rw [sum_congr rfl fun y hy => by rw [hS a ha b hb x hx y hy]]
  --> ⊢ ∑ y ∈ range (2 * ol b + 1), (if x = y then Sr a b * g (ol a) x else 0) * f (ol b) x y = …
  by_cases k : ol a = ol b
  --> k : ol a = ol b
  · simp only [← k, ite_mul, zero_mul, sum_ite_eq, hx, if_true]; /-> ⊢ Sr a b * g (ol a) x * f (ol a) x x = Sr a b * (g (ol a) x * f (ol a) x x) -/ ring
  --> k : ¬ol a = ol b
  · simp [Sr_zero k]

theorem Q_eq (hS : IsS S) (f t F) : ∑ r ∈ range nt, Q SS S (tens (uu f · · · r)) (tens (uu t · · · r)) F = Pr (yt f t) F := by
  have e1 : ∀ a b o r, us t a b o r = ∑ p ∈ range no, Sr o p * uu t a b p r := fun a b o r => by
    --> a b o r : ℕ  ⊢ us t a b o r = ∑ p ∈ range no, Sr o p * uu t a b p r
    unfold us; split_ifs with k
    --> k : oc a + oc b ≤ d
    --> ⊢ (∑ p ∈ range no, if ol o = ol p then Sr o p * uu t a b p r else 0) = ∑ p ∈ range no, Sr o p * uu t a b p r
    · peel_sum 0 p hp; split_ifs with l; /-> p : ℕ;  hp : p ∈ range no;  l : ol o = ol p  ⊢ Sr o p * uu t a b p r = Sr o p * uu t a b p r -/ exacts [rfl, by simp [Sr_zero l]]
    --> k : ¬oc a + oc b ≤ d  ⊢ 0 = ∑ p ∈ range no, Sr o p * uu t a b p r
    · exact (sum_eq_zero fun p _ => by rw [uu_zero (by omega), mul_zero]).symm
  have e2 : ∀ J a b c e, yt f t J a b c e = ∑ o ∈ range no, if ol o = J then ∑ r ∈ range nt, uu f a b o r * us t c e o r else 0 := fun J a b c e => by
    --> J a b c e : ℕ
    --> ⊢ yt f t J a b c e = ∑ o ∈ range no, if ol o = J then ∑ r ∈ range nt, uu f a b o r * us t c e o r else 0
    by_cases q : oc c + oc e ≤ d
    swap; /-> q : ¬oc c + oc e ≤ d -/ · simp only [yt, us, q]; simp
    --> q : oc c + oc e ≤ d
    have z : ∀ o, ¬(oc a + oc b + oc o ≤ d ∧ (ol a + ol b + ol o) % 2 = 0) → ∑ r ∈ range nt, uu f a b o r * us t c e o r = 0 :=
      fun o k => by simp [uu_zero k]
    unfold yt; split_ifs with k
    --> k : oc a + oc b ≤ d ∧ oc c + oc e ≤ d ∧ (ol a + ol b + J) % 2 = 0
    --> ⊢ (∑ o ∈ range no, if ol o = J ∧ oc a + oc b + oc o ≤ d then … else 0) = ∑ o ∈ range no, if ol o = J then ∑ r ∈ range nt, uu f a b o r * us t c e o r else 0
    · peel_sum 0 o ho; /-> o : ℕ;  ho : o ∈ range no  ⊢ (if ol o = J ∧ oc a + oc b + oc o ≤ d then … else 0) = … -/ split_ifs <;> first | rfl | omega | exact (z o (by omega)).symm
    --> k : ¬(oc a + oc b ≤ d ∧ oc c + oc e ≤ d ∧ (ol a + ol b + J) % 2 = 0)
    --> ⊢ 0 = ∑ o ∈ range no, if ol o = J then ∑ r ∈ range nt, uu f a b o r * us t c e o r else 0
    · refine (sum_eq_zero fun o _ => ?_).symm; split_ifs; /-> o : ℕ;  x✝ : o ∈ range no;  h✝ : ol o = J  ⊢ ∑ r ∈ range nt, uu f a b o r * us t c e o r = 0 -/ exacts [z o (by omega), rfl]
  have e3 : Pr (yt f t) F = ∑ a ∈ range no, ∑ b ∈ range no, ∑ c ∈ range no, ∑ e ∈ range no, ∑ o ∈ range no,
      (∑ r ∈ range nt, uu f a b o r * us t c e o r) * Red F (ol o) a b c e := by
    simp only [Pr, e2, sum_mul (range no)]; sums [1, 2, 3, 4, 5]
    --> x✝⁸ : x✝⁹ ∈ range no;  x✝⁶ : x✝⁷ ∈ range no;  x✝⁴ : x✝⁵ ∈ range no;  x✝² : x✝³ ∈ range no
    --> x✝ : x✝¹ ∈ range no
    --> ⊢ ∑ x ∈ range (d + 1), (if ol x✝¹ = x then ∑ r ∈ range nt, uu f x✝⁹ x✝⁷ x✝¹ r * us t x✝⁵ x✝³ x✝¹ r else 0) * Red F x x✝⁹ x✝⁷ x✝⁵ x✝³ = (∑ r ∈ range nt, uu f x✝⁹ x✝⁷ x✝¹ r * us t x✝⁵ x✝³ x✝¹ r) * Red F (ol x✝¹) x✝⁹ x✝⁷ x✝⁵ x✝³
    simp only [ite_mul, zero_mul, sum_ite_eq, mem_range, ol_lt, if_true]
  rw [e3]; simp only [e1, mul_sum]; simp only [sum_mul]; simp (maxSteps := 1000000) only [Q, SS, sum_sigma, Red, mul_sum, tens]
  peel_sum 1 a ha; peel_sum 2 b hb; peel_sum 5 c hc; peel_sum 6 e he; peel_sum 3 o ho; peel_sum 0 r hr; peel_sum 5 p hp
  --> a : ℕ;  ha : a ∈ range no;  b : ℕ;  hb : b ∈ range no;  c : ℕ;  hc : c ∈ range no;  e : ℕ
  --> he : e ∈ range no;  o : ℕ;  ho : o ∈ range no;  r : ℕ;  hr : r ∈ range nt;  p : ℕ;  hp : p ∈ range no
  --> ⊢ (long)
  peel_sum 0 x hx; peel_sum 0 y hy; peel_sum 1 z hz; peel_sum 1 w hw
  --> x : ℕ;  hx : x ∈ range (2 * ol a + 1);  y : ℕ;  hy : y ∈ range (2 * ol b + 1);  z : ℕ
  --> hz : z ∈ range (2 * ol c + 1);  w : ℕ;  hw : w ∈ range (2 * ol e + 1)
  --> ⊢ ∑ x_1 ∈ range (2 * ol o + 1), ∑ x_2 ∈ range (2 * ol p + 1), uu f a b o r * cg (ol a) (ol b) (ol o) x y x_1 * (uu t c e p r * cg (ol c) (ol e) (ol p) z w x_2) * (S ⟨o, x_1⟩ ⟨p, x_2⟩ * F ⟨a, x⟩ ⟨b, y⟩ ⟨c, z⟩ ⟨e, w⟩) = uu f a b o r * (Sr o p * uu t c e p r) * (inv4 (ol a) (ol b) (ol c) (ol e) (ol o) x y z w * F ⟨a, x⟩ ⟨b, y⟩ ⟨c, z⟩ ⟨e, w⟩)
  have := congrArg (· * (uu f a b o r * uu t c e p r * F ⟨a, x⟩ ⟨b, y⟩ ⟨c, z⟩ ⟨e, w⟩))
    (hS.sum ho hp fun l M N => cg (ol a) (ol b) (ol o) x y M * cg (ol c) (ol e) l z w N)
  --> this : (∑ x_1 ∈ range (2 * ol o + 1), ∑ y_1 ∈ range (2 * ol p + 1), S ⟨o, x_1⟩ ⟨p, y_1⟩ * (cg (ol a) (ol b) (ol o) x y x_1 * cg (ol c) (ol e) (ol p) z w y_1)) * (uu f a b o r * uu t c e p r * F ⟨a, x⟩ ⟨b, y⟩ ⟨c, z⟩ ⟨e, w⟩) = (Sr o p * ∑ x_1 ∈ range (2 * ol o + 1), g (ol o) x_1 * (cg (ol a) (ol b) (ol o) x y x_1 * cg (ol c) (ol e) (ol o) z w x_1)) * (uu f a b o r * uu t c e p r * F ⟨a, x⟩ ⟨b, y⟩ ⟨c, z⟩ ⟨e, w⟩)
  refine Eq.trans ?_ (this.trans ?_)
  --> ⊢ … = (∑ x_1 ∈ range (2 * ol o + 1), ∑ y_1 ∈ range (2 * ol p + 1), S ⟨o, x_1⟩ ⟨p, y_1⟩ * (cg (ol a) (ol b) (ol o) x y x_1 * cg (ol c) (ol e) (ol p) z w y_1)) * (uu f a b o r * uu t c e p r * F ⟨a, x⟩ ⟨b, y⟩ ⟨c, z⟩ ⟨e, w⟩)
  · simp only [sum_mul]; sums [0, 1]; /-> x✝² : x✝³ ∈ range (2 * ol o + 1);  x✝ : x✝¹ ∈ range (2 * ol p + 1)  ⊢ uu f a b o r * cg (ol a) (ol b) (ol o) x y x✝³ * (uu t c e p r * cg (ol c) (ol e) (ol p) z w x✝¹) * (S ⟨o, x✝³⟩ ⟨p, x✝¹⟩ * F ⟨a, x⟩ ⟨b, y⟩ ⟨c, z⟩ ⟨e, w⟩) = S ⟨o, x✝³⟩ ⟨p, x✝¹⟩ * (cg (ol a) (ol b) (ol o) x y x✝³ * cg (ol c) (ol e) (ol p) z w x✝¹) * … -/ ring
  --> ⊢ (Sr o p * ∑ x_1 ∈ range (2 * ol o + 1), g (ol o) x_1 * (cg (ol a) (ol b) (ol o) x y x_1 * cg (ol c) (ol e) (ol o) z w x_1)) * (uu f a b o r * uu t c e p r * F ⟨a, x⟩ ⟨b, y⟩ ⟨c, z⟩ ⟨e, w⟩) = …
  · simp only [inv4, mul_assoc]; /-> ⊢ Sr o p * ((∑ x_1 ∈ range (2 * ol o + 1), …) * (uu f a b o r * (uu t c e p r * F ⟨a, x⟩ ⟨b, y⟩ ⟨c, z⟩ ⟨e, w⟩))) = uu f a b o r * (Sr o p * (uu t c e p r * ((∑ x_1 ∈ range (2 * ol o + 1), g (ol o) x_1 * (cg (ol a) (ol b) (ol o) x y x_1 * cg (ol c) (ol e) (ol o) z w x_1)) * F ⟨a, x⟩ ⟨b, y⟩ ⟨c, z⟩ ⟨e, w⟩))) -/ ring

theorem Red_S (h : Facts) (hS : IsS S) (γ) {J a c} (hJ : J ∈ range (d + 1)) (ha : a ∈ range no) (hc : c ∈ range no) (b e) :
    Red (fun i j k l => S i k * γ j l) J a b c e = Sr a c * tau J (ol a) (ol b) * gr γ b e := by
  trans ∑ y ∈ range (2 * ol b + 1), ∑ w ∈ range (2 * ol e + 1), Sr a c * (if ol b = ol e ∧ y = w then tau J (ol a) (ol b) / g (ol b) y else 0) * γ ⟨b, y⟩ ⟨e, w⟩
  --> ⊢ … = ∑ y ∈ range (2 * ol b + 1), ∑ w ∈ range (2 * ol e + 1), (Sr a c * if ol b = ol e ∧ y = w then tau J (ol a) (ol b) / g (ol b) y else 0) * γ ⟨b, y⟩ ⟨e, w⟩
  · unfold Red; peel_sum 1 y hy; peel_sum 2 w hw
    --> y : ℕ;  hy : y ∈ range (2 * ol b + 1);  w : ℕ;  hw : w ∈ range (2 * ol e + 1)
    --> ⊢ ∑ x ∈ range (2 * ol a + 1), ∑ x_1 ∈ range (2 * ol c + 1), inv4 (ol a) (ol b) (ol c) (ol e) J x y x_1 w * (fun i j k l => S i k * γ j l) ⟨a, x⟩ ⟨b, y⟩ ⟨c, x_1⟩ ⟨e, w⟩ = …
    rw [← orth_eq h (mem_range.1 hJ) (ol_lt a) (ol_lt b) (ol_lt e) hy hw]
    --> ⊢ … = Sr a c * orth J (ol a) (ol b) (ol e) y w * γ ⟨b, y⟩ ⟨e, w⟩
    have := congrArg (· * γ ⟨b, y⟩ ⟨e, w⟩) (hS.sum ha hc fun l x z => inv4 (ol a) (ol b) l (ol e) J x y z w)
    --> this : (∑ x ∈ range (2 * ol a + 1), ∑ y_1 ∈ range (2 * ol c + 1), S ⟨a, x⟩ ⟨c, y_1⟩ * inv4 (ol a) (ol b) (ol c) (ol e) J x y y_1 w) * γ ⟨b, y⟩ ⟨e, w⟩ = (Sr a c * ∑ x ∈ range (2 * ol a + 1), g (ol a) x * inv4 (ol a) (ol b) (ol a) (ol e) J x y x w) * γ ⟨b, y⟩ ⟨e, w⟩
    refine Eq.trans ?_ (this.trans ?_)
    --> ⊢ … = (∑ x ∈ range (2 * ol a + 1), ∑ y_1 ∈ range (2 * ol c + 1), S ⟨a, x⟩ ⟨c, y_1⟩ * inv4 (ol a) (ol b) (ol c) (ol e) J x y y_1 w) * γ ⟨b, y⟩ ⟨e, w⟩
    · simp only [sum_mul]; sums [0, 1]; /-> x✝² : x✝³ ∈ range (2 * ol a + 1);  x✝ : x✝¹ ∈ range (2 * ol c + 1)  ⊢ inv4 (ol a) (ol b) (ol c) (ol e) J x✝³ y x✝¹ w * (S ⟨a, x✝³⟩ ⟨c, x✝¹⟩ * γ ⟨b, y⟩ ⟨e, w⟩) = S ⟨a, x✝³⟩ ⟨c, x✝¹⟩ * inv4 (ol a) (ol b) (ol c) (ol e) J x✝³ y x✝¹ w * γ ⟨b, y⟩ ⟨e, w⟩ -/ ring
    --> ⊢ (Sr a c * ∑ x ∈ range (2 * ol a + 1), g (ol a) x * inv4 (ol a) (ol b) (ol a) (ol e) J x y x w) * γ ⟨b, y⟩ ⟨e, w⟩ = …
    · simp only [inv4, orth, mul_sum, sum_mul]; sums [1, 0]; rw [cg_cyc h J, cg_cyc h J]; /-> x✝² : x✝³ ∈ range (2 * J + 1);  x✝ : x✝¹ ∈ range (2 * ol a + 1)  ⊢ Sr a c * (g (ol a) x✝¹ * (g J x✝³ * cg (ol a) (ol b) J x✝¹ y x✝³ * cg (ol a) (ol e) J x✝¹ w x✝³)) * γ ⟨b, y⟩ ⟨e, w⟩ = Sr a c * (g J x✝³ * g (ol a) x✝¹ * cg (ol a) (ol b) J x✝¹ y x✝³ * cg (ol a) (ol e) J x✝¹ w x✝³) * γ ⟨b, y⟩ ⟨e, w⟩ -/ ring
  --> ⊢ ∑ y ∈ range (2 * ol b + 1), ∑ w ∈ range (2 * ol e + 1), (Sr a c * if ol b = ol e ∧ y = w then tau J (ol a) (ol b) / g (ol b) y else 0) * γ ⟨b, y⟩ ⟨e, w⟩ = …
  · unfold gr; split_ifs with k
    --> k : ol b = ol e
    --> ⊢ … = Sr a c * tau J (ol a) (ol b) * ∑ y ∈ range (2 * ol b + 1), (g (ol b) y)⁻¹ * γ ⟨b, y⟩ ⟨e, y⟩
    · rw [mul_sum, ← k]; peel_sum 0 y hy
      --> y : ℕ;  hy : y ∈ range (2 * ol b + 1)
      --> ⊢ ∑ w ∈ range (2 * ol b + 1), (Sr a c * if ol b = ol b ∧ y = w then tau J (ol a) (ol b) / g (ol b) y else 0) * γ ⟨b, y⟩ ⟨e, w⟩ = Sr a c * tau J (ol a) (ol b) * ((g (ol b) y)⁻¹ * γ ⟨b, y⟩ ⟨e, y⟩)
      simp only [true_and, mul_ite, ite_mul, mul_zero, zero_mul, sum_ite_eq, hy, if_true]; /-> ⊢ Sr a c * (tau J (ol a) (ol b) / g (ol b) y) * γ ⟨b, y⟩ ⟨e, y⟩ = … -/ ring
    --> k : ¬ol b = ol e  ⊢ … = Sr a c * tau J (ol a) (ol b) * 0
    · simp [k]

theorem P1_sum (s : Finset ℕ) (t : ℕ → ℕ → ℕ → ℝ) : ∑ r ∈ s, P1 (t r) γ = P1 (fun a b => ∑ r ∈ s, t r a b) γ := by
  simp only [P1, sum_mul]; sums [1, 2, 0]; /-> x✝⁵ : ℕ;  x✝⁴ : x✝⁵ ∈ range no;  x✝³ : ℕ;  x✝² : x✝³ ∈ range no;  x✝¹ : ℕ;  x✝ : x✝¹ ∈ s  ⊢ t x✝¹ x✝⁵ x✝³ * gr γ x✝⁵ x✝³ = t x✝¹ x✝⁵ x✝³ * gr γ x✝⁵ x✝³ -/ rfl

theorem sos_nonneg (h : Facts) (hS : IsS S) (p : IsPos SS S γ Γ) : 0 ≤ const + P1 one γ + Pr sos2 Γ := by
  have kP : 0 ≤ Pr (yr 0) Γ := by
    rw [Pr_yr]; /-> ⊢ 0 ≤ ∑ J ∈ range (d + 1), ∑ r ∈ range (rk 0 J), ∑ M ∈ range (2 * J + 1), g J M * ∑ i ∈ SS, ∑ j ∈ SS, ∑ k ∈ SS, ∑ l ∈ SS, xt J M (fun x1 x2 => R 0 J x1 x2 r) i j * xt J M (fun x1 x2 => R 0 J x1 x2 r) k l * Γ i j k l -/ exact sum_nonneg fun J _ => sum_nonneg fun r _ => sum_nonneg fun M _ => mul_nonneg (g_pos _ _).le (p.P _)
  have k1 : 0 ≤ Pr (yr 2) fun a b c e => 3 * (S a c * γ b e) - 2 * Γ b c e a - Γ b c a e := by
    rw [Pr_yr]; /-> ⊢ 0 ≤ ∑ J ∈ range (d + 1), ∑ r ∈ range (rk 2 J), ∑ M ∈ range (2 * J + 1), g J M * ∑ i ∈ SS, ∑ j ∈ SS, ∑ k ∈ SS, ∑ l ∈ SS, xt J M (fun x1 x2 => R 2 J x1 x2 r) i j * xt J M (fun x1 x2 => R 2 J x1 x2 r) k l * (3 * (S i k * γ j l) - 2 * Γ j k l i - Γ j k i l) -/ exact sum_nonneg fun J _ => sum_nonneg fun r _ => sum_nonneg fun M _ => mul_nonneg (g_pos _ _).le (p.G1 _)
  have k0 : 0 ≤ (Pr (yr 1) fun a b c e => S a c * γ b e + Γ b c a e) +
      (∑ r ∈ range (rk 1 0), 2 * shift r * P1 (fun a b => R 1 0 a b r * kz (ol a)) γ + ∑ r ∈ range (rk 1 0), shift r ^ 2) := by
    rw [Pr_yr, sum_range_succ', add_assoc, ← sum_add_distrib, ← sum_add_distrib]
    refine add_nonneg (sum_nonneg fun J _ => sum_nonneg fun r _ => sum_nonneg fun M _ => mul_nonneg (g_pos _ _).le ?_) (sum_nonneg fun r _ => ?_)
    --> J : ℕ;  x✝² : J ∈ range d;  r : ℕ;  x✝¹ : r ∈ range (rk 1 (J + 1));  M : ℕ
    --> x✝ : M ∈ range (2 * (J + 1) + 1)
    --> ⊢ 0 ≤ ∑ i ∈ SS, ∑ j ∈ SS, ∑ k ∈ SS, ∑ l ∈ SS, xt (J + 1) M (fun x1 x2 => R 1 (J + 1) x1 x2 r) i j * xt (J + 1) M (fun x1 x2 => R 1 (J + 1) x1 x2 r) k l * (S i k * γ j l + Γ j k i l)
    · simpa using p.G0 (xt (J + 1) M (R 1 (J + 1) · · r)) 0
    --> r : ℕ;  x✝ : r ∈ range (rk 1 0)
    --> ⊢ 0 ≤ ∑ M ∈ range (2 * 0 + 1), g 0 M * ∑ i ∈ SS, ∑ j ∈ SS, ∑ k ∈ SS, ∑ l ∈ SS, xt 0 M (fun x1 x2 => R 1 0 x1 x2 r) i j * xt 0 M (fun x1 x2 => R 1 0 x1 x2 r) k l * (S i k * γ j l + Γ j k i l) + (… + shift r ^ 2)
    · simpa [h.zero.1, xt_zero h, add_assoc] using p.G0 (xt 0 0 (R 1 0 · · r)) (shift r)
  have t0 : ∀ r, (fun a b o => tens (uu 1 · · · r) o a b) = tens (uu 0 · · · r) := fun r => by
    --> r : ℕ
    --> ⊢ (fun a b o => tens (fun x1 x2 x3 => uu 1 x1 x2 x3 r) o a b) = tens fun x1 x2 x3 => uu 0 x1 x2 x3 r
    funext a b o; /-> a b o : Ix  ⊢ tens (fun x1 x2 x3 => uu 1 x1 x2 x3 r) o a b = tens (fun x1 x2 x3 => uu 0 x1 x2 x3 r) a b o -/ simp [tens, uu, cg_cyc h (ol o.1)]
  have t2 : ∀ r, (fun a b o => tens (uu 1 · · · r) a o b) = tens (uu 2 · · · r) := fun r => by
    --> r : ℕ
    --> ⊢ (fun a b o => tens (fun x1 x2 x3 => uu 1 x1 x2 x3 r) a o b) = tens fun x1 x2 x3 => uu 2 x1 x2 x3 r
    funext a b o; simp only [tens]; rw [cg_swap h, ← mul_assoc, uu_sg, cg_cyc h]; /-> a b o : Ix  ⊢ uu 1 a.fst o.fst b.fst r * cg (ol a.fst) (ol b.fst) (ol o.fst) a.snd b.snd o.snd = uu 2 a.fst b.fst o.fst r * cg (ol a.fst) (ol b.fst) (ol o.fst) a.snd b.snd o.snd -/ simp [uu]
  have kT := sum_nonneg (s := range nt) fun r _ => T2 p (tens (uu 1 · · · r)) (ft (lin 0 · r)) (ft (lin 1 · r))
  simp only [t0, t2] at kT
  simp only [Tform, ft_eq h, sum_add_distrib, sum_sub_distrib, ← mul_sum, Q_eq hS, Cr_eq h] at kT
  rw [Pr_add'] at k0
  --> k0 : 0 ≤ ((Pr (yr 1) fun a b c e => S a c * γ b e) + Pr (yr 1) fun a b c => Γ b c a) + …
  rw [Pr_sub', Pr_sub', Pr_mul', Pr_mul'] at k1
  --> k1 : 0 ≤ ((3 * Pr (yr 2) fun a b c e => S a c * γ b e) - 2 * Pr (yr 2) fun a b c e => Γ b c e a) - Pr (yr 2) fun a b c => Γ b c a
  have e2 : Pr sos2 Γ = Pr (yr 0) Γ + Pr (yt 0 0) Γ + Pr (yg 0) (fun a b c e => Γ b c e a) + Pr (yg 1) (fun a b c e => Γ b c a e)
      + 2 * Pr (cross 0 1) Γ - 2 * Pr (cross 1 1) Γ := by
    rw [Pr_rot h 0 Γ, Pr_rot h 1 fun a b c e => Γ a b e c, Pr_swap34 h _ Γ, ← Pr_mul, ← Pr_mul, ← Pr_add, ← Pr_add, ← Pr_add, ← Pr_add, ← Pr_sub]; /-> ⊢ Pr sos2 Γ = Pr (fun J a b c e => yr 0 J a b c e + yt 0 0 J a b c e + turn 0 J a b c e + sg (ol e + ol c + J) * turn 1 J a b e c + 2 * cross 0 1 J a b c e - 2 * cross 1 1 J a b c e) Γ -/ rfl
  have y0 : ∀ F, Pr (yg 0) F = -Pr (yr 2) F - Pr (yt 2 2) F := fun F => by rw [← Pr_neg, ← Pr_sub]; /-> F : Ix → Ix → Ix → Ix → ℝ  ⊢ Pr (yg 0) F = Pr (fun J a b c e => -yr 2 J a b c e - yt 2 2 J a b c e) F -/ rfl
  have y1 : ∀ F, Pr (yg 1) F = Pr (yr 1) F - 0.5 * Pr (yr 2) F + 2 * Pr (yt 1 1) F - Pr (yt 1 2) F - Pr (yt 2 1) F := fun F => by
    --> F : Ix → Ix → Ix → Ix → ℝ
    --> ⊢ Pr (yg 1) F = Pr (yr 1) F - 0.5 * Pr (yr 2) F + 2 * Pr (yt 1 1) F - Pr (yt 1 2) F - Pr (yt 2 1) F
    rw [← Pr_mul, ← Pr_mul, ← Pr_sub, ← Pr_add, ← Pr_sub, ← Pr_sub]; /-> ⊢ Pr (yg 1) F = Pr (fun J a b c e => yr 1 J a b c e - 0.5 * yr 2 J a b c e + 2 * yt 1 1 J a b c e - yt 1 2 J a b c e - yt 2 1 J a b c e) F -/ rfl
  have e1 : ∀ F, Pr sos1 F = Pr (yr 1) F + 1.5 * Pr (yr 2) F + (2 * Pr (yt 1 1) (fun i j k l => F j i l k) - Pr (yt 1 2) fun i j k l => F j i l k)
      + 4 * Pr (cross 1 1) F - 2 * Pr (cross 1 2) F := fun F => by
    --> F : Ix → Ix → Ix → Ix → ℝ
    --> ⊢ Pr sos1 F = Pr (yr 1) F + 1.5 * Pr (yr 2) F + ((2 * Pr (yt 1 1) fun i j k l => F j i l k) - Pr (yt 1 2) fun i j k l => F j i l k) + 4 * Pr (cross 1 1) F - 2 * Pr (cross 1 2) F
    simp only [← Pr_mul]; rw [← Pr_sub, Pr_swap h _ F, ← Pr_add, ← Pr_add, ← Pr_add, ← Pr_sub]; /-> ⊢ Pr sos1 F = Pr (fun J a b c e => yr 1 J a b c e + 1.5 * yr 2 J a b c e + sg (ol a + ol b + ol c + ol e) * (2 * yt 1 1 J b a e c - yt 1 2 J b a e c) + 4 * cross 1 1 J a b c e - 2 * cross 1 2 J a b c e) F -/ rfl
  have e1 := e1 fun a b c e => S a c * γ b e
  --> e1 : (Pr sos1 fun a b c e => S a c * γ b e) = (((Pr (yr 1) fun a b c e => S a c * γ b e) + 1.5 * Pr (yr 2) fun a b c e => S a c * γ b e) + ((2 * Pr (yt 1 1) fun i j k l => S j l * γ i k) - Pr (yt 1 2) fun i j k l => S j l * γ i k) + 4 * Pr (cross 1 1) fun a b c e => S a c * γ b e) - 2 * Pr (cross 1 2) fun a b c e => S a c * γ b e
  have e3 : P1 one γ = Pr sos1 (fun a b c e => S a c * γ b e) + ∑ r ∈ range (rk 1 0), 2 * shift r * P1 (fun a b => R 1 0 a b r * kz (ol a)) γ
      + (∑ r ∈ range nt, P1 (fun a b => if ol a = 0 then lin 0 a r * lin 0 b r else 0) γ
        - ∑ r ∈ range nt, P1 (fun a b => if ol a = 0 then lin 1 a r * lin 1 b r else 0) γ) := by
    have a : Pr sos1 (fun a b c e => S a c * γ b e) = P1 (fun b e => ∑ J ∈ range (d + 1), ∑ a ∈ range no, ∑ c ∈ range no,
        if ol a = ol c then sos1 J a b c e * (Sr a c * tau J (ol a) (ol b)) else 0) γ := by
      simp only [Pr, P1, sum_mul]; peel_sum 2 b hb; peel_sum 3 e he; peel_sum 0 J hJ; peel_sum 0 a ha; peel_sum 0 c hc
      --> b : ℕ;  hb : b ∈ range no;  e : ℕ;  he : e ∈ range no;  J : ℕ;  hJ : J ∈ range (d + 1);  a : ℕ
      --> ha : a ∈ range no;  c : ℕ;  hc : c ∈ range no
      --> ⊢ sos1 J a b c e * Red (fun a b c e => S a c * γ b e) J a b c e = (if ol a = ol c then … else 0) * gr γ b e
      rw [Red_S h hS γ hJ ha hc]; split_ifs with k
      --> k : ol a = ol c  ⊢ sos1 J a b c e * (Sr a c * tau J (ol a) (ol b) * gr γ b e) = … * gr γ b e
      · ring
      --> k : ¬ol a = ol c  ⊢ sos1 J a b c e * (Sr a c * tau J (ol a) (ol b) * gr γ b e) = 0 * gr γ b e
      · simp [Sr_zero k]
    have b : ∀ r, 2 * shift r * P1 (fun a b => R 1 0 a b r * kz (ol a)) γ = P1 (fun a b => 2 * shift r * R 1 0 a b r * kz (ol a)) γ :=
      fun r => by simp only [P1, mul_sum, mul_assoc]
    simp only [a, b, P1_sum]; simp only [P1, ← sum_add_distrib, ← sum_sub_distrib]; peel_sum 0 b hb; peel_sum 0 e he
    --> b : ℕ;  hb : b ∈ range no;  e : ℕ;  he : e ∈ range no
    --> ⊢ one b e * gr γ b e = (∑ J ∈ range (d + 1), ∑ a ∈ range no, ∑ c ∈ range no, if ol a = ol c then sos1 J a b c e * (Sr a c * tau J (ol a) (ol b)) else 0) * gr γ b e + (∑ r ∈ range (rk 1 0), 2 * shift r * R 1 0 b e r * kz (ol b)) * gr γ b e + ((∑ r ∈ range nt, if ol b = 0 then lin 0 b r * lin 0 e r else 0) * gr γ b e - (∑ r ∈ range nt, if ol b = 0 then lin 1 b r * lin 1 e r else 0) * gr γ b e)
    by_cases k : ol b = ol e
    --> k : ol b = ol e
    · rw [one, if_pos k]; /-> ⊢ (… + ∑ r ∈ range (rk 1 0), … + if ol b = 0 then ∑ r ∈ range nt, (lin 0 b r * lin 0 e r - lin 1 b r * lin 1 e r) else 0) * gr γ b e = (∑ J ∈ range (d + 1), ∑ a ∈ range no, ∑ c ∈ range no, if ol a = ol c then sos1 J a b c e * (Sr a c * tau J (ol a) (ol b)) else 0) * gr γ b e + (∑ r ∈ range (rk 1 0), 2 * shift r * R 1 0 b e r * kz (ol b)) * gr γ b e + … -/ split_ifs <;> simp only [sum_sub_distrib, sum_const_zero] <;> ring
    --> k : ¬ol b = ol e
    · simp [gr, k]
  have e4 : ∑ r ∈ range (rk 1 0), shift r ^ 2 + 2 * ∑ r ∈ range nt, P1 (fun a b => if ol a = 0 then lin 1 a r * lin 1 b r else 0) S ≤ const := by
    refine le_of_eq_of_le (congrArg _ (congrArg _ ?_)) (le_abs_self _)
    --> ⊢ … = ∑ r ∈ range nt, ∑ a ∈ range no, ∑ b ∈ range no, if ol a = 0 then lin 1 a r * lin 1 b r * Sr a b else 0
    unfold P1; peel_sum 0 r hr; peel_sum 0 a ha; peel_sum 0 b hb
    --> r : ℕ;  hr : r ∈ range nt;  a : ℕ;  ha : a ∈ range no;  b : ℕ;  hb : b ∈ range no
    --> ⊢ … a b * gr S a b = …
    dsimp only; split_ifs with k
    swap; /-> k : ¬ol a = 0  ⊢ 0 * gr S a b = 0 -/ · simp
    --> k : ol a = 0  ⊢ lin 1 a r * lin 1 b r * gr S a b = lin 1 a r * lin 1 b r * Sr a b
    refine congrArg _ ?_; unfold gr; split_ifs with l
    --> l : ol a = ol b  ⊢ ∑ y ∈ range (2 * ol a + 1), (g (ol a) y)⁻¹ * S ⟨a, y⟩ ⟨b, y⟩ = Sr a b
    · simp [k, hS a ha b hb 0 (by simp) 0 (by simp), h.zero.1]
    --> l : ¬ol a = ol b  ⊢ 0 = Sr a b
    · rw [Sr_zero l]
  rw [y0, y1] at e2
  --> e2 : Pr sos2 Γ = Pr (yr 0) Γ + Pr (yt 0 0) Γ + ((-Pr (yr 2) fun a b c e => Γ b c e a) - Pr (yt 2 2) fun a b c e => Γ b c e a) + (((((Pr (yr 1) fun a b c e => Γ b c a e) - 0.5 * Pr (yr 2) fun a b c e => Γ b c a e) + 2 * Pr (yt 1 1) fun a b c e => Γ b c a e) - Pr (yt 1 2) fun a b c e => Γ b c a e) - Pr (yt 2 1) fun a b c e => Γ b c a e) + 2 * Pr (cross 0 1) Γ - 2 * Pr (cross 1 1) Γ
  beta_reduce at e1
  linarith

theorem inv4_orth (h : Facts) {a b c e J K : ℕ} (ha : a < d + 1) (hb : b < d + 1) (hc : c < d + 1) (he : e < d + 1) (hJ : J < d + 1) (hK : K < d + 1) :
    ∑ x ∈ range (2 * a + 1), ∑ y ∈ range (2 * b + 1), ∑ z ∈ range (2 * c + 1), ∑ w ∈ range (2 * e + 1),
      g a x * g b y * g c z * g e w * (inv4 a b c e J x y z w * inv4 a b c e K x y z w) = if J = K then (2 * J + 1 : ℕ) * tau a b J * tau c e J else 0 := by
  trans ∑ M ∈ range (2 * J + 1), ∑ N ∈ range (2 * K + 1), g J M * g K N * (orth a b J K M N * orth c e J K M N)
  --> ⊢ … = ∑ M ∈ range (2 * J + 1), ∑ N ∈ range (2 * K + 1), g J M * g K N * (orth a b J K M N * orth c e J K M N)
  · simp only [inv4, orth, sum_mul]; simp only [mul_sum]; sums [4, 5, 0, 1, 2, 3]; ring
  --> ⊢ ∑ M ∈ range (2 * J + 1), ∑ N ∈ range (2 * K + 1), g J M * g K N * (orth a b J K M N * orth c e J K M N) = …
  rw [sum_congr rfl fun M hM => sum_congr rfl fun N hN => by rw [orth_eq h ha hb hJ hK hM hN, orth_eq h hc he hJ hK hM hN]]
  --> ⊢ ∑ M ∈ range (2 * J + 1), ∑ N ∈ range (2 * K + 1), g J M * g K N * ((if J = K ∧ M = N then tau a b J / g J M else 0) * if J = K ∧ M = N then tau c e J / g J M else 0) = …
  split_ifs with k
  swap; /-> k : ¬J = K  ⊢ ∑ M ∈ range (2 * J + 1), ∑ N ∈ range (2 * K + 1), g J M * g K N * ((if J = K ∧ M = N then tau a b J / g J M else 0) * if J = K ∧ M = N then tau c e J / g J M else 0) = 0 -/ · simp [k]
  --> k : J = K
  --> ⊢ ∑ M ∈ range (2 * J + 1), ∑ N ∈ range (2 * K + 1), g J M * g K N * ((if J = K ∧ M = N then tau a b J / g J M else 0) * if J = K ∧ M = N then tau c e J / g J M else 0) = ↑(2 * J + 1) * tau a b J * tau c e J
  subst k
  --> hK : J < d + 1
  --> ⊢ ∑ M ∈ range (2 * J + 1), ∑ N ∈ range (2 * J + 1), g J M * g J N * ((if J = J ∧ M = N then tau a b J / g J M else 0) * if J = J ∧ M = N then tau c e J / g J M else 0) = …
  trans ∑ M ∈ range (2 * J + 1), tau a b J * tau c e J
  --> ⊢ … = ∑ M ∈ range (2 * J + 1), tau a b J * tau c e J
  · peel_sum 0 M hM; have := g_ne J M
    --> M : ℕ;  hM : M ∈ range (2 * J + 1);  this : g J M ≠ 0  ⊢ … = tau a b J * tau c e J
    simp only [true_and, mul_ite, ite_mul, mul_zero, zero_mul, sum_ite_eq, hM, if_true]; /-> ⊢ g J M * g J M * (tau a b J / g J M * (tau c e J / g J M)) = tau a b J * tau c e J -/ field_simp
  --> ⊢ ∑ M ∈ range (2 * J + 1), tau a b J * tau c e J = ↑(2 * J + 1) * tau a b J * tau c e J
  · simp [mul_assoc]

theorem Pr_sq (h : Facts) (W Γ) (t : ℝ) : 0 ≤ (∑ J ∈ range (d + 1), ∑ a ∈ range no, ∑ b ∈ range no, ∑ c ∈ range no, ∑ e ∈ range no,
    W J a b c e ^ 2 * ((2 * J + 1 : ℕ) * tau (ol a) (ol b) J * tau (ol c) (ol e) J) / (eps a + eps b + eps c + eps e)) * (t * t) + 2 * Pr W Γ * t +
    ∑ i ∈ SS, ∑ j ∈ SS, ∑ k ∈ SS, ∑ l ∈ SS, (eps i.1 + eps j.1 + eps k.1 + eps l.1) *
      ((g (ol i.1) i.2)⁻¹ * (g (ol j.1) j.2)⁻¹ * (g (ol k.1) k.2)⁻¹ * (g (ol l.1) l.2)⁻¹ * Γ i j k l ^ 2) := by
  let u := fun i j k l : Ix => ∑ J ∈ range (d + 1), W J i.1 j.1 k.1 l.1 * inv4 (ol i.1) (ol j.1) (ol k.1) (ol l.1) J i.2 j.2 k.2 l.2
  have a : Pr W Γ = ∑ i ∈ SS, ∑ j ∈ SS, ∑ k ∈ SS, ∑ l ∈ SS, u i j k l * Γ i j k l := by
    simp only [Pr, Red, u, SS, sum_sigma, mul_sum, sum_mul]; sums [1, 5, 2, 6, 3, 7, 4, 8, 0]; ring
  have b : ∑ J ∈ range (d + 1), ∑ a ∈ range no, ∑ b ∈ range no, ∑ c ∈ range no, ∑ e ∈ range no,
      W J a b c e ^ 2 * ((2 * J + 1 : ℕ) * tau (ol a) (ol b) J * tau (ol c) (ol e) J) / (eps a + eps b + eps c + eps e) =
      ∑ i ∈ SS, ∑ j ∈ SS, ∑ k ∈ SS, ∑ l ∈ SS, g (ol i.1) i.2 * g (ol j.1) j.2 * g (ol k.1) k.2 * g (ol l.1) l.2 / (eps i.1 + eps j.1 + eps k.1 + eps l.1) * (u i j k l * u i j k l) := by
    trans ∑ J ∈ range (d + 1), ∑ a ∈ range no, ∑ b ∈ range no, ∑ c ∈ range no, ∑ e ∈ range no, ∑ K ∈ range (d + 1),
      W J a b c e * W K a b c e / (eps a + eps b + eps c + eps e) * if J = K then (2 * J + 1 : ℕ) * tau (ol a) (ol b) J * tau (ol c) (ol e) J else 0
    --> ⊢ … = ∑ J ∈ range (d + 1), ∑ a ∈ range no, ∑ b ∈ range no, ∑ c ∈ range no, ∑ e ∈ range no, ∑ K ∈ range (d + 1), W J a b c e * W K a b c e / (eps a + eps b + eps c + eps e) * if J = K then ↑(2 * J + 1) * tau (ol a) (ol b) J * tau (ol c) (ol e) J else 0
    · peel_sum 0 J hJ; sums [0, 1, 2, 3]; simp only [mul_ite, mul_zero, sum_ite_eq, hJ, if_true]; ring
    --> ⊢ (∑ J ∈ range (d + 1), ∑ a ∈ range no, ∑ b ∈ range no, ∑ c ∈ range no, ∑ e ∈ range no, ∑ K ∈ range (d + 1), W J a b c e * W K a b c e / (eps a + eps b + eps c + eps e) * if J = K then ↑(2 * J + 1) * tau (ol a) (ol b) J * tau (ol c) (ol e) J else 0) = …
    symm; simp only [u, SS, sum_sigma, sum_mul]; simp only [mul_sum]
    peel_sum 8 J hJ; peel_sum 0 a ha; peel_sum 1 b hb; peel_sum 2 c hc; peel_sum 3 e he; peel_sum 4 K hK
    --> J : ℕ;  hJ : J ∈ range (d + 1);  a : ℕ;  ha : a ∈ range no;  b : ℕ;  hb : b ∈ range no;  c : ℕ
    --> hc : c ∈ range no;  e : ℕ;  he : e ∈ range no;  K : ℕ;  hK : K ∈ range (d + 1)
    --> ⊢ ∑ x ∈ range (2 * ol a + 1), ∑ x_1 ∈ range (2 * ol b + 1), ∑ x_2 ∈ range (2 * ol c + 1), ∑ x_3 ∈ range (2 * ol e + 1), g (ol a) x * g (ol b) x_1 * g (ol c) x_2 * g (ol e) x_3 / (eps a + eps b + eps c + eps e) * (W J a b c e * inv4 (ol a) (ol b) (ol c) (ol e) J x x_1 x_2 x_3 * (W K a b c e * inv4 (ol a) (ol b) (ol c) (ol e) K x x_1 x_2 x_3)) = …
    rw [← inv4_orth h (ol_lt a) (ol_lt b) (ol_lt c) (ol_lt e) (mem_range.1 hJ) (mem_range.1 hK)]
    --> ⊢ … = … * ∑ x ∈ range (2 * ol a + 1), ∑ y ∈ range (2 * ol b + 1), ∑ z ∈ range (2 * ol c + 1), ∑ w ∈ range (2 * ol e + 1), g (ol a) x * g (ol b) y * g (ol c) z * g (ol e) w * (inv4 (ol a) (ol b) (ol c) (ol e) J x y z w * inv4 (ol a) (ol b) (ol c) (ol e) K x y z w)
    simp only [mul_sum]; sums [0, 1, 2, 3]; ring
  rw [a, b]; clear_value u; simp only [mul_sum, sum_mul, ← sum_add_distrib]
  have ep : ∀ i ∈ SS, 0 < eps i.1 := fun i hi => h.small.1 _ (mem_SS.1 hi).1
  refine sum_nonneg fun i hi => sum_nonneg fun j hj => sum_nonneg fun k hk => sum_nonneg fun l hl => ?_
  --> i : Ix;  hi : i ∈ SS;  j : Ix;  hj : j ∈ SS;  k : Ix;  hk : k ∈ SS;  l : Ix;  hl : l ∈ SS
  --> ⊢ 0 ≤ g (ol i.fst) i.snd * g (ol j.fst) j.snd * g (ol k.fst) k.snd * g (ol l.fst) l.snd / … * (u i j k l * u i j k l) * (t * t) + 2 * (u i j k l * Γ i j k l) * t + (eps i.fst + eps j.fst + eps k.fst + eps l.fst) * …
  have E0 : 0 < eps i.1 + eps j.1 + eps k.1 + eps l.1 := by linarith [ep i hi, ep j hj, ep k hk, ep l hl]
  have G0 : 0 < g (ol i.1) i.2 * g (ol j.1) j.2 * g (ol k.1) k.2 * g (ol l.1) l.2 := by simp [g_pos]
  simp only [← mul_inv]
  --> ⊢ 0 ≤ … + … * ((g (ol i.fst) i.snd * g (ol j.fst) j.snd * g (ol k.fst) k.snd * g (ol l.fst) l.snd)⁻¹ * Γ i j k l ^ 2)
  generalize eps i.1 + eps j.1 + eps k.1 + eps l.1 = E at E0
  --> E : ℝ;  E0 : 0 < E
  --> ⊢ 0 ≤ … / E * (u i j k l * u i j k l) * (t * t) + 2 * (u i j k l * Γ i j k l) * t + E * …
  generalize g (ol i.1) i.2 * g (ol j.1) j.2 * g (ol k.1) k.2 * g (ol l.1) l.2 = G at G0
  --> G : ℝ;  G0 : 0 < G
  --> ⊢ 0 ≤ G / E * (u i j k l * u i j k l) * (t * t) + 2 * (u i j k l * Γ i j k l) * t + E * (G⁻¹ * Γ i j k l ^ 2)
  exact le_of_le_of_eq (b := (G * u i j k l * t + E * Γ i j k l) ^ 2 / (E * G)) (by positivity) (by field_simp; /-> ⊢ (G * u i j k l * t + E * Γ i j k l) ^ 2 = G * u i j k l * t * (G * u i j k l * t + E * Γ i j k l * 2) + E ^ 2 * Γ i j k l ^ 2 -/ ring)

theorem Pr_rest (h : Facts) (Γ) : Pr rest Γ = Pr vc Γ - Pr sos2 Γ - Pr drift Γ := by
  rw [← Pr_sub, ← Pr_sub]; unfold Pr; peel_sum 0 J hJ; peel_sum 0 a ha; peel_sum 0 b hb; peel_sum 0 c hc; peel_sum 0 e he
  --> J : ℕ;  hJ : J ∈ range (d + 1);  a : ℕ;  ha : a ∈ range no;  b : ℕ;  hb : b ∈ range no;  c : ℕ
  --> hc : c ∈ range no;  e : ℕ;  he : e ∈ range no
  --> ⊢ rest J a b c e * Red Γ J a b c e = (fun J a b c e => vc J a b c e - sos2 J a b c e - drift J a b c e) J a b c e * Red Γ J a b c e
  by_cases p : tri (ol a) (ol b) J = 1
  swap; /-> p : ¬tri (ol a) (ol b) J = 1 -/ · simp [Red, inv4, cg_tri p]
  --> p : tri (ol a) (ol b) J = 1
  by_cases q : tri (ol c) (ol e) J = 1
  swap; /-> q : ¬tri (ol c) (ol e) J = 1 -/ · simp [Red, inv4, cg_tri q]
  --> q : tri (ol c) (ol e) J = 1
  simp only [rest, p, q, and_true]; split_ifs with k
  --> k : oc a + oc b + oc c + oc e ≤ 2 * d
  --> ⊢ (vc J a b c e - sos2 J a b c e - drift J a b c e) * Red Γ J a b c e = (vc J a b c e - sos2 J a b c e - drift J a b c e) * Red Γ J a b c e
  · rfl
  --> k : ¬oc a + oc b + oc c + oc e ≤ 2 * d
  --> ⊢ 0 * Red Γ J a b c e = (vc J a b c e - sos2 J a b c e - drift J a b c e) * Red Γ J a b c e
  have l : ¬(oc a + oc b ≤ d ∧ oc c + oc e ≤ d) := by omega
  have := ol_le h ha
  --> this : ol a ≤ oc a ∧ oc a ≤ d
  have z1 : drift J a b c e = 0 := sum_eq_zero fun o ho => by
    --> o : ℕ;  ho : o ∈ range no
    --> ⊢ (if tri (ol o) 1 (ol a) = 1 ∧ oc o + oc b + oc c + oc e < 2 * d then kap o a * ∑ J_1 ∈ range (d + 1), if six (ol o) (ol a) (ol b) J_1 J = 0 then 0 else six (ol o) (ol a) (ol b) J_1 J * lam J_1 J o b c e else 0) = 0
    split_ifs with m
    --> m : tri (ol o) 1 (ol a) = 1 ∧ oc o + oc b + oc c + oc e < 2 * d  ⊢ (kap o a * …) = 0
    · rw [(h.kaps o (mem_range.1 ho) a (mem_range.1 ha)).resolve_left (by omega), zero_mul]
    --> m : ¬(tri (ol o) 1 (ol a) = 1 ∧ oc o + oc b + oc c + oc e < 2 * d)  ⊢ 0 = 0
    · rfl
  have z2 : ∀ f K, yg f K e a b c = 0 := fun _ _ => yg_zero (by omega)
  have z3 : ∀ f K, yg f K c a b e = 0 := fun _ _ => yg_zero (by omega)
  simp only [z1, vc, sos2, yr, yt, ← and_assoc, l, turn, z2, z3, cross, uu_zero (a := b) (b := e) (o := c) (by omega)]; simp

theorem rest_small (h : Facts) (hS : IsS S) (p : IsPos SS S γ Γ) :
    0 ≤ P1 (fun a b => if a = b then slack * (1 + eps a) else 0) γ + Pr rest Γ := by
  have s1 : (fun i j k l => Γ j i l k) = Γ := by funext i j k l; /-> i j k l : Ix  ⊢ Γ j i l k = Γ i j k l -/ exact p.sym1 ..
  have s2 : (fun i j k l => Γ k l i j) = Γ := by funext i j k l; /-> i j k l : Ix  ⊢ Γ k l i j = Γ i j k l -/ exact p.sym2 ..
  let W := fun J a b c e => (rest J a b c e + rest J c e a b + sg (ol a + ol b + ol c + ol e) * (rest J b a e c + rest J e c b a)) / 4
  have e1 : Pr W Γ = Pr rest Γ := by
    have a := Pr_swap h (fun J a b c e => rest J a b c e + rest J c e a b) Γ
    --> a : (Pr (fun J a b c e => rest J a b c e + rest J c e a b) fun i j k l => Γ j i l k) = Pr (fun J a b c e => sg (ol a + ol b + ol c + ol e) * (rest J b a e c + rest J e c b a)) Γ
    have b := Pr_tr rest Γ
    --> b : (Pr rest fun i j k l => Γ k l i j) = Pr (fun J a b c e => rest J c e a b) Γ
    rw [s1] at a; rw [s2] at b
    --> a : Pr (fun J a b c e => rest J a b c e + rest J c e a b) Γ = Pr (fun J a b c e => sg (ol a + ol b + ol c + ol e) * (rest J b a e c + rest J e c b a)) Γ
    --> b : Pr rest Γ = Pr (fun J a b c e => rest J c e a b) Γ
    simp only [W, div_eq_inv_mul]; rw [Pr_mul, Pr_add, ← a, Pr_add, ← b]; /-> ⊢ 4⁻¹ * (Pr rest Γ + Pr rest Γ + (Pr rest Γ + Pr rest Γ)) = Pr rest Γ -/ ring
  have e2 : ∀ n, restnorms n = ∑ J ∈ range n, ∑ a ∈ range no, ∑ b ∈ range no, ∑ c ∈ range no, ∑ e ∈ range no,
      W J a b c e ^ 2 * ((2 * J + 1 : ℕ) * tau (ol a) (ol b) J * tau (ol c) (ol e) J) / (eps a + eps b + eps c + eps e) := fun n => by
    --> n : ℕ
    --> ⊢ restnorms n = ∑ J ∈ range n, ∑ a ∈ range no, ∑ b ∈ range no, ∑ c ∈ range no, ∑ e ∈ range no, W J a b c e ^ 2 * (↑(2 * J + 1) * tau (ol a) (ol b) J * tau (ol c) (ol e) J) / (eps a + eps b + eps c + eps e)
    induction n with
    --> ⊢ restnorms 0 = ∑ J ∈ range 0, …
    | zero => rw [restnorms]; /-> ⊢ (if 0 = 0 then 0 else restnorms (0 - 1) + restnorm (0 - 1)) = … -/ simp
    | succ n ih =>
      --> ih : restnorms n = ∑ J ∈ range n, ∑ a ∈ range no, ∑ b ∈ range no, ∑ c ∈ range no, ∑ e ∈ range no, W J a b c e ^ 2 * (↑(2 * J + 1) * tau (ol a) (ol b) J * tau (ol c) (ol e) J) / (eps a + eps b + eps c + eps e)
      --> ⊢ restnorms (n + 1) = ∑ J ∈ range (n + 1), …
      rw [restnorms, if_neg n.succ_ne_zero, sum_range_succ, Nat.add_sub_cancel, ih]; refine congrArg _ ?_
      --> ⊢ restnorm n = ∑ a ∈ range no, ∑ b ∈ range no, ∑ c ∈ range no, ∑ e ∈ range no, W n a b c e ^ 2 * (↑(2 * n + 1) * tau (ol a) (ol b) n * tau (ol c) (ol e) n) / (eps a + eps b + eps c + eps e)
      simp only [restnorm]; sums [0, 1, 2, 3]; split_ifs with k
      --> x✝⁶ : x✝⁷ ∈ range no;  x✝⁴ : x✝⁵ ∈ range no;  x✝² : x✝³ ∈ range no;  x✝ : x✝¹ ∈ range no
      --> k : oc x✝⁷ + oc x✝⁵ + oc x✝³ + oc x✝¹ ≤ 2 * d
      --> ⊢ ((rest n x✝⁷ x✝⁵ x✝³ x✝¹ + rest n x✝³ x✝¹ x✝⁷ x✝⁵ + sg (ol x✝⁷ + ol x✝⁵ + ol x✝³ + ol x✝¹) * (rest n x✝⁵ x✝⁷ x✝¹ x✝³ + rest n x✝¹ x✝³ x✝⁵ x✝⁷)) / 4) ^ 2 * (↑(2 * n + 1) * tau (ol x✝⁷) (ol x✝⁵) n * tau (ol x✝³) (ol x✝¹) n) / (eps x✝⁷ + eps x✝⁵ + eps x✝³ + eps x✝¹) = W n x✝⁷ x✝⁵ x✝³ x✝¹ ^ 2 * (↑(2 * n + 1) * tau (ol x✝⁷) (ol x✝⁵) n * tau (ol x✝³) (ol x✝¹) n) / (eps x✝⁷ + eps x✝⁵ + eps x✝³ + eps x✝¹)
      · rfl
      --> x✝⁶ : x✝⁷ ∈ range no;  x✝⁴ : x✝⁵ ∈ range no;  x✝² : x✝³ ∈ range no;  x✝ : x✝¹ ∈ range no
      --> k : ¬oc x✝⁷ + oc x✝⁵ + oc x✝³ + oc x✝¹ ≤ 2 * d
      --> ⊢ 0 = W n x✝⁷ x✝⁵ x✝³ x✝¹ ^ 2 * (↑(2 * n + 1) * tau (ol x✝⁷) (ol x✝⁵) n * tau (ol x✝³) (ol x✝¹) n) / (eps x✝⁷ + eps x✝⁵ + eps x✝³ + eps x✝¹)
      · simp only [W, rest]; rw [if_neg (by omega), if_neg (by omega), if_neg (by omega), if_neg (by omega)]; /-> ⊢ 0 = ((0 + 0 + sg (ol x✝⁷ + ol x✝⁵ + ol x✝³ + ol x✝¹) * (0 + 0)) / 4) ^ 2 * … / … -/ simp
  have q := discrim_le_zero (Pr_sq h W Γ)
  rw [← e2, e1, discrim] at q
  --> q : (2 * Pr rest Γ) ^ 2 - 4 * restnorms (d + 1) * ∑ i ∈ SS, ∑ j ∈ SS, ∑ k ∈ SS, ∑ l ∈ SS, (eps i.fst + eps j.fst + eps k.fst + eps l.fst) * ((g (ol i.fst) i.snd)⁻¹ * (g (ol j.fst) j.snd)⁻¹ * (g (ol k.fst) k.snd)⁻¹ * (g (ol l.fst) l.snd)⁻¹ * Γ i j k l ^ 2) ≤ 0
  obtain ⟨w, hw⟩ : ∃ w : ℕ → ℕ → ℝ, ∀ l m, w l m ^ 2 = (g l m)⁻¹ := ⟨fun l m => √(g l m)⁻¹, fun l m => Real.sq_sqrt (inv_pos.2 (g_pos l m)).le⟩
  have ep : ∀ i ∈ SS, 0 ≤ eps i.1 := fun i hi => (h.small.1 _ (mem_SS.1 hi).1).le
  have b := HS.bound (scale p fun i => w (ol i.1) i.2) (fun ⟨a, x⟩ hi => by
    --> x✝ : Ix;  a x : ℕ;  hi : ⟨a, x⟩ ∈ SS
    --> ⊢ ∑ y ∈ SS, |w (ol ⟨a, x⟩.fst) ⟨a, x⟩.snd * w (ol y.fst) y.snd * S ⟨a, x⟩ y| ≤ 1.001
    obtain ⟨ha, hx⟩ := mem_sigma.1 hi
    --> ha : ⟨a, x⟩.fst ∈ range no;  hx : ⟨a, x⟩.snd ∈ range (2 * ol ⟨a, x⟩.fst + 1)
    refine le_of_eq_of_le ?_ (h.rows a (mem_range.1 ha))
    --> ⊢ ∑ y ∈ SS, |w (ol ⟨a, x⟩.fst) ⟨a, x⟩.snd * w (ol y.fst) y.snd * S ⟨a, x⟩ y| = ∑ b ∈ range no, |Sr a b|
    rw [SS, sum_sigma]; peel_sum 0 b hb
    --> b : ℕ;  hb : b ∈ range no
    --> ⊢ ∑ s ∈ range (2 * ol b + 1), |w (ol ⟨a, x⟩.fst) ⟨a, x⟩.snd * w (ol ⟨b, s⟩.fst) ⟨b, s⟩.snd * S ⟨a, x⟩ ⟨b, s⟩| = |Sr a b|
    rw [sum_congr rfl fun y hy => by rw [hS a ha b hb x hx y hy]]
    --> ⊢ ∑ y ∈ range (2 * ol b + 1), |w (ol ⟨a, x⟩.fst) ⟨a, x⟩.snd * w (ol ⟨b, y⟩.fst) ⟨b, y⟩.snd * if x = y then Sr a b * g (ol a) x else 0| = |Sr a b|
    by_cases k : ol a = ol b
    --> k : ol a = ol b
    · dsimp only at hx
      --> hx : x ∈ range (2 * ol a + 1)
      simp only [← k, mul_ite, mul_zero, apply_ite abs, abs_zero, sum_ite_eq, hx, if_true, ← sq, hw]
      --> ⊢ |(g (ol a) x)⁻¹ * (Sr a b * g (ol a) x)| = |Sr a b|
      have := g_ne (ol a) x; congr 1; /-> this : g (ol a) x ≠ 0  ⊢ (g (ol a) x)⁻¹ * (Sr a b * g (ol a) x) = Sr a b -/ field_simp
    --> k : ¬ol a = ol b
    · simp [Sr_zero k]) (fun i => eps i.1) ep
  --> b : ∑ a ∈ SS, ∑ b ∈ SS, ∑ c ∈ SS, ∑ d ∈ SS, (eps a.fst + eps b.fst + eps c.fst + eps d.fst) * (w (ol a.fst) a.snd * w (ol b.fst) b.snd * w (ol c.fst) c.snd * w (ol d.fst) d.snd * Γ a b c d) ^ 2 ≤ (168 * ∑ a ∈ SS, w (ol a.fst) a.snd * w (ol a.fst) a.snd * γ a a) * ∑ a ∈ SS, eps a.fst * (w (ol a.fst) a.snd * w (ol a.fst) a.snd * γ a a)
  have b0 := le_trans (sum_nonneg fun i hi => sum_nonneg fun j hj => sum_nonneg fun k hk => sum_nonneg fun l hl =>
    mul_nonneg (add_nonneg (add_nonneg (add_nonneg (ep i hi) (ep j hj)) (ep k hk)) (ep l hl))
      (sq_nonneg (w (ol i.1) i.2 * w (ol j.1) j.2 * w (ol k.1) k.2 * w (ol l.1) l.2 * Γ i j k l))) le_rfl
  --> b0 : 0 ≤ ∑ i ∈ SS, ∑ i_1 ∈ SS, ∑ i_2 ∈ SS, ∑ i_3 ∈ SS, (eps i.fst + eps i_1.fst + eps i_2.fst + eps i_3.fst) * (w (ol i.fst) i.snd * w (ol i_1.fst) i_1.snd * w (ol i_2.fst) i_2.snd * w (ol i_3.fst) i_3.snd * Γ i i_1 i_2 i_3) ^ 2
  simp only [mul_pow, ← sq, hw] at b b0
  --> b : ∑ x ∈ SS, ∑ x_1 ∈ SS, ∑ x_2 ∈ SS, ∑ x_3 ∈ SS, (eps x.fst + eps x_1.fst + eps x_2.fst + eps x_3.fst) * ((g (ol x.fst) x.snd)⁻¹ * (g (ol x_1.fst) x_1.snd)⁻¹ * (g (ol x_2.fst) x_2.snd)⁻¹ * (g (ol x_3.fst) x_3.snd)⁻¹ * Γ x x_1 x_2 x_3 ^ 2) ≤ (168 * ∑ x ∈ SS, (g (ol x.fst) x.snd)⁻¹ * γ x x) * ∑ x ∈ SS, eps x.fst * ((g (ol x.fst) x.snd)⁻¹ * γ x x)
  --> b0 : 0 ≤ ∑ x ∈ SS, ∑ x_1 ∈ SS, ∑ x_2 ∈ SS, ∑ x_3 ∈ SS, (eps x.fst + eps x_1.fst + eps x_2.fst + eps x_3.fst) * ((g (ol x.fst) x.snd)⁻¹ * (g (ol x_1.fst) x_1.snd)⁻¹ * (g (ol x_2.fst) x_2.snd)⁻¹ * (g (ol x_3.fst) x_3.snd)⁻¹ * Γ x x_1 x_2 x_3 ^ 2)
  have e3 : P1 (fun a b => if a = b then slack * (1 + eps a) else 0) γ =
      slack * (∑ i ∈ SS, (g (ol i.1) i.2)⁻¹ * γ i i + ∑ i ∈ SS, eps i.1 * ((g (ol i.1) i.2)⁻¹ * γ i i)) := by
    simp only [P1, SS, sum_sigma, ← sum_add_distrib, mul_sum]; peel_sum 0 a ha
    --> a : ℕ;  ha : a ∈ range no
    --> ⊢ ∑ x ∈ range no, (if a = x then slack * (1 + eps a) else 0) * gr γ a x = ∑ i ∈ range (2 * ol a + 1), slack * ((g (ol a) i)⁻¹ * γ ⟨a, i⟩ ⟨a, i⟩ + eps a * ((g (ol a) i)⁻¹ * γ ⟨a, i⟩ ⟨a, i⟩))
    simp only [ite_mul, zero_mul, sum_ite_eq, ha, if_true, gr, mul_sum]; sums [0]; /-> x✝ : x✝¹ ∈ range (2 * ol a + 1)  ⊢ slack * (1 + eps a) * ((g (ol a) x✝¹)⁻¹ * γ ⟨a, x✝¹⟩ ⟨a, x✝¹⟩) = slack * ((g (ol a) x✝¹)⁻¹ * γ ⟨a, x✝¹⟩ ⟨a, x✝¹⟩ + eps a * ((g (ol a) x✝¹)⁻¹ * γ ⟨a, x✝¹⟩ ⟨a, x✝¹⟩)) -/ ring
  have n : ∀ i : Ix, 0 ≤ (g (ol i.1) i.2)⁻¹ * γ i i := fun i => mul_nonneg (inv_pos.2 (g_pos _ _)).le (p.diag i)
  have n0 := sum_nonneg (s := SS) fun i _ => n i
  --> n0 : 0 ≤ ∑ i ∈ SS, (g (ol i.fst) i.snd)⁻¹ * γ i i
  have n1 := sum_nonneg (s := SS) fun i hi => mul_nonneg (ep i hi) (n i)
  --> n1 : 0 ≤ ∑ i ∈ SS, eps i.fst * ((g (ol i.fst) i.snd)⁻¹ * γ i i)
  have fin : ∀ P ρ A N E : ℝ, (2 * P) ^ 2 - 4 * ρ * A ≤ 0 → A ≤ 168 * N * E → 0 ≤ A → 0 ≤ N → 0 ≤ E → 42 * ρ ≤ slack ^ 2 → 0 ≤ slack * (N + E) + P := by
    intro P ρ A N E q b b0 n0 n1 k
    --> P ρ A N E : ℝ;  q : (2 * P) ^ 2 - 4 * ρ * A ≤ 0;  b : A ≤ 168 * N * E;  b0 : 0 ≤ A;  n0 : 0 ≤ N
    --> n1 : 0 ≤ E;  k : 42 * ρ ≤ slack ^ 2
    have := abs_le_of_sq_le_sq' (a := P) (b := slack * (N + E)) (by
      --> ⊢ P ^ 2 ≤ (slack * (N + E)) ^ 2
      linarith [mul_le_mul_of_nonneg_right k b0, mul_le_mul_of_nonneg_left b (sq_nonneg slack), sq_nonneg (slack * (N - E))])
      (mul_nonneg h.basic.2.2 (add_nonneg n0 n1))
    --> this : -(slack * (N + E)) ≤ P ∧ P ≤ slack * (N + E)
    linarith [this.1]
  rw [e3]; /-> ⊢ 0 ≤ slack * (∑ i ∈ SS, (g (ol i.fst) i.snd)⁻¹ * γ i i + ∑ i ∈ SS, eps i.fst * ((g (ol i.fst) i.snd)⁻¹ * γ i i)) + Pr rest Γ -/ exact fin _ _ _ _ _ q b b0 n0 n1 h.small.2

theorem local_nonneg (h : Facts) (hS : IsS S) (p : IsPos SS S γ Γ) :
    0 ≤ const + P1 onebody γ + Pr (fun J a b c e => vc J a b c e - drift J a b c e) Γ := by
  have : P1 onebody γ = P1 one γ + P1 (fun a b => if a = b then slack * (1 + eps a) else 0) γ := by
    simp only [P1, onebody, add_mul, sum_add_distrib]
  rw [Pr_sub]; /-> ⊢ 0 ≤ const + P1 onebody γ + (Pr vc Γ - Pr drift Γ) -/ linarith [sos_nonneg h hS p, rest_small h hS p, Pr_rest h Γ]

theorem six_eq (h : Facts) {l k b J K z y N : ℕ} (hl : l < d + 1) (hk : k < d + 1) (hb : b < d + 1) (hJ : J ∈ range (d + 1)) (hK : K ∈ range (d + 1))
    (hz : z ∈ range (2 * k + 1)) (hy : y ∈ range (2 * b + 1)) (hN : N ∈ range (2 * K + 1)) :
    ∑ x ∈ range (2 * l + 1), ∑ j ∈ range 3, dip l k x j z * ∑ M ∈ range (2 * J + 1), g J M * cg J 1 K M j N * cg l b J x y M =
      six l k b J K * cg k b K z y N := by
  unfold six; split_ifs with t
  --> t : tri l 1 k = 1 ∧ tri J 1 K = 1  ⊢ … = sixn 0 l k b J K / sixn 1 l k b J K * cg k b K z y N
  · obtain ⟨s0, s⟩ := (h.sixj l hl k hk b hb J (mem_range.1 hJ) K (mem_range.1 hK)).neg_resolve_left t
    --> s0 : sixn 1 l k b J K ≠ 0
    --> s : ∀ z < 2 * k + 1, ∀ y < 2 * b + 1, ∀ N < 2 * K + 1, (sixn 1 l k b J K * ∑ x ∈ range (2 * l + 1), ∑ j ∈ range 3, if dip l k x j z = 0 then 0 else dip l k x j z * ∑ M ∈ range (2 * J + 1), g J M * cg J 1 K M j N * cg l b J x y M) = sixn 0 l k b J K * cg k b K z y N
    have := s z (mem_range.1 hz) y (mem_range.1 hy) N (mem_range.1 hN)
    --> this : (sixn 1 l k b J K * ∑ x ∈ range (2 * l + 1), ∑ j ∈ range 3, if dip l k x j z = 0 then 0 else dip l k x j z * ∑ M ∈ range (2 * J + 1), g J M * cg J 1 K M j N * cg l b J x y M) = sixn 0 l k b J K * cg k b K z y N
    simp only [skip_zero] at this
    --> this : sixn 1 l k b J K * ∑ x ∈ range (2 * l + 1), ∑ x_1 ∈ range 3, dip l k x x_1 z * ∑ M ∈ range (2 * J + 1), g J M * cg J 1 K M x_1 N * cg l b J x y M = sixn 0 l k b J K * cg k b K z y N
    apply mul_left_cancel₀ s0; rw [this]; /-> ⊢ sixn 0 l k b J K * cg k b K z y N = sixn 1 l k b J K * (sixn 0 l k b J K / sixn 1 l k b J K * cg k b K z y N) -/ field_simp
  --> t : ¬(tri l 1 k = 1 ∧ tri J 1 K = 1)  ⊢ … = 0 * cg k b K z y N
  · rcases not_and_or.1 t with t | t <;> simp [dip, cg_tri t]

theorem drift_zero (h : Facts) (rel : ∀ j ∈ range 3, ∀ a ∈ SS, ∀ b ∈ SS, ∀ c ∈ SS, ∀ e ∈ SS, oc a.1 < dtop → oc b.1 < dtop → oc c.1 < dtop → oc e.1 < dtop →
    Dv Γ j a b c e + Dv Γ j b a e c + Dv Γ j c e a b + Dv Γ j e c b a = 0) : Pr drift Γ = 0 := by
  obtain ⟨L, hL⟩ : ∃ L : ℕ → ℕ → ℕ → ℕ → ℕ → ℕ → ℝ, ∀ J K a b c e, L J K a b c e =
    ∑ x ∈ range (2 * ol a + 1), ∑ y ∈ range (2 * ol b + 1), ∑ z ∈ range (2 * ol c + 1), ∑ w ∈ range (2 * ol e + 1), ∑ j ∈ range 3,
      ∑ M ∈ range (2 * J + 1), ∑ N ∈ range (2 * K + 1), g J M * g K N * cg J 1 K M j N * cg (ol a) (ol b) J x y M * cg (ol c) (ol e) K z w N *
        Dv Γ j ⟨a, x⟩ ⟨b, y⟩ ⟨c, z⟩ ⟨e, w⟩ := ⟨_, fun _ _ _ _ _ _ => rfl⟩
  have e1 : ∀ J ∈ range (d + 1), ∀ K ∈ range (d + 1), ∀ o b c e, L J K o b c e = ∑ a ∈ range no, kap o a * six (ol o) (ol a) (ol b) J K * Red Γ K a b c e := by
    intro J hJ K hK o b c e
    --> J : ℕ;  hJ : J ∈ range (d + 1);  K : ℕ;  hK : K ∈ range (d + 1);  o b c e : ℕ
    simp only [hL, Dv, Red, inv4, sum_mul, mul_sum]
    peel_sum 7 a ha; peel_sum 7 x hx; peel_sum 1 y hy; peel_sum 1 z hz; peel_sum 1 w hw; peel_sum 3 N hN
    --> a : ℕ;  ha : a ∈ range no;  x : ℕ;  hx : x ∈ range (2 * ol a + 1);  y : ℕ
    --> hy : y ∈ range (2 * ol b + 1);  z : ℕ;  hz : z ∈ range (2 * ol c + 1);  w : ℕ
    --> hw : w ∈ range (2 * ol e + 1);  N : ℕ;  hN : N ∈ range (2 * K + 1)
    --> ⊢ ∑ x_1 ∈ range (2 * ol o + 1), ∑ x_2 ∈ range 3, ∑ x_3 ∈ range (2 * J + 1), g J x_3 * g K N * cg J 1 K x_3 x_2 N * cg (ol o) (ol b) J x_1 y x_3 * cg (ol c) (ol e) K z w N * (kap o a * dip (ol o) (ol a) x_1 x_2 x * Γ ⟨a, x⟩ ⟨b, y⟩ ⟨c, z⟩ ⟨e, w⟩) = … * (g K N * cg (ol a) (ol b) K x y N * cg (ol c) (ol e) K z w N * Γ ⟨a, x⟩ ⟨b, y⟩ ⟨c, z⟩ ⟨e, w⟩)
    have := congrArg (· * (kap o a * g K N * cg (ol c) (ol e) K z w N * Γ ⟨a, x⟩ ⟨b, y⟩ ⟨c, z⟩ ⟨e, w⟩)) (six_eq h (ol_lt o) (ol_lt a) (ol_lt b) hJ hK hx hy hN)
    --> this : (∑ x_1 ∈ range (2 * ol o + 1), ∑ j ∈ range 3, dip (ol o) (ol a) x_1 j x * ∑ M ∈ range (2 * J + 1), g J M * cg J 1 K M j N * cg (ol o) (ol b) J x_1 y M) * (kap o a * g K N * cg (ol c) (ol e) K z w N * Γ ⟨a, x⟩ ⟨b, y⟩ ⟨c, z⟩ ⟨e, w⟩) = six (ol o) (ol a) (ol b) J K * cg (ol a) (ol b) K x y N * (kap o a * g K N * cg (ol c) (ol e) K z w N * Γ ⟨a, x⟩ ⟨b, y⟩ ⟨c, z⟩ ⟨e, w⟩)
    refine Eq.trans ?_ (this.trans (by ring))
    --> ⊢ … = (∑ x_1 ∈ range (2 * ol o + 1), ∑ j ∈ range 3, dip (ol o) (ol a) x_1 j x * ∑ M ∈ range (2 * J + 1), g J M * cg J 1 K M j N * cg (ol o) (ol b) J x_1 y M) * (kap o a * g K N * cg (ol c) (ol e) K z w N * Γ ⟨a, x⟩ ⟨b, y⟩ ⟨c, z⟩ ⟨e, w⟩)
    simp only [sum_mul, mul_sum]; sums [0, 1, 2]; /-> x✝⁴ : x✝⁵ ∈ range (2 * ol o + 1);  x✝² : x✝³ ∈ range 3;  x✝ : x✝¹ ∈ range (2 * J + 1)  ⊢ g J x✝¹ * g K N * cg J 1 K x✝¹ x✝³ N * cg (ol o) (ol b) J x✝⁵ y x✝¹ * cg (ol c) (ol e) K z w N * (kap o a * dip (ol o) (ol a) x✝⁵ x✝³ x * Γ ⟨a, x⟩ ⟨b, y⟩ ⟨c, z⟩ ⟨e, w⟩) = dip (ol o) (ol a) x✝⁵ x✝³ x * (g J x✝¹ * cg J 1 K x✝¹ x✝³ N * cg (ol o) (ol b) J x✝⁵ y x✝¹) * … -/ ring
  let Z := fun f : ℕ → ℕ → ℕ → ℕ → ℕ → ℕ → ℝ => ∑ J ∈ range (d + 1), ∑ K ∈ range (d + 1), ∑ a ∈ range no, ∑ b ∈ range no, ∑ c ∈ range no, ∑ e ∈ range no, f J K a b c e
  obtain ⟨L', hL'⟩ : ∃ L' : ℕ → ℕ → ℕ → ℕ → ℕ → ℕ → ℝ, ∀ J K a b c e,
    L' J K a b c e = L J K a b c e + sg (ol a + ol b + J) * sg (ol c + ol e + K) * L J K b a e c := ⟨_, fun _ _ _ _ _ _ => rfl⟩
  have e2 : ∀ J K a b c e, L' J K a b c e =
    ∑ x ∈ range (2 * ol a + 1), ∑ y ∈ range (2 * ol b + 1), ∑ z ∈ range (2 * ol c + 1), ∑ w ∈ range (2 * ol e + 1), ∑ j ∈ range 3,
      ∑ M ∈ range (2 * J + 1), ∑ N ∈ range (2 * K + 1), g J M * g K N * cg J 1 K M j N * cg (ol a) (ol b) J x y M * cg (ol c) (ol e) K z w N *
        (Dv Γ j ⟨a, x⟩ ⟨b, y⟩ ⟨c, z⟩ ⟨e, w⟩ + Dv Γ j ⟨b, y⟩ ⟨a, x⟩ ⟨e, w⟩ ⟨c, z⟩) := fun J K a b c e => by
    --> J K a b c e : ℕ
    --> ⊢ L' J K a b c e = ∑ x ∈ range (2 * ol a + 1), ∑ y ∈ range (2 * ol b + 1), ∑ z ∈ range (2 * ol c + 1), ∑ w ∈ range (2 * ol e + 1), ∑ j ∈ range 3, ∑ M ∈ range (2 * J + 1), ∑ N ∈ range (2 * K + 1), g J M * g K N * cg J 1 K M j N * cg (ol a) (ol b) J x y M * cg (ol c) (ol e) K z w N * (Dv Γ j ⟨a, x⟩ ⟨b, y⟩ ⟨c, z⟩ ⟨e, w⟩ + Dv Γ j ⟨b, y⟩ ⟨a, x⟩ ⟨e, w⟩ ⟨c, z⟩)
    simp only [hL', hL, mul_add, sum_add_distrib, mul_sum]; refine congrArg _ ?_
    sums [1, 0, 3, 2, 4, 5, 6]; rw [cg_swap h (ol a), cg_swap h (ol c)]; ring
  calc Pr drift Γ = Z fun J K a b c e => lam J K a b c e * L J K a b c e := by
        have : ∀ K a b c e, drift K a b c e = ∑ o ∈ range no, kap o a * ∑ J ∈ range (d + 1), six (ol o) (ol a) (ol b) J K * lam J K o b c e := fun K a b c e => by
          --> K a b c e : ℕ
          --> ⊢ drift K a b c e = ∑ o ∈ range no, kap o a * ∑ J ∈ range (d + 1), six (ol o) (ol a) (ol b) J K * lam J K o b c e
          simp only [drift, skip_zero]; peel_sum 0 o ho; split_ifs with k
          --> o : ℕ;  ho : o ∈ range no;  k : tri (ol o) 1 (ol a) = 1 ∧ oc o + oc b + oc c + oc e < 2 * d
          --> ⊢ kap o a * ∑ x ∈ range (d + 1), six (ol o) (ol a) (ol b) x K * lam x K o b c e = kap o a * ∑ x ∈ range (d + 1), six (ol o) (ol a) (ol b) x K * lam x K o b c e
          · rfl
          --> o : ℕ;  ho : o ∈ range no;  k : ¬(tri (ol o) 1 (ol a) = 1 ∧ oc o + oc b + oc c + oc e < 2 * d)
          --> ⊢ 0 = kap o a * ∑ x ∈ range (d + 1), six (ol o) (ol a) (ol b) x K * lam x K o b c e
          rcases not_and_or.1 k with k | k
          --> k : ¬tri (ol o) 1 (ol a) = 1
          · simp [six, k]
          --> k : ¬oc o + oc b + oc c + oc e < 2 * d
          · have : ∀ J, lam J K o b c e = 0 := fun J => by
              --> J : ℕ  ⊢ lam J K o b c e = 0
              simp only [lam, lam1, lam0]; rw [if_neg (by omega), if_neg (by omega), if_neg (by omega), if_neg (by omega)]; /-> ⊢ 0 + sg (K + 1 + J) * 0 + sg (ol b + ol o + J) * sg (ol e + ol c + K) * (0 + sg (K + 1 + J) * 0) = 0 -/ simp
            simp [this]
        simp only [Pr, this, Z, mul_sum, sum_mul]; peel_sum 6 J hJ; peel_sum 0 K hK; sums [4, 1, 2, 3]
        --> J : ℕ;  hJ : J ∈ range (d + 1);  K : ℕ;  hK : K ∈ range (d + 1);  x✝⁷ : ℕ;  x✝⁶ : x✝⁷ ∈ range no
        --> x✝⁵ : ℕ;  x✝⁴ : x✝⁵ ∈ range no;  x✝³ : ℕ;  x✝² : x✝³ ∈ range no;  x✝¹ : ℕ;  x✝ : x✝¹ ∈ range no
        --> ⊢ ∑ x ∈ range no, kap x✝⁷ x * (six (ol x✝⁷) (ol x) (ol x✝⁵) J K * lam J K x✝⁷ x✝⁵ x✝³ x✝¹) * Red Γ K x x✝⁵ x✝³ x✝¹ = lam J K x✝⁷ x✝⁵ x✝³ x✝¹ * L J K x✝⁷ x✝⁵ x✝³ x✝¹
        rw [e1 J hJ K hK, mul_sum]; sums [0]; /-> x✝⁸ : x✝⁹ ∈ range no  ⊢ kap x✝⁹ x✝¹ * (six (ol x✝⁹) (ol x✝¹) (ol x✝⁷) J K * lam J K x✝⁹ x✝⁷ x✝⁵ x✝³) * Red Γ K x✝¹ x✝⁷ x✝⁵ x✝³ = lam J K x✝⁹ x✝⁷ x✝⁵ x✝³ * (kap x✝⁹ x✝¹ * six (ol x✝⁹) (ol x✝¹) (ol x✝⁷) J K * Red Γ K x✝¹ x✝⁷ x✝⁵ x✝³) -/ ring
    _ = Z fun J K a b c e => lam1 J K a b c e * L' J K a b c e := by
        simp only [Z, lam, hL', mul_add, add_mul, sum_add_distrib]; refine congrArg _ ?_; sums [0, 1, 3, 2, 5, 4]; ring
    _ = Z fun J K a b c e => lam0 J K a b c e * (L' J K a b c e + sg (J + 1 + K) * L' K J c e a b) := by
        simp only [Z, lam1, mul_add, add_mul, sum_add_distrib]; refine congrArg _ ?_; sums [1, 0, 4, 5, 2, 3]; /-> x✝¹¹ : ℕ;  x✝¹⁰ : x✝¹¹ ∈ range (d + 1);  x✝⁹ : ℕ;  x✝⁸ : x✝⁹ ∈ range (d + 1);  x✝⁷ : ℕ;  x✝⁶ : x✝⁷ ∈ range no;  x✝⁵ : ℕ;  x✝⁴ : x✝⁵ ∈ range no;  x✝³ : ℕ;  x✝² : x✝³ ∈ range no;  x✝¹ : ℕ;  x✝ : x✝¹ ∈ range no  ⊢ sg (x✝¹¹ + 1 + x✝⁹) * lam0 x✝¹¹ x✝⁹ x✝⁷ x✝⁵ x✝³ x✝¹ * L' x✝⁹ x✝¹¹ x✝³ x✝¹ x✝⁷ x✝⁵ = lam0 x✝¹¹ x✝⁹ x✝⁷ x✝⁵ x✝³ x✝¹ * (sg (x✝¹¹ + 1 + x✝⁹) * L' x✝⁹ x✝¹¹ x✝³ x✝¹ x✝⁷ x✝⁵) -/ ring
    _ = 0 := by
        refine sum_eq_zero fun J _ => sum_eq_zero fun K _ => sum_eq_zero fun a ha => sum_eq_zero fun b hb => sum_eq_zero fun c hc => sum_eq_zero fun e he => ?_
        --> J : ℕ;  x✝¹ : J ∈ range (d + 1);  K : ℕ;  x✝ : K ∈ range (d + 1);  a : ℕ;  ha : a ∈ range no;  b : ℕ
        --> hb : b ∈ range no;  c : ℕ;  hc : c ∈ range no;  e : ℕ;  he : e ∈ range no
        --> ⊢ (fun J K a b c e => lam0 J K a b c e * (L' J K a b c e + sg (J + 1 + K) * L' K J c e a b)) J K a b c e = 0
        simp only [lam0]; split_ifs with k
        swap; /-> k : ¬(oc a + oc b + oc c + oc e < 2 * d ∧ oc a < dtop ∧ oc b < dtop ∧ oc c < dtop ∧ oc e < dtop)  ⊢ 0 * (L' J K a b c e + sg (J + 1 + K) * L' K J c e a b) = 0 -/ · simp
        --> k : oc a + oc b + oc c + oc e < 2 * d ∧ oc a < dtop ∧ oc b < dtop ∧ oc c < dtop ∧ oc e < dtop
        --> ⊢ lamraw J K a b c e * (L' J K a b c e + sg (J + 1 + K) * L' K J c e a b) = 0
        refine mul_eq_zero_of_right _ (add_eq_zero_iff_eq_neg.2 ?_)
        --> ⊢ L' J K a b c e = -(sg (J + 1 + K) * L' K J c e a b)
        simp only [e2, mul_sum, ← sum_neg_distrib]
        peel_sum 2 z hz; peel_sum 2 w hw; peel_sum 0 x hx; peel_sum 0 y hy; peel_sum 0 j hj; sums [1, 0]
        --> z : ℕ;  hz : z ∈ range (2 * ol c + 1);  w : ℕ;  hw : w ∈ range (2 * ol e + 1);  x : ℕ
        --> hx : x ∈ range (2 * ol a + 1);  y : ℕ;  hy : y ∈ range (2 * ol b + 1);  j : ℕ;  hj : j ∈ range 3
        --> x✝² : x✝³ ∈ range (2 * K + 1);  x✝ : x✝¹ ∈ range (2 * J + 1)
        --> ⊢ g J x✝¹ * g K x✝³ * cg J 1 K x✝¹ j x✝³ * cg (ol a) (ol b) J x y x✝¹ * cg (ol c) (ol e) K z w x✝³ * (Dv Γ j ⟨a, x⟩ ⟨b, y⟩ ⟨c, z⟩ ⟨e, w⟩ + Dv Γ j ⟨b, y⟩ ⟨a, x⟩ ⟨e, w⟩ ⟨c, z⟩) = -(sg (J + 1 + K) * (g K x✝³ * g J x✝¹ * cg K 1 J x✝³ j x✝¹ * cg (ol c) (ol e) K z w x✝³ * cg (ol a) (ol b) J x y x✝¹ * (Dv Γ j ⟨c, z⟩ ⟨e, w⟩ ⟨a, x⟩ ⟨b, y⟩ + Dv Γ j ⟨e, w⟩ ⟨c, z⟩ ⟨b, y⟩ ⟨a, x⟩)))
        have := rel j hj ⟨a, x⟩ (mem_sigma.2 ⟨ha, hx⟩) ⟨b, y⟩ (mem_sigma.2 ⟨hb, hy⟩) ⟨c, z⟩ (mem_sigma.2 ⟨hc, hz⟩) ⟨e, w⟩ (mem_sigma.2 ⟨he, hw⟩)
          k.2.1 k.2.2.1 k.2.2.2.1 k.2.2.2.2
        --> this : Dv Γ j ⟨a, x⟩ ⟨b, y⟩ ⟨c, z⟩ ⟨e, w⟩ + Dv Γ j ⟨b, y⟩ ⟨a, x⟩ ⟨e, w⟩ ⟨c, z⟩ + Dv Γ j ⟨c, z⟩ ⟨e, w⟩ ⟨a, x⟩ ⟨b, y⟩ + Dv Γ j ⟨e, w⟩ ⟨c, z⟩ ⟨b, y⟩ ⟨a, x⟩ = 0
        rw [add_assoc, add_eq_zero_iff_eq_neg] at this
        --> this : … = -(Dv Γ j ⟨c, z⟩ ⟨e, w⟩ ⟨a, x⟩ ⟨b, y⟩ + Dv Γ j ⟨e, w⟩ ⟨c, z⟩ ⟨b, y⟩ ⟨a, x⟩)
        rw [this, cg_rev h J 1]; /-> ⊢ g J x✝¹ * g K x✝³ * (sg (J + 1 + K) * cg K 1 J x✝³ j x✝¹) * cg (ol a) (ol b) J x y x✝¹ * cg (ol c) (ol e) K z w x✝³ * -… = -(sg (J + 1 + K) * (g K x✝³ * g J x✝¹ * cg K 1 J x✝³ j x✝¹ * cg (ol c) (ol e) K z w x✝³ * cg (ol a) (ol b) J x y x✝¹ * (Dv Γ j ⟨c, z⟩ ⟨e, w⟩ ⟨a, x⟩ ⟨b, y⟩ + Dv Γ j ⟨e, w⟩ ⟨c, z⟩ ⟨b, y⟩ ⟨a, x⟩))) -/ ring

theorem lin_Pr (W) : Lin4 (Pr W) :=
  Lin.sum _ fun _ => Lin.sum _ fun a => Lin.sum _ fun b => Lin.sum _ fun c => Lin.sum _ fun e => Lin.mul _ <|
    Lin.sum _ fun x => Lin.sum _ fun y => Lin.sum _ fun z => Lin.sum _ fun w => Lin.mul _ (Lin.ev ((⟨a, x⟩, ⟨b, y⟩, ⟨c, z⟩, ⟨e, w⟩) : Ix × Ix × Ix × Ix))

theorem lin_P1 (t) : Lin2 (P1 t) :=
  Lin.sum _ fun a => Lin.sum _ fun b => Lin.mul _ <| by
    --> ⊢ Lin (fun k γ => γ k.1 k.2) fun x => gr x a b
    unfold gr; split_ifs
    --> h✝ : ol a = ol b
    --> ⊢ Lin (fun k γ => γ k.1 k.2) fun x => ∑ y ∈ range (2 * ol a + 1), (g (ol a) y)⁻¹ * x ⟨a, y⟩ ⟨b, y⟩
    · exact Lin.sum _ fun y => Lin.mul _ (Lin.ev ((⟨a, y⟩, ⟨b, y⟩) : Ix × Ix))
    --> h✝ : ¬ol a = ol b  ⊢ Lin (fun k γ => γ k.1 k.2) fun x => 0
    · exact Lin.zero

end Numerics
end Algebra

noncomputable section Poly
open Finset
namespace Numerics

def IsPoly {σ : Type} (n : ℕ) (f : (σ → ℝ) → ℝ) : Prop := ∃ P : MvPolynomial σ ℝ, P.totalDegree ≤ n ∧ ∀ x, MvPolynomial.eval x P = f x

namespace IsPoly
open MvPolynomial
variable {σ : Type} {n m : ℕ} {f k : (σ → ℝ) → ℝ}
theorem cst (c : ℝ) : IsPoly n fun _ : σ → ℝ => c := ⟨C c, by simp, by simp⟩
theorem var (i : σ) : IsPoly 1 fun x => x i := ⟨X i, by simp, by simp⟩
theorem mono (h : IsPoly n f) (l : n ≤ m) : IsPoly m f := let ⟨P, a, b⟩ := h; ⟨P, a.trans l, b⟩
theorem add : IsPoly n f → IsPoly n k → IsPoly n fun x => f x + k x :=
  fun ⟨P, a, b⟩ ⟨Q, c, e⟩ => ⟨P + Q, (totalDegree_add _ _).trans (max_le a c), by simp [b, e]⟩
theorem sub : IsPoly n f → IsPoly n k → IsPoly n fun x => f x - k x :=
  fun ⟨P, a, b⟩ ⟨Q, c, e⟩ => ⟨P - Q, (totalDegree_sub _ _).trans (max_le a c), by simp [b, e]⟩
theorem mul : IsPoly n f → IsPoly m k → IsPoly (n + m) fun x => f x * k x :=
  fun ⟨P, a, b⟩ ⟨Q, c, e⟩ => ⟨P * Q, (totalDegree_mul _ _).trans (add_le_add a c), by simp [b, e]⟩
theorem smul (c : ℝ) (h : IsPoly n f) : IsPoly n fun x => c * f x := ((cst (n := 0) c).mul h).mono (by simp)
theorem pow (h : IsPoly n f) (m : ℕ) : IsPoly (m * n) fun x => f x ^ m :=
  let ⟨P, a, b⟩ := h; ⟨P ^ m, (totalDegree_pow _ _).trans (Nat.mul_le_mul_left _ a), by simp [b]⟩
theorem sum (s : Finset ℕ) {F : ℕ → (σ → ℝ) → ℝ} (h : ∀ i ∈ s, IsPoly n (F i)) : IsPoly n fun x => ∑ i ∈ s, F i x := by
  induction s using Finset.induction_on with
  --> h : ∀ i ∈ ∅, IsPoly n (F i)  ⊢ IsPoly n fun x => ∑ i ∈ ∅, F i x
  | empty => simpa using cst 0
  --> a : ℕ;  ha : a ∉ s;  ih : (∀ i ∈ s, IsPoly n (F i)) → IsPoly n fun x => ∑ i ∈ s, F i x
  --> h : ∀ i ∈ insert a s, IsPoly n (F i)  ⊢ IsPoly n fun x => ∑ i ∈ insert a s, F i x
  | insert a s ha ih => simpa [sum_insert ha] using (h a (by simp)).add (ih fun i hi => h i (by simp [hi]))

/-- A polynomial is determined by its values at the whole points of a simplex. -/
theorem grid [Fintype σ] (hf : IsPoly n f) (hk : IsPoly n k) (h : ∀ t : σ → ℕ, ∑ i, t i ≤ n → f (fun i => t i) = k fun i => t i) (x) : f x = k x := by
  classical
  obtain ⟨P, a, b⟩ := hf.sub hk
  --> P : MvPolynomial σ ℝ;  a : P.totalDegree ≤ n;  b : ∀ (x : σ → ℝ), (eval x) P = (fun x => f x - k x) x
  suffices P = 0 by have := b x; simp_all; /-> b : ∀ (x_1 : σ → ℝ), f x - k x = f x_1 - k x_1;  this✝ : P = 0;  this : 0 = f x - k x -/ linarith
  by_contra ne
  --> ne : ¬P = 0  ⊢ False
  obtain ⟨t, ht, e⟩ := exists_mem_eq_sup P.support (support_nonempty.2 ne) fun s => s.sum fun _ e => e
  --> t : σ →₀ ℕ;  ht : t ∈ P.support;  e : (P.support.sup fun s => s.sum fun x e => e) = t.sum fun x e => e
  obtain ⟨s, hs, z⟩ := combinatorial_nullstellensatz_exists_eval_nonzero P t (mem_support_iff.1 ht) e
    (fun i => (range (t i + 1)).image Nat.cast) fun i => by simp [card_image_of_injective _ Nat.cast_injective]
  --> s : σ → ℝ;  hs : ∀ (i : σ), s i ∈ image Nat.cast (range (t i + 1));  z : (eval s) P ≠ 0
  choose u hu eu using fun i => mem_image.1 (hs i)
  --> u : σ → ℕ;  hu : ∀ (i : σ), u i ∈ range (t i + 1);  eu : ∀ (i : σ), ↑(u i) = s i
  obtain rfl := funext eu
  --> hs : ∀ (i : σ), (fun x => ↑(u x)) i ∈ image Nat.cast (range (t i + 1))
  --> z : (eval fun x => ↑(u x)) P ≠ 0;  eu : ∀ (i : σ), ↑(u i) = (fun x => ↑(u x)) i
  refine z ((b _).trans (sub_eq_zero.2 (h u (le_trans ?_ (e.ge.trans a)))))
  --> ⊢ ∑ i, u i ≤ t.sum fun x e => e
  rw [Finsupp.sum_fintype _ _ fun _ => rfl]; /-> ⊢ ∑ i, u i ≤ ∑ i, t i -/ exact sum_le_sum fun i _ => Nat.lt_succ_iff.1 (mem_range.1 (hu i))
end IsPoly

variable {σ : Type} {X Y Z : (σ → ℝ) → ℝ}

theorem isPoly_pol (hX : IsPoly 1 X) (hY : IsPoly 1 Y) (hZ : IsPoly 1 Z) (n l m) : IsPoly (2 * n + l) fun v => pol n l m (X v) (Y v) (Z v) :=
  .sum _ fun i hi => .sum _ fun j hj => .smul _ <| (((hX.pow _).mul (hY.pow _)).mul (hZ.pow _)).mono (by simp only [mem_range] at hi hj; /-> hi : i < 2 * n + l + 1;  hj : j < 2 * n + l + 1 - i  ⊢ i * 1 + j * 1 + (2 * n + l - i - j) * 1 ≤ 2 * n + l -/ omega)

theorem isPoly_pol3 (n l m) : IsPoly (2 * n + l) fun v : Fin 3 → ℝ => pol n l m (v 0) (v 1) (v 2) := isPoly_pol (.var 0) (.var 1) (.var 2) n l m

theorem he_zero (x) : he 0 x = 1 := by rw [he]; /-> ⊢ (if 0 = 0 then 1 else if 0 = 1 then x else x * he (0 - 1) x - ↑(0 - 1) * he (0 - 2) x) = 1 -/ simp
theorem he_succ (n x) : he (n + 1) x = x * he n x - n * he (n - 1) x := by
  rw [he]; /-> ⊢ (if n + 1 = 0 then 1 else if n + 1 = 1 then x else x * he (n + 1 - 1) x - ↑(n + 1 - 1) * he (n + 1 - 2) x) = x * he n x - ↑n * he (n - 1) x -/ rcases n with _ | n <;> simp [he_zero]
theorem gm_zero : gm 0 = 1 := by rw [gm]; simp
theorem gm_succ (n) : gm (n + 1) = n * gm (n - 1) := by rw [gm]; rcases n with _ | n <;> simp

theorem isPoly_he (hX : IsPoly 1 X) (n : ℕ) : IsPoly n fun v => he n (X v) := by
  induction n using Nat.strong_induction_on with | _ n ih
  --> ih : ∀ m < n, IsPoly m fun v => he m (X v)
  rcases n with _ | n
  --> ih : ∀ m < 0, IsPoly m fun v => he m (X v)  ⊢ IsPoly 0 fun v => he 0 (X v)
  · simp only [he_zero]; /-> ⊢ IsPoly 0 fun v => 1 -/ exact .cst 1
  --> ih : ∀ m < n + 1, IsPoly m fun v => he m (X v)  ⊢ IsPoly (n + 1) fun v => he (n + 1) (X v)
  · simp only [he_succ]; /-> ⊢ IsPoly (n + 1) fun v => X v * he n (X v) - ↑n * he (n - 1) (X v) -/ exact ((hX.mul (ih n (by omega))).mono (by omega)).sub (((ih (n - 1) (by omega)).smul _).mono (by omega))

theorem isPoly_r2 : IsPoly 2 fun v : Fin 3 → ℝ => r2 (v 0) (v 1) (v 2) :=
  (((IsPoly.var 0).pow 2).add ((IsPoly.var 1).pow 2)).add ((IsPoly.var 2).pow 2)

theorem pol_eq (h : Facts) {n l m : ℕ} (hn : 2 * n + l ≤ d) (hm : m < 2 * l + 1) (v : Fin 3 → ℝ) :
    pol n l m (v 0) (v 1) (v 2) = pol 0 l m (v 0) (v 1) (v 2) * r2 (v 0) (v 1) (v 2) ^ n ∧
    herm n l m (v 0) (v 1) (v 2) = pol 0 l m (v 0) (v 1) (v 2) * ∑ j ∈ range (n + 1), lag n l j * r2 (v 0) (v 1) (v 2) ^ j := by
  have k := fun (t : Fin 3 → ℕ) (ht : t 0 + t 1 + t 2 ≤ d) =>
    ((h.pols l (by omega) n (by omega)).resolve_left (by omega) m hm (t 0) (by omega) (t 1) (by omega) (t 2) (by omega)).resolve_left (by omega)
  --> k : ∀ (t : Fin 3 → ℕ), t 0 + t 1 + t 2 ≤ d → pol n l m ↑(t 0) ↑(t 1) ↑(t 2) = pol 0 l m ↑(t 0) ↑(t 1) ↑(t 2) * r2 ↑(t 0) ↑(t 1) ↑(t 2) ^ n ∧ herm n l m ↑(t 0) ↑(t 1) ↑(t 2) = pol 0 l m ↑(t 0) ↑(t 1) ↑(t 2) * ∑ j ∈ range (n + 1), lag n l j * r2 ↑(t 0) ↑(t 1) ↑(t 2) ^ j
  constructor
  --> ⊢ pol n l m (v 0) (v 1) (v 2) = pol 0 l m (v 0) (v 1) (v 2) * r2 (v 0) (v 1) (v 2) ^ n
  · exact ((isPoly_pol3 n l m).mono hn).grid (((isPoly_pol3 0 l m).mul (isPoly_r2.pow n)).mono (by omega))
      (fun t ht => (k t (by rwa [Fin.sum_univ_three] at ht)).1) v
  --> ⊢ herm n l m (v 0) (v 1) (v 2) = pol 0 l m (v 0) (v 1) (v 2) * ∑ j ∈ range (n + 1), lag n l j * r2 (v 0) (v 1) (v 2) ^ j
  · have a : IsPoly d fun v : Fin 3 → ℝ => herm n l m (v 0) (v 1) (v 2) := .sum _ fun i hi => .sum _ fun j hj => .smul _ <|
      (((isPoly_he (.var 0) _).mul (isPoly_he (.var 1) _)).mul (isPoly_he (.var 2) _)).mono (by simp only [mem_range] at hi hj; /-> i j : ℕ;  hi : i < 2 * n + l + 1;  hj : j < 2 * n + l + 1 - i  ⊢ i + j + (2 * n + l - i - j) ≤ d -/ omega)
    exact a.grid (((isPoly_pol3 0 l m).mul (IsPoly.sum (n := 2 * n) (range (n + 1)) fun j hj =>
      ((isPoly_r2.pow j).smul (lag n l j)).mono (by simp only [mem_range] at hj; omega))).mono (by omega))
      (fun t ht => (k t (by rwa [Fin.sum_univ_three] at ht)).2) v

theorem squares_eq (h : Facts) {l : ℕ} (hl : l < d + 1) (v : Fin 3 → ℝ) : squares l (v 0) (v 1) (v 2) = addition l * r2 (v 0) (v 1) (v 2) ^ l := by
  have a : IsPoly (l * 2) fun v : Fin 3 → ℝ => squares l (v 0) (v 1) (v 2) := .sum _ fun m _ => .smul _ (((isPoly_pol3 0 l m).pow 2).mono (by omega))
  refine a.grid ((isPoly_r2.pow l).smul _) (fun t ht => ?_) v
  --> t : Fin 3 → ℕ;  ht : ∑ i, t i ≤ l * 2
  --> ⊢ squares l ((fun i => ↑(t i)) 0) ((fun i => ↑(t i)) 1) ((fun i => ↑(t i)) 2) = addition l * r2 ((fun i => ↑(t i)) 0) ((fun i => ↑(t i)) 1) ((fun i => ↑(t i)) 2) ^ l
  rw [Fin.sum_univ_three] at ht
  --> ht : t 0 + t 1 + t 2 ≤ l * 2
  exact (h.sqs l hl (t 0) (by omega) (t 1) (by omega) (t 2) (by omega)).resolve_left (by omega)

theorem deg_le (h : Facts) {a : ℕ} (ha : a ∈ range no) : 2 * orad a + ol a ≤ d :=
  (h.degs a (mem_range.1 ha)).1.trans (h.degs a (mem_range.1 ha)).2.1

theorem dpol_eq (h : Facts) {a m j : ℕ} (ha : a ∈ range no) (hc : oc a < dtop) (hm : m < 2 * ol a + 1) (hj : j < 3) (v : Fin 3 → ℝ) :
    lad a no * dpol j (orad a) (ol a) m (v 0) (v 1) (v 2) =
      ∑ b ∈ range no, lad a b * ∑ k ∈ range (2 * ol b + 1), dip (ol a) (ol b) m j k * pol (orad b) (ol b) k (v 0) (v 1) (v 2) := by
  have s : ∀ t i (r : Fin 3), IsPoly (i + if j = t then 1 else 0) fun v => step j t i (v r) := fun t i r => by
    --> t i : ℕ;  r : Fin 3  ⊢ IsPoly (i + if j = t then 1 else 0) fun v => step j t i (v r)
    unfold step; split_ifs
    --> h✝ : j = t  ⊢ IsPoly (i + 1) fun v => ↑i * v r ^ (i - 1) - v r ^ (i + 1)
    · exact ((((IsPoly.var r).pow _).smul _).mono (by omega)).sub (((IsPoly.var r).pow _).mono (by omega))
    --> h✝ : ¬j = t  ⊢ IsPoly (i + 0) fun v => v r ^ i
    · exact ((IsPoly.var r).pow _).mono (by omega)
  have p : IsPoly (d + 1) fun v : Fin 3 → ℝ => dpol j (orad a) (ol a) m (v 0) (v 1) (v 2) := .sum _ fun i hi => .sum _ fun k hk => .smul _ <|
    (((s _ _ _).mul (s _ _ _)).mul (s _ _ _)).mono (by have := deg_le h ha; simp only [mem_range] at hi hk; /-> i k : ℕ;  this : 2 * orad a + ol a ≤ d;  hi : i < 2 * orad a + ol a + 1;  hk : k < 2 * orad a + ol a + 1 - i  ⊢ (i + if j = 0 then 1 else 0) + (k + if j = 1 then 1 else 0) + (2 * orad a + ol a - i - k + if j = 2 then 1 else 0) ≤ d + 1 -/ split_ifs <;> omega)
  refine (p.smul _).grid (.sum _ fun b hb => .smul _ (.sum _ fun k _ => .smul _ ((isPoly_pol3 _ _ _).mono ((deg_le h hb).trans d.le_succ)))) (fun t ht => ?_) v
  --> t : Fin 3 → ℕ;  ht : ∑ i, t i ≤ d + 1
  --> ⊢ lad a no * dpol j (orad a) (ol a) m ((fun i => ↑(t i)) 0) ((fun i => ↑(t i)) 1) ((fun i => ↑(t i)) 2) = ∑ i ∈ range no, lad a i * ∑ i_1 ∈ range (2 * ol i + 1), dip (ol a) (ol i) m j i_1 * pol (orad i) (ol i) i_1 ((fun i => ↑(t i)) 0) ((fun i => ↑(t i)) 1) ((fun i => ↑(t i)) 2)
  rw [Fin.sum_univ_three] at ht
  --> ht : t 0 + t 1 + t 2 ≤ d + 1
  simpa only [skip_zero] using (((h.ladder a (mem_range.1 ha)).resolve_left (by omega)).2.2 m hm j hj
    (t 0) (by omega) (t 1) (by omega) (t 2) (by omega)).resolve_left (by omega)

def PP (n l m : ℕ) (v : Space) : ℝ := pol n l m (v 0) (v 1) (v 2)

/-- Two families of functions, coupled to the angular momentum `J`. -/
def cpl (J M q : ℕ) (f k : ℕ → ℕ → ℝ) : ℝ :=
  ∑ x ∈ range (2 * ol (qa J q) + 1), ∑ y ∈ range (2 * ol (qb J q) + 1), cg (ol (qa J q)) (ol (qb J q)) J x y M * (f (qa J q) x * k (qb J q) y)

theorem mosh_eq (h : Facts) {J M q : ℕ} (hJ : J ∈ range (d + 1)) (hM : M ∈ range (2 * J + 1)) (hq : q ∈ range (nq J)) (x y : Space) :
    mosh J q nv * cpl J M q (fun a m => PP (orad a) (ol a) m (x + y)) (fun a m => PP (orad a) (ol a) m (x - y)) =
      ∑ p ∈ range (nq J), mosh J q p * cpl J M p (fun a m => PP (orad a) (ol a) m x) fun a m => PP (orad a) (ol a) m y := by
  have dg : ∀ q ∈ range (nq J), 2 * orad (qa J q) + ol (qa J q) + (2 * orad (qb J q) + ol (qb J q)) ≤ dv :=
    fun q hq => (h.qs J (mem_range.1 hJ) q (mem_range.1 hq)).2.2.2.2
  have V := IsPoly.var (σ := Fin 6)
  --> V : ∀ (i : Fin 6), IsPoly 1 fun x => x i
  have a : IsPoly dv fun v : Fin 6 → ℝ => mosh J q nv * cpl J M q (fun a m => pol (orad a) (ol a) m (v 0 + v 3) (v 1 + v 4) (v 2 + v 5))
      fun a m => pol (orad a) (ol a) m (v 0 - v 3) (v 1 - v 4) (v 2 - v 5) := .smul _ <| .sum _ fun _ _ => .sum _ fun _ _ => .smul _ <|
    ((isPoly_pol ((V 0).add (V 3)) ((V 1).add (V 4)) ((V 2).add (V 5)) _ _ _).mul (isPoly_pol ((V 0).sub (V 3)) ((V 1).sub (V 4)) ((V 2).sub (V 5)) _ _ _)).mono (dg q hq)
  have b : IsPoly dv fun v : Fin 6 → ℝ => ∑ p ∈ range (nq J), mosh J q p * cpl J M p (fun a m => pol (orad a) (ol a) m (v 0) (v 1) (v 2))
      fun a m => pol (orad a) (ol a) m (v 3) (v 4) (v 5) := .sum _ fun p hp => .smul _ <| .sum _ fun _ _ => .sum _ fun _ _ => .smul _ <|
    ((isPoly_pol (V 0) (V 1) (V 2) _ _ _).mul (isPoly_pol (V 3) (V 4) (V 5) _ _ _)).mono (dg p hp)
  refine a.grid b (fun t ht => ?_) ![x 0, x 1, x 2, y 0, y 1, y 2]
  --> t : Fin 6 → ℕ;  ht : ∑ i, t i ≤ dv  ⊢ (long)
  rw [Fin.sum_univ_six] at ht
  --> ht : t 0 + t 1 + t 2 + t 3 + t 4 + t 5 ≤ dv  ⊢ (long)
  have z := (h.moshi.2 (t 0) (by omega) (t 1) (by omega) (t 2) (by omega) (t 3) (by omega) (t 4) (by omega) (t 5) (by omega)).resolve_left (by omega)
  --> z : mosherror ↑(t 0) ↑(t 1) ↑(t 2) ↑(t 3) ↑(t 4) ↑(t 5) = 0  ⊢ (long)
  dsimp only [mosherror] at z
  simp only [skip_zero] at z
  have z := (sum_eq_zero_iff_of_nonneg fun _ _ => sum_nonneg fun _ _ => sum_nonneg fun _ _ => abs_nonneg _).1 z J hJ
  have z := (sum_eq_zero_iff_of_nonneg fun _ _ => sum_nonneg fun _ _ => abs_nonneg _).1 z M hM
  have z := sub_eq_zero.1 (abs_eq_zero.1 ((sum_eq_zero_iff_of_nonneg fun _ _ => abs_nonneg _).1 z q hq))
  refine Eq.trans (congrArg _ ?_) (z.trans (sum_congr rfl fun p hp => congrArg _ ?_)) <;> unfold cpl <;> peel_sum 0 m hm <;> peel_sum 0 k hk
  --> m : ℕ;  hm : m ∈ range (2 * ol (qa J q) + 1);  k : ℕ;  hk : k ∈ range (2 * ol (qb J q) + 1)  ⊢ (long)
  · have := dg q hq; rw [if_pos ⟨by omega, mem_range.1 hm⟩, if_pos (And.intro (by omega) (mem_range.1 hk))]; /-> this : 2 * orad (qa J q) + ol (qa J q) + (2 * orad (qb J q) + ol (qb J q)) ≤ dv  ⊢ (long) -/ simp
  --> p : ℕ;  hp : p ∈ range (nq J);  m : ℕ;  hm : m ∈ range (2 * ol (qa J p) + 1);  k : ℕ
  --> hk : k ∈ range (2 * ol (qb J p) + 1)  ⊢ (long)
  · have := dg p hp; rw [if_pos ⟨by omega, mem_range.1 hm⟩, if_pos (And.intro (by omega) (mem_range.1 hk))]; /-> this : 2 * orad (qa J p) + ol (qa J p) + (2 * orad (qb J p) + ol (qb J p)) ≤ dv  ⊢ (long) -/ simp

end Numerics
end Poly

noncomputable section Gauss
open Finset MeasureTheory Real
namespace Numerics

/-- `f` is integrable, with integral `r`. -/
def HasI {α 𝕜 : Type} [MeasureSpace α] [RCLike 𝕜] (f : α → 𝕜) (r : 𝕜) : Prop := Integrable f ∧ ∫ x, f x = r

namespace HasI
variable {α 𝕜 : Type} [MeasureSpace α] [RCLike 𝕜] {f k : α → 𝕜} {r t : 𝕜}
theorem congr (h : HasI f r) (a : ∀ x, f x = k x) (b : r = t) : HasI k t := funext a ▸ b ▸ h
theorem add (h : HasI f r) (l : HasI k t) : HasI (fun x => f x + k x) (r + t) := ⟨h.1.add l.1, by rw [integral_add h.1 l.1, h.2, l.2]⟩
theorem sub (h : HasI f r) (l : HasI k t) : HasI (fun x => f x - k x) (r - t) := ⟨h.1.sub l.1, by rw [integral_sub h.1 l.1, h.2, l.2]⟩
theorem mul (c : 𝕜) (h : HasI f r) : HasI (fun x => c * f x) (c * r) := ⟨h.1.const_mul c, by rw [integral_const_mul, h.2]⟩
theorem sum {ι : Type} (s : Finset ι) {f : ι → α → 𝕜} {r : ι → 𝕜} (h : ∀ i ∈ s, HasI (f i) (r i)) : HasI (fun x => ∑ i ∈ s, f i x) (∑ i ∈ s, r i) :=
  ⟨integrable_finsetSum _ fun i hi => (h i hi).1, (integral_finsetSum _ fun i hi => (h i hi).1).trans (sum_congr rfl fun i hi => (h i hi).2)⟩
theorem le {f k : α → ℝ} {r t : ℝ} (h : HasI f r) (l : HasI k t) (a : ∀ᵐ x, f x ≤ k x) : r ≤ t := h.2 ▸ l.2 ▸ integral_mono_ae h.1 l.1 a

theorem three {f k l : ℝ → 𝕜} {r s t : 𝕜} (a : HasI f r) (b : HasI k s) (c : HasI l t) :
    HasI (fun v : Space => f (v 0) * k (v 1) * l (v 2)) (r * s * t) := by
  have m := PiLp.volume_preserving_ofLp (Fin 3)
  --> m : MeasurePreserving WithLp.ofLp volume volume
  have e := (MeasurableEquiv.toLp 2 (Fin 3 → ℝ)).symm.measurableEmbedding
  --> e : MeasurableEmbedding ⇑(MeasurableEquiv.toLp 2 (Fin 3 → ℝ)).symm
  have i := Integrable.fintype_prod (f := ![f, k, l]) (μ := fun _ => volume) fun i => by fin_cases i; /-> ⊢ Integrable (![f, k, l] ((fun i => i) ⟨0, ⋯⟩)) volume -/ exacts [a.1, b.1, c.1]
  --> i : Integrable (fun x => ∏ i, ![f, k, l] i (x i)) (Measure.pi fun x => volume)
  have j := integral_fintype_prod_volume_eq_prod ![f, k, l]
  --> j : ∫ (x : Fin (Nat.succ 0).succ.succ → ℝ), ∏ i, ![f, k, l] i (x i) = ∏ i, ∫ (x : ℝ), ![f, k, l] i x
  simp only [Fin.prod_univ_three] at i j
  --> i : Integrable (fun x => ![f, k, l] 0 (x 0) * ![f, k, l] 1 (x 1) * ![f, k, l] 2 (x 2)) (Measure.pi fun x => volume)
  --> j : ∫ (x : Fin (Nat.succ 0).succ.succ → ℝ), ![f, k, l] 0 (x 0) * ![f, k, l] 1 (x 1) * ![f, k, l] 2 (x 2) = ((∫ (x : ℝ), ![f, k, l] 0 x) * ∫ (x : ℝ), ![f, k, l] 1 x) * ∫ (x : ℝ), ![f, k, l] 2 x
  rw [← a.2, ← b.2, ← c.2]
  --> ⊢ HasI … (((∫ (x : ℝ), f x) * ∫ (x : ℝ), k x) * ∫ (x : ℝ), l x)
  exact ⟨(m.integrable_comp_emb e).2 i, (m.integral_comp e _).trans j⟩

theorem scale {f : Space → 𝕜} (h : HasI f r) {s : ℝ} (hs : 0 < s) : HasI (fun x => f (s • x)) (r / (s : 𝕜) ^ 3) :=
  ⟨h.1.comp_smul hs.ne', by
    --> ⊢ ∫ (x : Space), (fun x => f (s • x)) x = r / ↑s ^ 3
    rw [Measure.integral_comp_smul_of_nonneg volume f s (hR := hs.le), h.2]; /-> ⊢ (s ^ Module.finrank ℝ Space)⁻¹ • r = r / ↑s ^ 3 -/ simp [RCLike.real_smul_eq_coe_mul, div_eq_inv_mul]⟩
end HasI

theorem gauss_le (t : ℝ) {c : ℝ} (hc : 0 < c) (r : ℝ) : t * r - c * r ^ 2 ≤ t ^ 2 / (4 * c) := by
  rw [le_div_iff₀ (by positivity)]; /-> ⊢ (t * r - c * r ^ 2) * (4 * c) ≤ t ^ 2 -/ nlinarith [sq_nonneg (t - 2 * c * r)]

theorem gauss_int (n : ℕ) (t : ℝ) : Integrable fun r : ℝ => r ^ n * exp (t * r - r ^ 2 / 2) := by
  have := integrable_rpow_mul_exp_neg_mul_sq (b := 1 / 4) (by norm_num) (s := n) (by linarith [n.cast_nonneg (α := ℝ)])
  --> this : Integrable (fun x => x ^ ↑n * rexp (-(1 / 4) * x ^ 2)) volume
  refine (this.norm.mul_const (exp (t ^ 2))).mono' (by fun_prop) (.of_forall fun r => ?_)
  --> r : ℝ  ⊢ ‖r ^ n * rexp (t * r - r ^ 2 / 2)‖ ≤ ‖r ^ ↑n * rexp (-(1 / 4) * r ^ 2)‖ * rexp (t ^ 2)
  simp only [rpow_natCast, norm_mul, norm_eq_abs, abs_exp, mul_assoc, ← exp_add]
  --> ⊢ |r ^ n| * rexp (t * r - r ^ 2 / 2) ≤ |r ^ n| * rexp (-(1 / 4) * r ^ 2 + t ^ 2)
  gcongr; /-> ⊢ t * r - r ^ 2 / 2 ≤ -(1 / 4) * r ^ 2 + t ^ 2 -/ nlinarith [sq_nonneg (t - r / 2)]

theorem gauss_ft (k : ℝ) (n : ℕ) : HasI (fun x : ℝ => (x : ℂ) ^ n * Complex.exp (-Complex.I * k * x - x ^ 2 / 2))
    (√(2 * π) * (-Complex.I) ^ n * he n k * Complex.exp (-k ^ 2 / 2)) := by
  have i : ∀ n : ℕ, Integrable fun x : ℝ => (x : ℂ) ^ n * Complex.exp (-Complex.I * k * x - x ^ 2 / 2) := fun n =>
    (gauss_int n 0).mono (by fun_prop) (.of_forall fun x => by simp [Complex.norm_exp, sq])
  induction n using Nat.strong_induction_on with | _ n ih
  --> ih : ∀ m < n, HasI (fun x => ↑x ^ m * Complex.exp (-Complex.I * ↑k * ↑x - ↑x ^ 2 / 2)) (↑√(2 * π) * (-Complex.I) ^ m * ↑(he m k) * Complex.exp (-↑k ^ 2 / 2))
  refine ⟨i n, ?_⟩
  --> ⊢ ∫ (x : ℝ), … x = … * Complex.exp (-↑k ^ 2 / 2)
  rcases n with _ | n
  --> ih : ∀ m < 0, HasI (fun x => ↑x ^ m * Complex.exp (-Complex.I * ↑k * ↑x - ↑x ^ 2 / 2)) (↑√(2 * π) * (-Complex.I) ^ m * ↑(he m k) * Complex.exp (-↑k ^ 2 / 2))
  --> ⊢ ∫ (x : ℝ), (fun x => ↑x ^ 0 * …) x = ↑√(2 * π) * (-Complex.I) ^ 0 * ↑(he 0 k) * Complex.exp (-↑k ^ 2 / 2)
  · have := integral_cexp_quadratic (b := -1 / 2) (by norm_num) (-Complex.I * k) 0
    --> this : ∫ (x : ℝ), Complex.exp (-1 / 2 * ↑x ^ 2 + -Complex.I * ↑k * ↑x + 0) = (↑π / -(-1 / 2)) ^ (1 / 2) * Complex.exp (0 - (-Complex.I * ↑k) ^ 2 / (4 * (-1 / 2)))
    refine Eq.trans ?_ (this.trans ?_)
    --> ⊢ … = ∫ (x : ℝ), Complex.exp (-1 / 2 * ↑x ^ 2 + -Complex.I * ↑k * ↑x + 0)
    · congr 1; funext x; simp only [pow_zero, one_mul]; congr 1; /-> x : ℝ  ⊢ -Complex.I * ↑k * ↑x - ↑x ^ 2 / 2 = -1 / 2 * ↑x ^ 2 + -Complex.I * ↑k * ↑x + 0 -/ ring
    --> ⊢ (↑π / -(-1 / 2)) ^ (1 / 2) * Complex.exp (0 - (-Complex.I * ↑k) ^ 2 / (4 * (-1 / 2))) = …
    · simp only [pow_zero, he_zero, Complex.ofReal_one, mul_one]
      --> ⊢ … = ↑√(2 * π) * Complex.exp (-↑k ^ 2 / 2)
      rw [sqrt_eq_rpow, Complex.ofReal_cpow (by positivity)]; push_cast; congr 2
      --> ⊢ ↑π / -(-1 / 2) = 2 * ↑π
      · ring
      --> ⊢ 0 - (-Complex.I * ↑k) ^ 2 / (4 * (-1 / 2)) = -↑k ^ 2 / 2
      · linear_combination (k : ℂ) ^ 2 / 2 * Complex.I_sq
  --> ih : ∀ m < n + 1, …
  --> ⊢ ∫ (x : ℝ), (fun x => ↑x ^ (n + 1) * …) x = ↑√(2 * π) * (-Complex.I) ^ (n + 1) * ↑(he (n + 1) k) * Complex.exp (-↑k ^ 2 / 2)
  · have a := (((ih (n - 1) (by omega)).mul (n : ℂ)).add ((ih n (by omega)).mul (-Complex.I * k))).sub ⟨i (n + 1), rfl⟩
    have z := integral_eq_zero_of_hasDerivAt_of_integrable (fun x : ℝ => by
      --> x : ℝ
      --> ⊢ HasDerivAt (fun x => ↑x ^ n * …) (↑n * (↑x ^ (n - 1) * Complex.exp (-Complex.I * ↑k * ↑x - ↑x ^ 2 / 2)) + -Complex.I * ↑k * (↑x ^ n * Complex.exp (-Complex.I * ↑k * ↑x - ↑x ^ 2 / 2)) - ↑x ^ (n + 1) * Complex.exp (-Complex.I * ↑k * ↑x - ↑x ^ 2 / 2)) x
      refine ((hasDerivAt_pow n (x : ℂ)).mul (((hasDerivAt_id (x : ℂ)).const_mul (-Complex.I * k)).sub ((hasDerivAt_pow 2 (x : ℂ)).div_const 2)).cexp).comp_ofReal.congr_deriv ?_
      --> ⊢ ↑n * ↑x ^ (n - 1) * Complex.exp (((fun y => -Complex.I * ↑k * id y) - fun x => x ^ 2 / 2) ↑x) + ↑x ^ n * (Complex.exp (((fun y => -Complex.I * ↑k * id y) - fun x => x ^ 2 / 2) ↑x) * (-Complex.I * ↑k * 1 - ↑2 * ↑x ^ (2 - 1) / 2)) = … - …
      simp; ring) a.1 (i n)
    --> z : ∫ (x : ℝ), ↑n * (↑x ^ (n - 1) * Complex.exp (-Complex.I * ↑k * ↑x - ↑x ^ 2 / 2)) + -Complex.I * ↑k * (↑x ^ n * Complex.exp (-Complex.I * ↑k * ↑x - ↑x ^ 2 / 2)) - ↑x ^ (n + 1) * Complex.exp (-Complex.I * ↑k * ↑x - ↑x ^ 2 / 2) = 0
    rw [← sub_eq_zero.1 (a.2.symm.trans z), he_succ]
    --> ⊢ ↑n * (↑√(2 * π) * (-Complex.I) ^ (n - 1) * ↑(he (n - 1) k) * Complex.exp (-↑k ^ 2 / 2)) + -Complex.I * ↑k * (↑√(2 * π) * (-Complex.I) ^ n * ↑(he n k) * Complex.exp (-↑k ^ 2 / 2)) = ↑√(2 * π) * (-Complex.I) ^ (n + 1) * ↑(k * he n k - ↑n * he (n - 1) k) * Complex.exp (-↑k ^ 2 / 2)
    rcases n with _ | n
    --> ih : ∀ m < 0 + 1, …
    --> z : ∫ (x : ℝ), ↑0 * (↑x ^ (0 - 1) * …) + -Complex.I * ↑k * (↑x ^ 0 * …) - ↑x ^ (0 + 1) * … = 0
    --> ⊢ ↑0 * (↑√(2 * π) * (-Complex.I) ^ (0 - 1) * ↑(he (0 - 1) k) * Complex.exp (-↑k ^ 2 / 2)) + -Complex.I * ↑k * (↑√(2 * π) * (-Complex.I) ^ 0 * ↑(he 0 k) * Complex.exp (-↑k ^ 2 / 2)) = ↑√(2 * π) * (-Complex.I) ^ (0 + 1) * ↑(k * he 0 k - ↑0 * he (0 - 1) k) * Complex.exp (-↑k ^ 2 / 2)
    · simp; /-> ⊢ Complex.I * ↑k * (↑√2 * ↑√π * ↑(he 0 k) * Complex.exp (-↑k ^ 2 / 2)) = ↑√2 * ↑√π * Complex.I * (↑k * ↑(he 0 k)) * Complex.exp (-↑k ^ 2 / 2) -/ ring
    --> ih : ∀ m < n + 1 + 1, …
    --> z : ∫ (x : ℝ), ↑(n + 1) * (↑x ^ (n + 1 - 1) * …) + -Complex.I * ↑k * (↑x ^ (n + 1) * …) - ↑x ^ (n + 1 + 1) * … = 0
    --> ⊢ ↑(n + 1) * (↑√(2 * π) * (-Complex.I) ^ (n + 1 - 1) * ↑(he (n + 1 - 1) k) * Complex.exp (-↑k ^ 2 / 2)) + -Complex.I * ↑k * (↑√(2 * π) * (-Complex.I) ^ (n + 1) * ↑(he (n + 1) k) * Complex.exp (-↑k ^ 2 / 2)) = ↑√(2 * π) * (-Complex.I) ^ (n + 1 + 1) * ↑(k * he (n + 1) k - ↑(n + 1) * he (n + 1 - 1) k) * Complex.exp (-↑k ^ 2 / 2)
    · simp only [Nat.add_sub_cancel]; push_cast
      --> ⊢ (↑n + 1) * (↑√(2 * π) * (-Complex.I) ^ n * ↑(he n k) * Complex.exp (-↑k ^ 2 / 2)) + … = … * (↑k * ↑(he (n + 1) k) - (↑n + 1) * ↑(he n k)) * Complex.exp (-↑k ^ 2 / 2)
      linear_combination (√(2 * π) * (-Complex.I) ^ n * (n + 1) * he n k * Complex.exp (-k ^ 2 / 2)) * Complex.I_sq

theorem gauss_moment (n : ℕ) : HasI (fun x : ℝ => x ^ n * exp (-x ^ 2 / 2)) (√(2 * π) * gm n) := by
  have e : ∀ n, (-Complex.I) ^ n * he n 0 = gm n := fun n => by
    --> ⊢ (-Complex.I) ^ n * ↑(he n 0) = ↑(gm n)
    induction n using Nat.strong_induction_on with | _ n ih
    --> ih : ∀ m < n, (-Complex.I) ^ m * ↑(he m 0) = ↑(gm m)
    rcases n with _ | _ | n
    --> ih : ∀ m < 0, (-Complex.I) ^ m * ↑(he m 0) = ↑(gm m)  ⊢ (-Complex.I) ^ 0 * ↑(he 0 0) = ↑(gm 0)
    · simp [he_zero, gm_zero]
    --> ih : ∀ m < 0 + 1, (-Complex.I) ^ m * ↑(he m 0) = ↑(gm m)
    --> ⊢ (-Complex.I) ^ (0 + 1) * ↑(he (0 + 1) 0) = ↑(gm (0 + 1))
    · simp [he_succ, gm_succ]
    --> ih : ∀ m < n + 1 + 1, (-Complex.I) ^ m * ↑(he m 0) = ↑(gm m)
    --> ⊢ (-Complex.I) ^ (n + 1 + 1) * ↑(he (n + 1 + 1) 0) = ↑(gm (n + 1 + 1))
    · rw [he_succ, gm_succ]; push_cast; rw [← ih n (by omega)]
      --> ⊢ (-Complex.I) ^ (n + 1 + 1) * (0 * ↑(he (n + 1) 0) - (↑n + 1) * ↑(he n 0)) = (↑n + 1) * ((-Complex.I) ^ n * ↑(he n 0))
      linear_combination (-(-Complex.I) ^ n * (n + 1) * he n 0) * Complex.I_sq
  refine ⟨by simpa [neg_div] using gauss_int n 0, Complex.ofReal_injective ?_⟩
  --> ⊢ ↑(∫ (x : ℝ), (fun x => x ^ n * rexp (-x ^ 2 / 2)) x) = ↑(√(2 * π) * gm n)
  rw [← integral_complex_ofReal]
  --> ⊢ ∫ (x : ℝ), ↑(x ^ n * rexp (-x ^ 2 / 2)) = ↑(√(2 * π) * gm n)
  simpa [mul_assoc, e, neg_div] using (gauss_ft 0 n).2

theorem rad_eq (k n : ℕ) : ∫ r in Set.Ioi 0, r ^ n * exp (k * tilt * r - r ^ 2 / 2) = rad n k := by
  induction n using Nat.strong_induction_on with | _ n ih
  --> ih : ∀ m < n, ∫ (r : ℝ) in Set.Ioi 0, r ^ m * rexp (↑k * tilt * r - r ^ 2 / 2) = rad m k
  rw [rad]; generalize k * tilt = t at *
  --> t : ℝ;  ih : ∀ m < n, ∫ (r : ℝ) in Set.Ioi 0, r ^ m * rexp (t * r - r ^ 2 / 2) = rad m k
  --> ⊢ ∫ (r : ℝ) in Set.Ioi 0, r ^ n * rexp (t * r - r ^ 2 / 2) = if n = 0 then rad0 t else t * rad (n - 1) k + if n = 1 then 1 else ↑(n - 1) * rad (n - 2) k
  rcases n with _ | n
  --> ih : ∀ m < 0, ∫ (r : ℝ) in Set.Ioi 0, r ^ m * rexp (t * r - r ^ 2 / 2) = rad m k
  --> ⊢ ∫ (r : ℝ) in Set.Ioi 0, r ^ 0 * rexp (t * r - r ^ 2 / 2) = if 0 = 0 then rad0 t else t * rad (0 - 1) k + if 0 = 1 then 1 else ↑(0 - 1) * rad (0 - 2) k
  · have i : Integrable fun x : ℝ => exp (-(1 / 2) * x ^ 2) := integrable_exp_neg_mul_sq (by norm_num)
    have a : ∫ r in Set.Ioi 0, exp (-(1 / 2) * (r - t) ^ 2) = ∫ r in Set.Ioi (-t), exp (-(1 / 2) * r ^ 2) := by
      rw [← (measurePreserving_sub_right volume t).setIntegral_preimage_emb (measurableEmbedding_subRight t) _ (Set.Ioi (-t))]; /-> ⊢ … = ∫ (x : ℝ) in (fun x => x - t) ⁻¹' Set.Ioi (-t), rexp (-(1 / 2) * (x - t) ^ 2) -/ simp
    have b : ∫ r in (-t)..0, exp (-(1 / 2) * r ^ 2) = t * boys 0 (t ^ 2 / 2) := by
      have := intervalIntegral.mul_integral_comp_mul_left (a := 1) (b := 0) (c := -t) (f := fun r => exp (-(1 / 2) * r ^ 2))
      --> this : -t * ∫ (x : ℝ) in 1..0, rexp (-(1 / 2) * (-t * x) ^ 2) = ∫ (x : ℝ) in -t * 1..-t * 0, rexp (-(1 / 2) * x ^ 2)
      rw [mul_one, mul_zero] at this
      --> this : -t * ∫ (x : ℝ) in 1..0, rexp (-(1 / 2) * (-t * x) ^ 2) = ∫ (x : ℝ) in -t..0, rexp (-(1 / 2) * x ^ 2)
      rw [← this, intervalIntegral.integral_symm, neg_mul_neg, boys]; congr 2; funext x; simp; /-> x : ℝ  ⊢ 2⁻¹ * (t * x) ^ 2 = t ^ 2 / 2 * x ^ 2 -/ ring
    rw [← intervalIntegral.integral_interval_add_Ioi (a := -t) (b := 0) i.integrableOn i.integrableOn, b, integral_gaussian_Ioi, add_comm,
      show π / (1 / 2) = 2 * π by ring] at a
    --> a : ∫ (r : ℝ) in Set.Ioi 0, rexp (-(1 / 2) * (r - t) ^ 2) = √(2 * π) / 2 + t * boys 0 (t ^ 2 / 2)
    rw [if_pos rfl, rad0, ← a, ← integral_const_mul]; congr 1; funext r; rw [← exp_add]; simp; /-> r : ℝ  ⊢ t * r - r ^ 2 / 2 = t ^ 2 / 2 + -(2⁻¹ * (r - t) ^ 2) -/ ring
  --> ih : ∀ m < n + 1, ∫ (r : ℝ) in Set.Ioi 0, r ^ m * rexp (t * r - r ^ 2 / 2) = rad m k
  --> ⊢ ∫ (r : ℝ) in Set.Ioi 0, r ^ (n + 1) * rexp (t * r - r ^ 2 / 2) = if n + 1 = 0 then rad0 t else t * rad (n + 1 - 1) k + if n + 1 = 1 then 1 else ↑(n + 1 - 1) * rad (n + 1 - 2) k
  · have i := fun n => (gauss_int n t).integrableOn (s := Set.Ioi 0)
    --> i : ∀ (n : ℕ), IntegrableOn (fun r => r ^ n * rexp (t * r - r ^ 2 / 2)) (Set.Ioi 0) volume
    have D : ∀ x : ℝ, HasDerivAt (fun r => r ^ n * exp (t * r - r ^ 2 / 2))
        (n * (x ^ (n - 1) * exp (t * x - x ^ 2 / 2)) + t * (x ^ n * exp (t * x - x ^ 2 / 2)) - x ^ (n + 1) * exp (t * x - x ^ 2 / 2)) x := fun x =>
      ((hasDerivAt_pow n x).mul (((hasDerivAt_id x).const_mul t).sub ((hasDerivAt_pow 2 x).div_const 2)).exp).congr_deriv (by simp; /-> x : ℝ  ⊢ ↑n * x ^ (n - 1) * rexp (t * x - x ^ 2 / 2) + x ^ n * (rexp (t * x - x ^ 2 / 2) * (t - x)) = ↑n * (x ^ (n - 1) * rexp (t * x - x ^ 2 / 2)) + t * (x ^ n * rexp (t * x - x ^ 2 / 2)) - x ^ (n + 1) * rexp (t * x - x ^ 2 / 2) -/ ring)
    have j := ((i (n - 1)).const_mul n).add ((i n).const_mul t)
    --> j : Integrable ((fun x => ↑n * (x ^ (n - 1) * rexp (t * x - x ^ 2 / 2))) + fun x => t * (x ^ n * rexp (t * x - x ^ 2 / 2))) (volume.restrict (Set.Ioi 0))
    have z := integral_Ioi_of_hasDerivAt_of_tendsto' (fun x _ => D x) (j.sub (i (n + 1)))
      (tendsto_zero_of_hasDerivAt_of_integrableOn_Ioi (fun x _ => D x) (j.sub (i (n + 1))) (i n))
    --> z : ∫ (x : ℝ) in Set.Ioi 0, ↑n * (x ^ (n - 1) * rexp (t * x - x ^ 2 / 2)) + t * (x ^ n * rexp (t * x - x ^ 2 / 2)) - x ^ (n + 1) * rexp (t * x - x ^ 2 / 2) = 0 - 0 ^ n * rexp (t * 0 - 0 ^ 2 / 2)
    rw [integral_sub (by exact j) (i _), integral_add ((i _).const_mul _) ((i _).const_mul _), integral_const_mul, integral_const_mul,
      ih n (by omega), ih (n - 1) (by omega)] at z
    --> z : ↑n * rad (n - 1) k + t * rad n k - ∫ (a : ℝ) in Set.Ioi 0, a ^ (n + 1) * rexp (t * a - a ^ 2 / 2) = …
    rcases n with _ | n <;> simp at z ⊢ <;> linarith

theorem rad_scale (n : ℕ) {s : ℝ} (hs : 0 < s) : ∫ r in Set.Ioi 0, r ^ n * exp (-(s ^ 2 / 2) * r ^ 2) = rad n 0 / s ^ (n + 1) := by
  have := integral_comp_mul_left_Ioi (fun r => r ^ n * exp ((0 : ℕ) * tilt * r - r ^ 2 / 2)) 0 hs
  --> this : ∫ (x : ℝ) in Set.Ioi 0, (s * x) ^ n * rexp (↑0 * tilt * (s * x) - (s * x) ^ 2 / 2) = s⁻¹ • ∫ (x : ℝ) in Set.Ioi (s * 0), x ^ n * rexp (↑0 * tilt * x - x ^ 2 / 2)
  rw [mul_zero, rad_eq] at this
  --> this : ∫ (x : ℝ) in Set.Ioi 0, (s * x) ^ n * rexp (↑0 * tilt * (s * x) - (s * x) ^ 2 / 2) = s⁻¹ • rad n 0
  apply mul_left_cancel₀ (pow_pos hs n).ne'
  --> ⊢ s ^ n * ∫ (r : ℝ) in Set.Ioi 0, r ^ n * rexp (-(s ^ 2 / 2) * r ^ 2) = s ^ n * (rad n 0 / s ^ (n + 1))
  refine Eq.trans ?_ (this.trans (by simp; field_simp; /-> ⊢ rad n 0 * s ^ (n + 1) = s * rad n 0 * s ^ n -/ ring))
  --> ⊢ … = ∫ (x : ℝ) in Set.Ioi 0, (s * x) ^ n * rexp (↑0 * tilt * (s * x) - (s * x) ^ 2 / 2)
  rw [← integral_const_mul]; congr 1; funext r; simp only [Nat.cast_zero]; /-> r : ℝ  ⊢ s ^ n * (r ^ n * rexp (-(s ^ 2 / 2) * r ^ 2)) = (s * r) ^ n * rexp (0 * tilt * (s * r) - (s * r) ^ 2 / 2) -/ ring_nf

theorem polar {Y : Space → ℝ} {D : ℕ} (hY : ∀ (t : ℝ) x, Y (t • x) = t ^ D * Y x) :
    ∃ c : ℝ, ∀ h : ℝ → ℝ, ∫ x, Y x * h ‖x‖ = c * ∫ r in Set.Ioi 0, r ^ (D + 2) * h r := …  -- left out, as it's proved elsewhere

theorem PP_smul (n l m) (t : ℝ) (v : Space) : PP n l m (t • v) = t ^ (2 * n + l) * PP n l m v := by
  simp only [PP, pol, mul_sum]; peel_sum 0 i hi; peel_sum 0 j hj
  --> i : ℕ;  hi : i ∈ range (2 * n + l + 1);  j : ℕ;  hj : j ∈ range (2 * n + l + 1 - i)
  --> ⊢ yc n l m i j * ((t • v).ofLp 0 ^ i * (t • v).ofLp 1 ^ j * (t • v).ofLp 2 ^ (2 * n + l - i - j)) = t ^ (2 * n + l) * (yc n l m i j * (v.ofLp 0 ^ i * v.ofLp 1 ^ j * v.ofLp 2 ^ (2 * n + l - i - j)))
  rw [show t ^ (2 * n + l) = t ^ i * t ^ j * t ^ (2 * n + l - i - j) by rw [← pow_add, ← pow_add]; congr 1; simp only [mem_range] at hi hj; /-> hi : i < 2 * n + l + 1;  hj : j < 2 * n + l + 1 - i  ⊢ 2 * n + l = i + j + (2 * n + l - i - j) -/ omega]
  --> ⊢ … = t ^ i * t ^ j * t ^ (2 * n + l - i - j) * …
  simp only [PiLp.smul_apply, smul_eq_mul, mul_pow]; /-> ⊢ yc n l m i j * (t ^ i * v.ofLp 0 ^ i * (t ^ j * v.ofLp 1 ^ j) * (t ^ (2 * n + l - i - j) * v.ofLp 2 ^ (2 * n + l - i - j))) = … -/ ring

theorem r2_eq (v : Space) : r2 (v 0) (v 1) (v 2) = ‖v‖ ^ 2 := by simp [r2, EuclideanSpace.norm_sq_eq, Fin.sum_univ_three]

theorem Y_orth (h : Facts) {l m k j : ℕ} (hl : l < d + 1) (hk : k < d + 1) (hm : m < 2 * l + 1) (hj : j < 2 * k + 1) (f : ℝ → ℝ) :
    ∫ x, PP 0 l m x * PP 0 k j x * f ‖x‖ = (if l = k ∧ m = j then g l m * sphere l else 0) * ∫ r in Set.Ioi 0, r ^ (l + k + 2) * f r := by
  obtain ⟨c, hc⟩ := polar (Y := fun x => PP 0 l m x * PP 0 k j x) (D := l + k) fun t x => by simp only [PP_smul]; /-> t : ℝ;  x : Space  ⊢ t ^ (2 * 0 + l) * PP 0 l m x * (t ^ (2 * 0 + k) * PP 0 k j x) = t ^ (l + k) * (PP 0 l m x * PP 0 k j x) -/ ring
  --> c : ℝ
  --> hc : ∀ (h : ℝ → ℝ), ∫ (x : Space), PP 0 l m x * PP 0 k j x * h ‖x‖ = c * ∫ (r : ℝ) in Set.Ioi 0, r ^ (l + k + 2) * h r
  rw [hc]; congr 1
  --> ⊢ c = if l = k ∧ m = j then g l m * sphere l else 0
  have a : HasI (fun x => PP 0 l m x * PP 0 k j x * exp ((0 : ℕ) * tilt * ‖x‖ - ‖x‖ ^ 2 / 2)) (√(2 * π) ^ 3 * ygram l m k j) := by
    refine (HasI.sum (range (l + 1)) fun a _ => .sum (range (l + 1 - a)) fun b _ => .sum (range (k + 1)) fun p _ => .sum (range (k + 1 - p)) fun q _ =>
      ((gauss_moment (a + p)).three (gauss_moment (b + q)) (gauss_moment (l - a - b + (k - p - q)))).mul (yc 0 l m a b * yc 0 k j p q)).congr (fun x => ?_) ?_
    --> x : Space
    --> ⊢ ∑ i ∈ range (l + 1), ∑ i_1 ∈ range (l + 1 - i), ∑ i_2 ∈ range (k + 1), ∑ i_3 ∈ range (k + 1 - i_2), yc 0 l m i i_1 * yc 0 k j i_2 i_3 * (x.ofLp 0 ^ (i + i_2) * rexp (-x.ofLp 0 ^ 2 / 2) * (x.ofLp 1 ^ (i_1 + i_3) * rexp (-x.ofLp 1 ^ 2 / 2)) * (x.ofLp 2 ^ (l - i - i_1 + (k - i_2 - i_3)) * rexp (-x.ofLp 2 ^ 2 / 2))) = …
    · rw [show exp ((0 : ℕ) * tilt * ‖x‖ - ‖x‖ ^ 2 / 2) = exp (-x 0 ^ 2 / 2) * exp (-x 1 ^ 2 / 2) * exp (-x 2 ^ 2 / 2) by
        rw [← r2_eq, r2, ← exp_add, ← exp_add]; simp; /-> ⊢ -((x.ofLp 0 ^ 2 + x.ofLp 1 ^ 2 + x.ofLp 2 ^ 2) / 2) = -x.ofLp 0 ^ 2 / 2 + -x.ofLp 1 ^ 2 / 2 + -x.ofLp 2 ^ 2 / 2 -/ ring]
      --> ⊢ … = PP 0 l m x * PP 0 k j x * (rexp (-x.ofLp 0 ^ 2 / 2) * rexp (-x.ofLp 1 ^ 2 / 2) * rexp (-x.ofLp 2 ^ 2 / 2))
      simp only [PP, pol, mul_zero, zero_add, sum_mul]; simp only [mul_sum, sum_mul]; sums [0, 1, 2, 3]; ring
    --> ⊢ ∑ i ∈ range (l + 1), ∑ i_1 ∈ range (l + 1 - i), ∑ i_2 ∈ range (k + 1), ∑ i_3 ∈ range (k + 1 - i_2), yc 0 l m i i_1 * yc 0 k j i_2 i_3 * (√(2 * π) * gm (i + i_2) * (√(2 * π) * gm (i_1 + i_3)) * (√(2 * π) * gm (l - i - i_1 + (k - i_2 - i_3)))) = √(2 * π) ^ 3 * ygram l m k j
    · simp only [ygram, mul_sum]; sums [0, 1, 2, 3]; /-> x✝⁶ : x✝⁷ ∈ range (l + 1);  x✝⁴ : x✝⁵ ∈ range (l + 1 - x✝⁷);  x✝² : x✝³ ∈ range (k + 1);  x✝ : x✝¹ ∈ range (k + 1 - x✝³)  ⊢ yc 0 l m x✝⁷ x✝⁵ * yc 0 k j x✝³ x✝¹ * (√(2 * π) * gm (x✝⁷ + x✝³) * (√(2 * π) * gm (x✝⁵ + x✝¹)) * (√(2 * π) * gm (l - x✝⁷ - x✝⁵ + (k - x✝³ - x✝¹)))) = √(2 * π) ^ 3 * (yc 0 l m x✝⁷ x✝⁵ * yc 0 k j x✝³ x✝¹ * (gm (x✝⁷ + x✝³) * gm (x✝⁵ + x✝¹) * gm (l - x✝⁷ - x✝⁵ + (k - x✝³ - x✝¹)))) -/ ring
  have b := hc fun r => exp ((0 : ℕ) * tilt * r - r ^ 2 / 2)
  --> b : ∫ (x : Space), PP 0 l m x * PP 0 k j x * rexp (↑0 * tilt * ‖x‖ - ‖x‖ ^ 2 / 2) = c * ∫ (r : ℝ) in Set.Ioi 0, r ^ (l + k + 2) * rexp (↑0 * tilt * r - r ^ 2 / 2)
  have p : 0 < ∫ r in Set.Ioi 0, r ^ (l + k + 2) * exp ((0 : ℕ) * tilt * r - r ^ 2 / 2) := by
    rw [setIntegral_pos_iff_support_of_nonneg_ae ((ae_restrict_mem measurableSet_Ioi).mono fun x (hx : 0 < x) => by simp only [Pi.zero_apply]; /-> x : ℝ;  hx : 0 < x  ⊢ 0 ≤ x ^ (l + k + 2) * rexp (↑0 * tilt * x - x ^ 2 / 2) -/ positivity)
      (gauss_int _ _).integrableOn, Set.inter_eq_right.2]
    --> ⊢ 0 < volume (Set.Ioi 0)
    · simp
    --> ⊢ Set.Ioi 0 ⊆ Function.support fun r => r ^ (l + k + 2) * rexp (↑0 * tilt * r - r ^ 2 / 2)
    · exact fun x (hx : 0 < x) => by simp [hx.ne']
  rw [rad_eq] at b p
  --> b : ∫ (x : Space), PP 0 l m x * PP 0 k j x * rexp (↑0 * tilt * ‖x‖ - ‖x‖ ^ 2 / 2) = c * rad (l + k + 2) 0
  --> p : 0 < rad (l + k + 2) 0
  rw [a.2, eq_div_of_mul_eq (g_ne l 0) (h.ygr l hl k hk m hm j hj)] at b
  --> b : √(2 * π) ^ 3 * ((if l = k ∧ m = j then ygram l 0 l 0 * g l m else 0) / g l 0) = c * rad (l + k + 2) 0
  rw [eq_div_of_mul_eq p.ne' b.symm]; split_ifs with e
  --> e : l = k ∧ m = j
  --> ⊢ √(2 * π) ^ 3 * (ygram l 0 l 0 * g l m / g l 0) / rad (l + k + 2) 0 = g l m * sphere l
  · rw [← e.1, sphere, two_mul l]; /-> ⊢ … / rad (l + l + 2) 0 = g l m * (√(2 * π) ^ 3 * ygram l 0 l 0 / g l 0 / rad (l + l + 2) 0) -/ ring
  --> e : ¬(l = k ∧ m = j)  ⊢ √(2 * π) ^ 3 * (0 / g l 0) / rad (l + k + 2) 0 = 0
  · simp

theorem PP_orth (h : Facts) {a b x y : ℕ} (ha : a ∈ range no) (hb : b ∈ range no) (hx : x ∈ range (2 * ol a + 1)) (hy : y ∈ range (2 * ol b + 1)) (f : ℝ → ℝ) :
    ∫ v, PP (orad a) (ol a) x v * PP (orad b) (ol b) y v * f ‖v‖ =
      (if ol a = ol b ∧ x = y then g (ol a) x * sphere (ol a) else 0) * ∫ r in Set.Ioi 0, r ^ (deg a + deg b + 2) * f r := by
  refine Eq.trans ?_ ((Y_orth h (ol_lt a) (ol_lt b) (mem_range.1 hx) (mem_range.1 hy) fun r => (r ^ 2) ^ (orad a + orad b) * f r).trans (congrArg _ ?_))
  --> ⊢ … = ∫ (x_1 : Space), PP 0 (ol a) x x_1 * PP 0 (ol b) y x_1 * ((‖x_1‖ ^ 2) ^ (orad a + orad b) * f ‖x_1‖)
  · congr 1; funext v; unfold PP
    --> v : Space
    --> ⊢ pol (orad a) (ol a) x (v.ofLp 0) (v.ofLp 1) (v.ofLp 2) * pol (orad b) (ol b) y (v.ofLp 0) (v.ofLp 1) (v.ofLp 2) * f ‖v‖ = pol 0 (ol a) x (v.ofLp 0) (v.ofLp 1) (v.ofLp 2) * pol 0 (ol b) y (v.ofLp 0) (v.ofLp 1) (v.ofLp 2) * ((‖v‖ ^ 2) ^ (orad a + orad b) * f ‖v‖)
    rw [(pol_eq h (deg_le h ha) (mem_range.1 hx) v).1, (pol_eq h (deg_le h hb) (mem_range.1 hy) v).1, r2_eq]; /-> ⊢ … * (‖v‖ ^ 2) ^ orad a * (… * (‖v‖ ^ 2) ^ orad b) * f ‖v‖ = pol 0 (ol a) x (v.ofLp 0) (v.ofLp 1) (v.ofLp 2) * pol 0 (ol b) y (v.ofLp 0) (v.ofLp 1) (v.ofLp 2) * … -/ ring
  --> ⊢ ∫ (r : ℝ) in Set.Ioi 0, r ^ (ol a + ol b + 2) * ((r ^ 2) ^ (orad a + orad b) * f r) = …
  · congr 1; funext r; unfold deg; /-> r : ℝ  ⊢ … = r ^ (2 * orad a + ol a + (2 * orad b + ol b) + 2) * f r -/ ring

/-- At most exponential growth. -/
def Slow (f : Space → ℝ) : Prop := ∃ t : ℝ, Dom (fun x => exp (t * ‖x‖)) f

theorem Slow.mul {f k : Space → ℝ} : Slow f → Slow k → Slow fun x => f x * k x :=
  fun ⟨s, a⟩ ⟨t, b⟩ => ⟨s + t, (a.mul b).mono fun x => by rw [add_mul, exp_add]⟩

theorem Slow.gauss {f : Space → ℝ} (h : Slow f) {c : ℝ} (hc : 0 < c) : Dom dec fun x => f x * exp (-c * ‖x‖ ^ 2) := by
  obtain ⟨t, a⟩ := h
  --> t : ℝ;  a : Dom (fun x => rexp (t * ‖x‖)) f
  have : Dom (fun x : Space => exp (-(t + 1) * ‖x‖)) fun x => exp (-c * ‖x‖ ^ 2) :=
    ⟨by fun_prop, exp ((t + 1) ^ 2 / (4 * c)), (exp_pos _).le, fun x => by rw [abs_exp, ← exp_add]; gcongr; /-> x : Space  ⊢ -c * ‖x‖ ^ 2 ≤ (t + 1) ^ 2 / (4 * c) + -(t + 1) * ‖x‖ -/ linarith [gauss_le (t + 1) hc ‖x‖]⟩
  exact (a.mul this).mono fun x => by rw [← exp_add, dec]; gcongr; /-> x : Space  ⊢ t * ‖x‖ + -(t + 1) * ‖x‖ ≤ -‖x‖ -/ linarith

theorem PP_slow (n l m) : Slow (PP n l m) := by
  unfold PP pol
  --> ⊢ Slow fun v => ∑ i ∈ range (2 * n + l + 1), ∑ j ∈ range (2 * n + l + 1 - i), yc n l m i j * (v.ofLp 0 ^ i * v.ofLp 1 ^ j * v.ofLp 2 ^ (2 * n + l - i - j))
  exact ⟨(2 * n + l : ℕ), .sum _ fun i hi => .sum _ fun j hj => .smul _ ⟨by fun_prop, 1, zero_le_one, fun v => by
    --> i : ℕ;  hi : i ∈ range (2 * n + l + 1);  j : ℕ;  hj : j ∈ range (2 * n + l + 1 - i);  v : Space
    --> ⊢ |(fun v => v.ofLp 0 ^ i * v.ofLp 1 ^ j * v.ofLp 2 ^ (2 * n + l - i - j)) v| ≤ 1 * (fun x => rexp (↑(2 * n + l) * ‖x‖)) v
    have b : ∀ k, |v k| ≤ exp ‖v‖ := fun k => (PiLp.norm_apply_le v k).trans (by linarith [add_one_le_exp ‖v‖])
    simp only [abs_mul, abs_pow, one_mul, exp_nat_mul]
    --> ⊢ |v.ofLp 0| ^ i * |v.ofLp 1| ^ j * |v.ofLp 2| ^ (2 * n + l - i - j) ≤ rexp ‖v‖ ^ (2 * n + l)
    calc _ ≤ exp ‖v‖ ^ i * exp ‖v‖ ^ j * exp ‖v‖ ^ (2 * n + l - i - j) := by gcongr <;> exact b _
      _ = _ := by rw [← pow_add, ← pow_add]; congr 1; simp only [mem_range] at hi hj; /-> hi : i < 2 * n + l + 1;  hj : j < 2 * n + l + 1 - i  ⊢ i + j + (2 * n + l - i - j) = 2 * n + l -/ omega⟩⟩

@[fun_prop] theorem PP_cont (n l m) : Continuous (PP n l m) := by unfold PP pol; /-> ⊢ Continuous fun v => ∑ i ∈ range (2 * n + l + 1), ∑ j ∈ range (2 * n + l + 1 - i), yc n l m i j * (v.ofLp 0 ^ i * v.ofLp 1 ^ j * v.ofLp 2 ^ (2 * n + l - i - j)) -/ fun_prop

/-- The Gaussian orbitals, and their nearly orthonormal combinations. -/
def gb (a m : ℕ) (x : Space) : ℝ := PP (orad a) (ol a) m (sc a • x) * exp (-(sc a ^ 2 / 2) * ‖x‖ ^ 2)
def phi (i : Ix) (x : Space) : ℝ := ∑ c ∈ range no, T i.1 c * gb c i.2 x

theorem sc_pos (h : Facts) {a : ℕ} (ha : a ∈ range no) : 0 < sc a := h.widths.1 _ (h.degs a (mem_range.1 ha)).2.2

@[fun_prop] theorem phi_cont (i) : Continuous (phi i) := by unfold phi gb; /-> ⊢ Continuous fun x => ∑ c ∈ range no, T i.fst c * (PP (orad c) (ol c) i.snd (sc c • x) * rexp (-(sc c ^ 2 / 2) * ‖x‖ ^ 2)) -/ fun_prop

theorem phi_dom (h : Facts) (i) : Dom dec (phi i) := .sum _ fun c hc => .smul _ <| by
  --> ⊢ Dom dec (gb c i.snd)
  unfold gb; simp only [PP_smul, mul_assoc]
  --> ⊢ Dom dec fun x => sc c ^ (2 * orad c + ol c) * (PP (orad c) (ol c) i.snd x * rexp (-(sc c ^ 2 / 2) * ‖x‖ ^ 2))
  exact ((PP_slow _ _ _).gauss (by have := sc_pos h hc; positivity)).smul _

theorem T_supp (h : Facts) {a b : ℕ} (ha : a ∈ range no) (hb : b ∈ range no) : (ol b = ol a ∧ oc b ≤ oc a) ∨ T a b = 0 ∧ U a b = 0 :=
  h.tu a (mem_range.1 ha) b (mem_range.1 hb)

theorem gb_eq (h : Facts) {a : ℕ} (ha : a ∈ range no) (m x) : gb a m x = ∑ b ∈ range no, U a b * phi ⟨b, m⟩ x := by
  suffices ∀ k ≤ no, gb a m x = ∑ b ∈ range no, Uk k a b * ∑ c ∈ range no, Tk k b c * gb c m x from this no le_rfl
  intro k; induction k with
  | zero =>
    --> ⊢ 0 ≤ no → gb a m x = ∑ b ∈ range no, Uk 0 a b * ∑ c ∈ range no, Tk 0 b c * gb c m x
    intro _; unfold Uk Tk
    --> a✝ : 0 ≤ no
    --> ⊢ gb a m x = ∑ x_1 ∈ range no, (if 0 = 0 then if a = x_1 then 1 else 0 else Uk (0 - 1) a x_1 + Uk (0 - 1) a (0 - 1) / vv (0 - 1) (0 - 1) * ((if x_1 = 0 - 1 then 1 else 0) - vv (0 - 1) x_1)) * ∑ x_2 ∈ range no, (if 0 = 0 then if x_1 = x_2 then 1 else 0 else if x_1 = 0 - 1 then ∑ c ∈ range no, vv (0 - 1) c * Tk (0 - 1) c x_2 else Tk (0 - 1) x_1 x_2) * gb x_2 m x
    simp only [if_true, ite_mul, one_mul, zero_mul, sum_ite_eq, ha]
  | succ k ih =>
    --> k : ℕ;  ih : k ≤ no → gb a m x = ∑ b ∈ range no, Uk k a b * ∑ c ∈ range no, Tk k b c * gb c m x
    --> ⊢ k + 1 ≤ no → gb a m x = ∑ b ∈ range no, Uk (k + 1) a b * ∑ c ∈ range no, Tk (k + 1) b c * gb c m x
    intro hk
    --> hk : k + 1 ≤ no
    obtain ⟨f, hf⟩ : ∃ f : ℕ → ℝ, ∀ b, ∑ c ∈ range no, Tk k b c * gb c m x = f b := ⟨_, fun _ => rfl⟩
    have t : ∀ b, ∑ c ∈ range no, Tk (k + 1) b c * gb c m x = f b + if b = k then ∑ c ∈ range no, vv k c * f c - f k else 0 := fun b => by
      --> b : ℕ
      --> ⊢ ∑ c ∈ range no, Tk (k + 1) b c * gb c m x = f b + if b = k then ∑ c ∈ range no, vv k c * f c - f k else 0
      conv_lhs => unfold Tk
      --> ⊢ ∑ x_1 ∈ range no, (if k + 1 = 0 then if b = x_1 then 1 else 0 else if b = k + 1 - 1 then ∑ c ∈ range no, vv (k + 1 - 1) c * Tk (k + 1 - 1) c x_1 else Tk (k + 1 - 1) b x_1) * gb x_1 m x = …
      simp only [k.succ_ne_zero, if_false, Nat.add_sub_cancel]; split_ifs with e
      --> e : b = k
      --> ⊢ ∑ x_1 ∈ range no, (∑ x ∈ range no, vv k x * Tk k x x_1) * gb x_1 m x = f b + (∑ c ∈ range no, vv k c * f c - f k)
      · simp only [e, add_sub_cancel, ← hf, sum_mul, mul_sum]; sums [1, 0]; /-> x✝² : x✝³ ∈ range no;  x✝ : x✝¹ ∈ range no  ⊢ vv k x✝³ * Tk k x✝³ x✝¹ * gb x✝¹ m x = vv k x✝³ * (Tk k x✝³ x✝¹ * gb x✝¹ m x) -/ ring
      --> e : ¬b = k  ⊢ ∑ x_1 ∈ range no, Tk k b x_1 * gb x_1 m x = f b + 0
      · rw [hf, add_zero]
    have u : ∀ b, Uk (k + 1) a b = Uk k a b + Uk k a k / vv k k * ((if b = k then 1 else 0) - vv k b) := fun b => by rw [Uk]; /-> b : ℕ  ⊢ (if k + 1 = 0 then if a = b then 1 else 0 else Uk (k + 1 - 1) a b + Uk (k + 1 - 1) a (k + 1 - 1) / vv (k + 1 - 1) (k + 1 - 1) * ((if b = k + 1 - 1 then 1 else 0) - vv (k + 1 - 1) b)) = Uk k a b + Uk k a k / vv k k * ((if b = k then 1 else 0) - vv k b) -/ simp
    have v := h.widths.2.2 k hk
    --> v : vv k k ≠ 0
    have hk' : k ∈ range no := mem_range.2 hk
    rw [ih (by omega)]
    --> ⊢ ∑ b ∈ range no, Uk k a b * ∑ c ∈ range no, Tk k b c * gb c m x = …
    simp only [t, hf, mul_add, sum_add_distrib, mul_ite, mul_zero, sum_ite_eq', hk', if_true]
    --> ⊢ ∑ x ∈ range no, Uk k a x * f x = ∑ x ∈ range no, Uk (k + 1) a x * f x + Uk (k + 1) a k * (∑ c ∈ range no, vv k c * f c - f k)
    simp only [u, add_mul, sum_add_distrib, mul_assoc, ← mul_sum, sub_mul, sum_sub_distrib, ite_mul, zero_mul, sum_ite_eq', hk', if_true]
    --> ⊢ ∑ x ∈ range no, Uk k a x * f x = ∑ x ∈ range no, Uk k a x * f x + Uk k a k / vv k k * (1 * f k - ∑ x ∈ range no, vv k x * f x) + (Uk k a k * … + Uk k a k / vv k k * (1 * (∑ c ∈ range no, vv k c * f c - f k) - vv k k * (∑ c ∈ range no, vv k c * f c - f k)))
    field_simp; /-> ⊢ (∑ x ∈ range no, Uk k a x * f x) * vv k k = (∑ x ∈ range no, Uk k a x * f x) * vv k k + Uk k a k * (f k - ∑ x ∈ range no, vv k x * f x) + Uk k a k * (∑ x ∈ range no, vv k x * f x - f k) * (vv k k + (1 - vv k k)) -/ ring

theorem phi_gram (h : Facts) : ∀ a ∈ range no, ∀ b ∈ range no, ∀ x ∈ range (2 * ol a + 1), ∀ y ∈ range (2 * ol b + 1),
    ∫ v, phi ⟨a, x⟩ v * phi ⟨b, y⟩ v = if x = y then Sr a b * g (ol a) x else 0 := by
  intro a ha b hb x hx y hy
  --> a : ℕ;  ha : a ∈ range no;  b : ℕ;  hb : b ∈ range no;  x : ℕ;  hx : x ∈ range (2 * ol a + 1);  y : ℕ
  --> hy : y ∈ range (2 * ol b + 1)
  have : ∀ c ∈ range no, ∀ e ∈ range no, HasI (fun v => T a c * T b e * (gb c x v * gb e y v))
      (T a c * T b e * if ol a = ol b ∧ x = y then gram0 c e * g (ol a) x else 0) := fun c hc e he => by
    --> c : ℕ;  hc : c ∈ range no;  e : ℕ;  he : e ∈ range no
    --> ⊢ HasI (fun v => T a c * T b e * (gb c x v * gb e y v)) (T a c * T b e * if ol a = ol b ∧ x = y then gram0 c e * g (ol a) x else 0)
    rcases T_supp h ha hc with ⟨p, -⟩ | ⟨p, -⟩
    swap; /-> p : T a c = 0 -/ · simp [p, HasI]
    --> p : ol c = ol a
    rcases T_supp h hb he with ⟨q, -⟩ | ⟨q, -⟩
    swap; /-> q : T b e = 0 -/ · simp [q, HasI]
    --> q : ol e = ol b
    rw [← p] at hx ⊢; rw [← q] at hy ⊢
    --> hx : x ∈ range (2 * ol c + 1);  hy : y ∈ range (2 * ol e + 1)
    --> ⊢ HasI … (T a c * T b e * if ol c = ol e ∧ x = y then gram0 c e * g (ol c) x else 0)
    have s0 : 0 < sc c ^ 2 + sc e ^ 2 := by have := sc_pos h hc; /-> this : 0 < sc c -/ positivity
    have i : HasI _ _ := ⟨(((PP_slow _ _ _).mul (PP_slow _ _ _)).gauss (c := √(sc c ^ 2 + sc e ^ 2) ^ 2 / 2) (by positivity)).integrable dec_int,
      PP_orth h hc he hx hy fun r => exp (-(√(sc c ^ 2 + sc e ^ 2) ^ 2 / 2) * r ^ 2)⟩
    --> i : HasI (fun x_1 => PP (orad c) (ol c) x x_1 * PP (orad e) (ol e) y x_1 * rexp (-(√(sc c ^ 2 + sc e ^ 2) ^ 2 / 2) * ‖x_1‖ ^ 2)) ((if ol c = ol e ∧ x = y then g (ol c) x * sphere (ol c) else 0) * ∫ (r : ℝ) in Set.Ioi 0, r ^ (deg c + deg e + 2) * rexp (-(√(sc c ^ 2 + sc e ^ 2) ^ 2 / 2) * r ^ 2))
    refine .mul _ ((i.mul (sc c ^ deg c * sc e ^ deg e)).congr (fun v => ?_) ?_)
    --> v : Space
    --> ⊢ sc c ^ deg c * sc e ^ deg e * (PP (orad c) (ol c) x v * PP (orad e) (ol e) y v * rexp (-(√(sc c ^ 2 + sc e ^ 2) ^ 2 / 2) * ‖v‖ ^ 2)) = gb c x v * gb e y v
    · simp only [sq_sqrt s0.le, gb, PP_smul, deg, add_div, neg_add, add_mul, exp_add]; /-> ⊢ sc c ^ (2 * orad c + ol c) * sc e ^ (2 * orad e + ol e) * (… * (rexp (-(sc c ^ 2 / 2) * ‖v‖ ^ 2) * rexp (-(sc e ^ 2 / 2) * ‖v‖ ^ 2))) = sc c ^ (2 * orad c + ol c) * PP (orad c) (ol c) x v * rexp (-(sc c ^ 2 / 2) * ‖v‖ ^ 2) * (sc e ^ (2 * orad e + ol e) * PP (orad e) (ol e) y v * rexp (-(sc e ^ 2 / 2) * ‖v‖ ^ 2)) -/ ring
    --> ⊢ sc c ^ deg c * sc e ^ deg e * ((if ol c = ol e ∧ x = y then g (ol c) x * sphere (ol c) else 0) * ∫ (r : ℝ) in Set.Ioi 0, r ^ (deg c + deg e + 2) * rexp (-(√(sc c ^ 2 + sc e ^ 2) ^ 2 / 2) * r ^ 2)) = …
    · rw [rad_scale _ (sqrt_pos.2 s0)]; split_ifs with k
      --> k : ol c = ol e ∧ x = y
      --> ⊢ sc c ^ deg c * sc e ^ deg e * (g (ol c) x * sphere (ol c) * (rad (deg c + deg e + 2) 0 / √(sc c ^ 2 + sc e ^ 2) ^ (deg c + deg e + 2 + 1))) = gram0 c e * g (ol c) x
      · rw [gram0, if_pos k.1]; /-> ⊢ … = sphere (ol c) * sc c ^ deg c * sc e ^ deg e * rad (deg c + deg e + 2) 0 / √(sc c ^ 2 + sc e ^ 2) ^ (deg c + deg e + 3) * g (ol c) x -/ ring
      --> k : ¬(ol c = ol e ∧ x = y)
      --> ⊢ sc c ^ deg c * sc e ^ deg e * (0 * (rad (deg c + deg e + 2) 0 / √(sc c ^ 2 + sc e ^ 2) ^ (deg c + deg e + 2 + 1))) = 0
      · simp
  refine ((HasI.sum _ fun c hc => .sum _ (this c hc)).congr (fun v => ?_) ?_).2
  --> v : Space
  --> ⊢ ∑ i ∈ range no, ∑ i_1 ∈ range no, T a i * T b i_1 * (gb i x v * gb i_1 y v) = phi ⟨a, x⟩ v * phi ⟨b, y⟩ v
  · simp only [phi, sum_mul_sum]; sums [0, 1]; /-> x✝² : x✝³ ∈ range no;  x✝ : x✝¹ ∈ range no  ⊢ T a x✝³ * T b x✝¹ * (gb x✝³ x v * gb x✝¹ y v) = T a x✝³ * gb x✝³ x v * (T b x✝¹ * gb x✝¹ y v) -/ ring
  --> ⊢ (∑ i ∈ range no, ∑ i_1 ∈ range no, T a i * T b i_1 * if ol a = ol b ∧ x = y then gram0 i i_1 * g (ol a) x else 0) = …
  · by_cases p : x = y <;> by_cases q : ol a = ol b <;> simp [p, q, Sr]
    --> p : x = y;  q : ol a = ol b
    --> ⊢ ∑ x ∈ range no, ∑ x_1 ∈ range no, T a x * T b x_1 * (gram0 x x_1 * g (ol b) y) = (∑ c ∈ range no, T a c * gram1 c b) * g (ol b) y
    simp only [gram1, mul_sum, sum_mul]; sums [0, 1]; /-> x✝² : x✝³ ∈ range no;  x✝ : x✝¹ ∈ range no  ⊢ T a x✝³ * T b x✝¹ * (gram0 x✝³ x✝¹ * g (ol b) y) = T a x✝³ * (T b x✝¹ * gram0 x✝³ x✝¹) * g (ol b) y -/ ring

def dphi (j : ℕ) (i : Ix) (v : Space) : ℝ := ∑ k ∈ SS, kap i.1 k.1 * dip (ol i.1) (ol k.1) i.2 j k.2 * phi k v

theorem gb_deriv (a m) (j : Fin 3) (x : Space) : HasLineDerivAt ℝ (gb a m)
    (sc a * dpol j (orad a) (ol a) m ((sc a • x) 0) ((sc a • x) 1) ((sc a • x) 2) * exp (-(sc a ^ 2 / 2) * ‖x‖ ^ 2)) x (EuclideanSpace.single j 1) := by
  have c : ∀ r, HasDerivAt (fun t : ℝ => (x + t • EuclideanSpace.single j 1 : Space) r) (if r = j then 1 else 0) 0 := fun r => by
    --> r : Fin 3
    --> ⊢ HasDerivAt (fun t => (x + t • EuclideanSpace.single j 1).ofLp r) (if r = j then 1 else 0) 0
    by_cases e : r = j
    --> e : r = j
    · simpa [e] using (hasDerivAt_id' (0 : ℝ)).const_add (x j)
    --> e : ¬r = j
    · simpa [e] using hasDerivAt_const (0 : ℝ) (x r)
  have E := ((((c 0).fun_pow 2).fun_add ((c 1).fun_pow 2)).fun_add ((c 2).fun_pow 2)).const_mul (-(sc a ^ 2 / 2)) |>.exp
  have p := fun r i => ((c r).const_mul (sc a)).fun_pow i
  --> p : ∀ (r : Fin 3) (i : ℕ), HasDerivAt (fun i_1 => (sc a * (x + i_1 • EuclideanSpace.single j 1).ofLp r) ^ i) (↑i * (sc a * (x + 0 • EuclideanSpace.single j 1).ofLp r) ^ (i - 1) * (sc a * if r = j then 1 else 0)) 0
  simp only [HasLineDerivAt, gb, PP, pol, dpol, ← r2_eq, r2, sum_mul, mul_sum]
  refine .fun_sum fun i _ => .fun_sum fun k _ => ?_
  --> i : ℕ;  x✝¹ : i ∈ range (2 * orad a + ol a + 1);  k : ℕ;  x✝ : k ∈ range (2 * orad a + ol a + 1 - i)
  --> ⊢ (long)
  refine (((((p 0 i).fun_mul (p 1 k)).fun_mul (p 2 (2 * orad a + ol a - i - k))).const_mul (yc (orad a) (ol a) m i k)).fun_mul E).congr_deriv ?_
  simp only [zero_smul, add_zero]; generalize exp _ = e
  --> e : ℝ  ⊢ (long)
  fin_cases j <;> simp [step] <;> ring

theorem phi_deriv (h : Facts) {i : Ix} (hi : i ∈ SS) (hc : oc i.1 < dtop) (j : Fin 3) (x : Space) :
    HasLineDerivAt ℝ (phi i) (dphi j i x) x (EuclideanSpace.single j 1) := by
  obtain ⟨a, m⟩ := i
  --> a m : ℕ;  hi : ⟨a, m⟩ ∈ SS;  hc : oc ⟨a, m⟩.fst < dtop
  --> ⊢ HasLineDerivAt ℝ (phi ⟨a, m⟩) (dphi ↑j ⟨a, m⟩ x) x (EuclideanSpace.single j 1)
  obtain ⟨ha, hm⟩ := mem_sigma.1 hi
  --> ha : ⟨a, m⟩.fst ∈ range no;  hm : ⟨a, m⟩.snd ∈ range (2 * ol ⟨a, m⟩.fst + 1)
  dsimp only at ha hm hc
  --> hc : oc a < dtop;  ha : a ∈ range no;  hm : m ∈ range (2 * ol a + 1)
  refine (HasDerivAt.fun_sum (u := range no) fun c _ => HasDerivAt.const_mul (T a c) (gb_deriv c m j x)).congr_deriv (Eq.symm ?_)
  --> ⊢ dphi ↑j ⟨a, m⟩ x = ∑ i ∈ range no, T a i * (sc i * dpol (↑j) (orad i) (ol i) m ((sc i • x).ofLp 0) ((sc i • x).ofLp 1) ((sc i • x).ofLp 2) * rexp (-(sc i ^ 2 / 2) * ‖x‖ ^ 2))
  simp only [dphi, SS, sum_sigma, kap, kap1, sum_mul, mul_sum]; peel_sum 2 c hc'
  --> c : ℕ;  hc' : c ∈ range no
  --> ⊢ ∑ x_1 ∈ range no, ∑ x_2 ∈ range (2 * ol x_1 + 1), ∑ x_3 ∈ range no, T a c * (sc c * lad c x_3 / lad c no * U x_3 x_1) * dip (ol a) (ol x_1) m (↑j) x_2 * phi ⟨x_1, x_2⟩ x = T a c * (sc c * dpol (↑j) (orad c) (ol c) m ((sc c • x).ofLp 0) ((sc c • x).ofLp 1) ((sc c • x).ofLp 2) * rexp (-(sc c ^ 2 / 2) * ‖x‖ ^ 2))
  rcases T_supp h ha hc' with ⟨p, q⟩ | ⟨p, -⟩
  swap; · simp [p]
  --> p : ol c = ol a;  q : oc c ≤ oc a
  obtain ⟨l0, l1, -⟩ := (h.ladder c (mem_range.1 hc')).resolve_left (by omega)
  --> l0 : lad c no ≠ 0;  l1 : ∀ b < no, lad c b = 0 ∨ oe b = oe c
  rw [← p] at hm ⊢
  --> hm : m ∈ range (2 * ol c + 1)
  --> ⊢ ∑ x_1 ∈ range no, ∑ x_2 ∈ range (2 * ol x_1 + 1), ∑ x_3 ∈ range no, … * dip (ol c) (ol x_1) m (↑j) x_2 * phi ⟨x_1, x_2⟩ x = …
  rw [(eq_inv_mul_iff_mul_eq₀ l0).2 (dpol_eq h hc' (by omega) (mem_range.1 hm) j.2 (sc c • x : Space))]
  --> ⊢ … = T a c * (sc c * ((lad c no)⁻¹ * ∑ b ∈ range no, lad c b * ∑ k ∈ range (2 * ol b + 1), dip (ol c) (ol b) m (↑j) k * pol (orad b) (ol b) k ((sc c • x).ofLp 0) ((sc c • x).ofLp 1) ((sc c • x).ofLp 2)) * rexp (-(sc c ^ 2 / 2) * ‖x‖ ^ 2))
  simp only [sum_mul, mul_sum]; peel_sum 2 b hb
  --> b : ℕ;  hb : b ∈ range no
  --> ⊢ ∑ x_1 ∈ range no, ∑ x_2 ∈ range (2 * ol x_1 + 1), T a c * (sc c * lad c b / lad c no * U b x_1) * dip (ol c) (ol x_1) m (↑j) x_2 * phi ⟨x_1, x_2⟩ x = ∑ i ∈ range (2 * ol b + 1), T a c * (sc c * ((lad c no)⁻¹ * (lad c b * (dip (ol c) (ol b) m (↑j) i * pol (orad b) (ol b) i ((sc c • x).ofLp 0) ((sc c • x).ofLp 1) ((sc c • x).ofLp 2)))) * rexp (-(sc c ^ 2 / 2) * ‖x‖ ^ 2))
  rcases l1 b (mem_range.1 hb) with l | l
  --> l : lad c b = 0
  · simp [l]
  --> l : oe b = oe c
  trans ∑ k ∈ range (2 * ol b + 1), T a c * sc c * lad c b / lad c no * dip (ol c) (ol b) m j k * gb b k x
  --> ⊢ … = ∑ k ∈ range (2 * ol b + 1), T a c * sc c * lad c b / lad c no * dip (ol c) (ol b) m (↑j) k * gb b k x
  · symm; simp only [gb_eq h hb, mul_sum]; peel_sum 1 e he
    --> e : ℕ;  he : e ∈ range no
    --> ⊢ ∑ x_1 ∈ range (2 * ol b + 1), T a c * sc c * lad c b / lad c no * dip (ol c) (ol b) m (↑j) x_1 * (U b e * phi ⟨e, x_1⟩ x) = ∑ x_1 ∈ range (2 * ol e + 1), T a c * (sc c * lad c b / lad c no * U b e) * dip (ol c) (ol e) m (↑j) x_1 * phi ⟨e, x_1⟩ x
    rcases T_supp h hb he with ⟨r, -⟩ | ⟨-, r⟩
    --> r : ol e = ol b
    · rw [r]; sums [0]; /-> x✝ : x✝¹ ∈ range (2 * ol b + 1)  ⊢ T a c * sc c * lad c b / lad c no * dip (ol c) (ol b) m (↑j) x✝¹ * (U b e * phi ⟨e, x✝¹⟩ x) = … * dip (ol c) (ol b) m (↑j) x✝¹ * phi ⟨e, x✝¹⟩ x -/ ring
    --> r : U b e = 0
    · simp [r]
  --> ⊢ ∑ k ∈ range (2 * ol b + 1), T a c * sc c * lad c b / lad c no * dip (ol c) (ol b) m (↑j) k * gb b k x = …
  · sums [0]; simp only [gb, sc, l, PP]; /-> x✝ : x✝¹ ∈ range (2 * ol b + 1)  ⊢ (long) -/ ring

def FT (f : Space → ℝ) (k : Space) (r : ℂ) : Prop := HasI (fun x => (f x : ℂ) * Complex.exp (-Complex.I * (inner ℝ x k : ℝ))) r
def rr (a : ℕ) (x : ℝ) : ℝ := ∑ i ∈ range (orad a + 1), fco a i * x ^ i * exp (-(1 / (2 * sc a ^ 2) * x))

theorem PP_ft (n l m) (k : Space) : FT (fun x => PP n l m x * exp (-‖x‖ ^ 2 / 2)) k
    ((-Complex.I) ^ (2 * n + l) * (√(2 * π) ^ 3 * herm n l m (k 0) (k 1) (k 2) * exp (-‖k‖ ^ 2 / 2) : ℝ)) := by
  refine (HasI.sum (range (2 * n + l + 1)) fun i _ => .sum (range (2 * n + l + 1 - i)) fun j _ =>
    ((gauss_ft (k 0) i).three (gauss_ft (k 1) j) (gauss_ft (k 2) (2 * n + l - i - j))).mul (yc n l m i j : ℂ)).congr (fun x => ?_) ?_
  --> x : Space  ⊢ (long)
  · have e : Complex.exp (-(‖x‖ ^ 2 : ℝ) / 2) * Complex.exp (-Complex.I * (inner ℝ x k : ℝ)) = Complex.exp (-Complex.I * k 0 * x 0 - x 0 ^ 2 / 2) *
        Complex.exp (-Complex.I * k 1 * x 1 - x 1 ^ 2 / 2) * Complex.exp (-Complex.I * k 2 * x 2 - x 2 ^ 2 / 2) := by
      simp only [← Complex.exp_add, ← r2_eq, r2]; congr 1; simp [PiLp.inner_apply, Fin.sum_univ_three]; /-> ⊢ (-↑(x.ofLp 2) ^ 2 + (-↑(x.ofLp 1) ^ 2 + -↑(x.ofLp 0) ^ 2)) / 2 + -(Complex.I * (↑(k.ofLp 0) * ↑(x.ofLp 0) + ↑(k.ofLp 1) * ↑(x.ofLp 1) + ↑(k.ofLp 2) * ↑(x.ofLp 2))) = -(Complex.I * ↑(k.ofLp 0) * ↑(x.ofLp 0)) - ↑(x.ofLp 0) ^ 2 / 2 + (-(Complex.I * ↑(k.ofLp 1) * ↑(x.ofLp 1)) - ↑(x.ofLp 1) ^ 2 / 2) + (-(Complex.I * ↑(k.ofLp 2) * ↑(x.ofLp 2)) - ↑(x.ofLp 2) ^ 2 / 2) -/ ring
    simp only [PP, pol]; push_cast at e ⊢; rw [mul_assoc (Finset.sum _ _), e]; simp only [sum_mul]; sums [0, 1]; /-> e : Complex.exp (-↑‖x‖ ^ 2 / 2) * … = …;  x✝² : x✝³ ∈ range (2 * n + l + 1);  x✝ : x✝¹ ∈ range (2 * n + l + 1 - x✝³)  ⊢ (long) -/ ring
  · rw [show exp (-‖k‖ ^ 2 / 2) = exp (-k 0 ^ 2 / 2) * exp (-k 1 ^ 2 / 2) * exp (-k 2 ^ 2 / 2) by rw [← r2_eq, r2, ← exp_add, ← exp_add]; congr 1; /-> ⊢ -(k.ofLp 0 ^ 2 + k.ofLp 1 ^ 2 + k.ofLp 2 ^ 2) / 2 = -k.ofLp 0 ^ 2 / 2 + -k.ofLp 1 ^ 2 / 2 + -k.ofLp 2 ^ 2 / 2 -/ ring]
    simp only [herm, mul_sum, sum_mul]; push_cast; simp only [mul_sum]; peel_sum 0 i hi; peel_sum 0 j hj
    --> i : ℕ;  hi : i ∈ range (2 * n + l + 1);  j : ℕ;  hj : j ∈ range (2 * n + l + 1 - i)  ⊢ (long)
    rw [show (-Complex.I) ^ (2 * n + l) = (-Complex.I) ^ i * (-Complex.I) ^ j * (-Complex.I) ^ (2 * n + l - i - j) by
      rw [← pow_add, ← pow_add]; congr 1; simp only [mem_range] at hi hj; omega]
    ring

theorem gb_ft (h : Facts) {a m : ℕ} (ha : a ∈ range no) (hm : m ∈ range (2 * ol a + 1)) (k : Space) :
    FT (gb a m) k ((-Complex.I) ^ ol a * (PP 0 (ol a) m k * rr a (‖k‖ ^ 2) : ℝ)) := by
  have s := sc_pos h ha
  --> s : 0 < sc a
  refine (HasI.scale (PP_ft (orad a) (ol a) m ((sc a)⁻¹ • k)) s).congr (fun x => ?_) ?_
  --> x : Space
  --> ⊢ ↑((fun x => PP (orad a) (ol a) m x * rexp (-‖x‖ ^ 2 / 2)) (sc a • x)) * Complex.exp (-Complex.I * ↑(inner ℝ (sc a • x) ((sc a)⁻¹ • k))) = ↑(gb a m x) * Complex.exp (-Complex.I * ↑(inner ℝ x k))
  · simp only [gb, real_inner_smul_left, real_inner_smul_right, norm_smul, norm_of_nonneg s.le]
    --> ⊢ ↑(PP (orad a) (ol a) m (sc a • x) * rexp (-(sc a * ‖x‖) ^ 2 / 2)) * Complex.exp (-Complex.I * ↑((sc a)⁻¹ * (sc a * inner ℝ x k))) = ↑(PP (orad a) (ol a) m (sc a • x) * rexp (-(sc a ^ 2 / 2) * ‖x‖ ^ 2)) * …
    congr 4
    --> ⊢ -(sc a * ‖x‖) ^ 2 / 2 = -(sc a ^ 2 / 2) * ‖x‖ ^ 2
    · ring
    --> ⊢ (sc a)⁻¹ * (sc a * inner ℝ x k) = inner ℝ x k
    · field_simp
  --> ⊢ (-Complex.I) ^ (2 * orad a + ol a) * ↑(√(2 * π) ^ 3 * herm (orad a) (ol a) m (((sc a)⁻¹ • k).ofLp 0) (((sc a)⁻¹ • k).ofLp 1) (((sc a)⁻¹ • k).ofLp 2) * rexp (-‖(sc a)⁻¹ • k‖ ^ 2 / 2)) / ↑(sc a) ^ 3 = (-Complex.I) ^ ol a * ↑(PP 0 (ol a) m k * rr a (‖k‖ ^ 2))
  · rw [(pol_eq h (deg_le h ha) (mem_range.1 hm) ((sc a)⁻¹ • k : Space)).2, r2_eq, ← PP, PP_smul, norm_smul, norm_inv, norm_of_nonneg s.le,
      pow_add, pow_mul, neg_sq, Complex.I_sq, show -((sc a)⁻¹ * ‖k‖) ^ 2 / 2 = -(1 / (2 * sc a ^ 2) * ‖k‖ ^ 2) by ring]
    --> ⊢ (-1) ^ orad a * (-Complex.I) ^ ol a * ↑(√(2 * π) ^ 3 * ((sc a)⁻¹ ^ (2 * 0 + ol a) * PP 0 (ol a) m k * ∑ j ∈ range (orad a + 1), lag (orad a) (ol a) j * (((sc a)⁻¹ * ‖k‖) ^ 2) ^ j) * rexp (-(1 / (2 * sc a ^ 2) * ‖k‖ ^ 2))) / ↑(sc a) ^ 3 = …
    simp only [rr, fco, mul_sum, sum_mul]; push_cast; simp only [mul_sum, sum_div]; sums [0]
    --> x✝ : x✝¹ ∈ range (orad a + 1)  ⊢ (long)
    simp only [RCLike.ofReal_eq_complex_ofReal]; ring

theorem phi_ft (h : Facts) {a m : ℕ} (ha : a ∈ range no) (hm : m ∈ range (2 * ol a + 1)) (k : Space) :
    FT (phi ⟨a, m⟩) k ((-Complex.I) ^ ol a * (PP 0 (ol a) m k * ∑ c ∈ range no, T a c * rr c (‖k‖ ^ 2) : ℝ)) := by
  simp only [FT, phi, mul_sum, Complex.ofReal_sum, sum_mul]
  --> ⊢ HasI (fun x => ∑ i ∈ range no, ↑(T a i * gb i m x) * Complex.exp (-Complex.I * ↑(inner ℝ x k))) (∑ i ∈ range no, (-Complex.I) ^ ol a * ↑(PP 0 (ol a) m k * (T a i * rr i (‖k‖ ^ 2))))
  refine .sum _ fun c hc => ?_
  --> c : ℕ;  hc : c ∈ range no
  --> ⊢ HasI (fun x => ↑(T a c * gb c m x) * …) ((-Complex.I) ^ ol a * ↑(PP 0 (ol a) m k * (T a c * rr c (‖k‖ ^ 2))))
  rcases T_supp h ha hc with ⟨p, -⟩ | ⟨p, -⟩
  --> p : ol c = ol a
  · rw [← p] at hm ⊢
    --> hm : m ∈ range (2 * ol c + 1)
    --> ⊢ HasI … ((-Complex.I) ^ ol c * ↑(PP 0 (ol c) m k * (T a c * rr c (‖k‖ ^ 2))))
    exact (HasI.mul (T a c : ℂ) (gb_ft h hc hm k)).congr (fun x => by push_cast; ring) (by push_cast; /-> ⊢ ↑(T a c) * ((-Complex.I) ^ ol c * (↑(PP 0 (ol c) m k) * ↑(rr c (‖k‖ ^ 2)))) = (-Complex.I) ^ ol c * (↑(PP 0 (ol c) m k) * (↑(T a c) * ↑(rr c (‖k‖ ^ 2)))) -/ ring)
  --> p : T a c = 0
  · simp [p, HasI]

end Numerics
end Gauss

noncomputable section TwoBody
open Finset MeasureTheory Real
namespace Numerics

variable {u : Space × Space → ℝ}

def GG (u : Space × Space → ℝ) (i j k l : Ix) : ℝ := ∫ z, amp2 u (phi i) (phi j) z * amp2 u (phi k) (phi l) z

theorem cont_int (hu : Continuous u) (hc : HasCompactSupport u) {F : Space × Space → ℝ} (hF : Continuous F) : Integrable fun x => F x * u x :=
  (hF.mul hu).integrable_of_hasCompactSupport hc.mul_left

theorem amp2_has (hu : Continuous u) (hc : HasCompactSupport u) {f k : Space → ℝ} (hf : Continuous f) (hk : Continuous k) (z) :
    HasI (fun x : Space × Space => f (x.1 - z) * k (x.2 - z) * u x) (amp2 u f k z) := ⟨cont_int hu hc (by fun_prop), rfl⟩

theorem amp2_dom (hu : Continuous u) (hc : HasCompactSupport u) {f k : Space → ℝ} (hf : Dom dec f) (hk : Dom dec k) : Dom dec (amp2 u f k) := by
  refine Dom.integral (F := fun p : Space × Space × Space => f (p.2.1 - p.1) * k (p.2.2 - p.1) * u p.2) ?_ (dec_int.mul_prod dec_int)
    fun _ => (mul_pos (dec_pos _) (dec_pos _)).le
  --> ⊢ Dom (fun p => dec p.1 * (dec p.2.1 * dec p.2.2)) fun p => f (p.2.1 - p.1) * k (p.2.2 - p.1) * u p.2
  have a : Dom (fun x : Space × Space => (exp ‖x.1‖)⁻¹ * (dec x.1 * dec x.2)) u :=
    .of_compact (by fun_prop (disch := simp)) (fun x => by unfold dec; positivity) hu hc
  have b : Dom (fun p : Space × Space × Space => exp ‖p.2.1‖ * dec p.1) fun p => f (p.2.1 - p.1) :=
    (hf.comp (by fun_prop)).mono fun p => by rw [dec, norm_sub_rev]; /-> p : Space × Space × Space  ⊢ rexp (-‖p.1 - p.2.1‖) ≤ rexp ‖p.2.1‖ * dec p.1 -/ exact dec_sub _ _
  have c := (b.mul_bdd (hk.comp (f := fun p => p.2.2 - p.1) (by fun_prop)) fun _ => dec_le _).mul (a.comp measurable_snd)
  --> c : Dom (fun x => rexp ‖x.2.1‖ * dec x.1 * ((rexp ‖x.2.1‖)⁻¹ * (dec x.2.1 * dec x.2.2))) fun x => f (x.2.1 - x.1) * k (x.2.2 - x.1) * u x.2
  refine c.mono fun p => le_of_eq ?_
  --> p : Space × Space × Space
  --> ⊢ rexp ‖p.2.1‖ * dec p.1 * ((rexp ‖p.2.1‖)⁻¹ * (dec p.2.1 * dec p.2.2)) = dec p.1 * (dec p.2.1 * dec p.2.2)
  rw [mul_mul_mul_comm, mul_inv_cancel₀ (exp_pos _).ne', one_mul]

@[fun_prop] theorem dphi_cont (j i) : Continuous (dphi j i) := by unfold dphi; /-> ⊢ Continuous fun v => ∑ k ∈ SS, kap i.fst k.fst * dip (ol i.fst) (ol k.fst) i.snd j k.snd * phi k v -/ fun_prop
theorem dphi_dom (h : Facts) (j i) : Dom dec (dphi j i) := .sum _ fun k _ => (phi_dom h k).smul _

theorem line_at {f f' : Space → ℝ} {v : Space} (h : ∀ x, HasLineDerivAt ℝ f (f' x) x v) (x z : Space) (t : ℝ) :
    HasDerivAt (fun t : ℝ => f (x - (z + t • v))) (-f' (x - (z + t • v))) t := by
  have := HasDerivAt.comp_const_sub (f := fun s : ℝ => f (x - (z + t • v) + s • v)) t t (by rw [sub_self]; /-> ⊢ HasDerivAt (fun s => f (x - (z + t • v) + s • v)) ?m.69 0 -/ exact h (x - (z + t • v)))
  --> this : HasDerivAt (fun x_1 => f (x - (z + t • v) + (t - x_1) • v)) (-f' (x - (z + t • v))) t
  refine this.congr_of_eventuallyEq (.of_forall fun s => congrArg f ?_); /-> s : ℝ  ⊢ x - (z + s • v) = x - (z + t • v) + (t - s) • v -/ module

theorem amp2_deriv (h : Facts) (hu : Continuous u) (hc : HasCompactSupport u) {a b : Ix} (ha : a ∈ SS) (hb : b ∈ SS) (ca : oc a.1 < dtop) (cb : oc b.1 < dtop) (j : Fin 3) (z) :
    HasLineDerivAt ℝ (amp2 u (phi a) (phi b)) (-(amp2 u (dphi j a) (phi b) z + amp2 u (phi a) (dphi j b) z)) z (EuclideanSpace.single j 1) := by
  have da := phi_deriv h ha ca j
  --> da : ∀ (x : Space), HasLineDerivAt ℝ (phi a) (dphi (↑j) a x) x (EuclideanSpace.single j 1)
  have db := phi_deriv h hb cb j
  --> db : ∀ (x : Space), HasLineDerivAt ℝ (phi b) (dphi (↑j) b x) x (EuclideanSpace.single j 1)
  generalize EuclideanSpace.single j (1 : ℝ) = v at *
  --> v : EuclideanSpace ℝ (Fin 3);  da : ∀ (x : Space), HasLineDerivAt ℝ (phi a) (dphi (↑j) a x) x v
  --> db : ∀ (x : Space), HasLineDerivAt ℝ (phi b) (dphi (↑j) b x) x v
  --> ⊢ HasLineDerivAt ℝ (amp2 u (phi a) (phi b)) … z v
  let F' := fun x y : Space => -dphi j a x * phi b y + phi a x * -dphi j b y
  obtain ⟨C, hC⟩ : ∃ C, ∀ x y, |F' x y| ≤ C := by
    obtain ⟨-, C, -, k⟩ := ((((dphi_dom h j a).comp measurable_fst).mul_bdd ((phi_dom h b).comp measurable_snd) fun _ => dec_le _).add
      (((phi_dom h a).comp measurable_fst).mul_bdd ((dphi_dom h j b).comp measurable_snd) fun _ => dec_le _)).mono fun _ => dec_le _
    --> C : ℝ
    --> k : ∀ (y : Space × Space), |(fun x => dphi (↑j) a x.1 * phi b x.2 + phi a x.1 * dphi (↑j) b x.2) y| ≤ C * (fun x => 1) y
    exact ⟨C, fun x y => by simpa only [F', neg_mul, mul_neg, ← neg_add, abs_neg, mul_one] using k (x, y)⟩
  refine (hasDerivAt_integral_of_dominated_loc_of_deriv_le (μ := volume) (x₀ := (0 : ℝ)) (bound := fun x => C * |u x|)
    (F := fun t (x : Space × Space) => phi a (x.1 - (z + t • v)) * phi b (x.2 - (z + t • v)) * u x)
    (F' := fun t x => F' (x.1 - (z + t • v)) (x.2 - (z + t • v)) * u x) Filter.univ_mem
    (.of_forall fun t => Continuous.aestronglyMeasurable (by fun_prop)) (cont_int hu hc (by fun_prop)) (Continuous.aestronglyMeasurable (by fun_prop))
    (.of_forall fun x t _ => by rw [norm_eq_abs, abs_mul]; gcongr; exact hC _ _) ((hu.integrable_of_hasCompactSupport hc).abs.const_mul C)
    (.of_forall fun x t _ => ((line_at da x.1 z t).fun_mul (line_at db x.2 z t)).mul_const (u x))).2.congr_deriv ?_
  --> ⊢ ∫ (a : Space × Space), F' (a.1 - (z + 0 • v)) (a.2 - (z + 0 • v)) * u a = -…
  exact ((((amp2_has hu hc (dphi_cont j a) (phi_cont b) z).add (amp2_has hu hc (phi_cont a) (dphi_cont j b) z)).mul (-1)).congr
    (fun x => by simp only [F', zero_smul, add_zero]; ring) (by ring)).2

theorem GG_drift (h : Facts) (hu : Continuous u) (hc : HasCompactSupport u) : Pr drift (fun i j k l => GG u i j k l + GG u j i l k) = 0 := by
  refine drift_zero h fun j hj a ha b hb c hc' e he ca cb cc ce => ?_
  --> j : ℕ;  hj : j ∈ range 3;  a : Ix;  ha : a ∈ SS;  b : Ix;  hb : b ∈ SS;  c : Ix;  hc' : c ∈ SS
  --> e : Ix;  he : e ∈ SS;  ca : oc a.fst < dtop;  cb : oc b.fst < dtop;  cc : oc c.fst < dtop
  --> ce : oc e.fst < dtop
  --> ⊢ Dv (fun i j k l => GG u i j k l + GG u j i l k) j a b c e + Dv (fun i j k l => GG u i j k l + GG u j i l k) j b a e c + Dv (fun i j k l => GG u i j k l + GG u j i l k) j c e a b + Dv (fun i j k l => GG u i j k l + GG u j i l k) j e c b a = 0
  have A := fun a b => amp2_dom hu hc (phi_dom h a) (phi_dom h b)
  --> A : ∀ (a b : Ix), Dom dec (amp2 u (phi a) (phi b))
  have I : ∀ {f k : Space → ℝ}, Dom dec f → Dom dec k → Integrable fun z => f z * k z := fun p q => (p.mul_bdd q dec_le).integrable dec_int
  have G : ∀ a b c e, HasI (fun z => amp2 u (phi a) (phi b) z * amp2 u (phi c) (phi e) z) (GG u a b c e) := fun a b c e => ⟨I (A a b) (A c e), rfl⟩
  have d1 : ∀ a b c e, HasI (fun z => amp2 u (dphi j a) (phi b) z * amp2 u (phi c) (phi e) z) (Dv (GG u) j a b c e) := fun a b c e => by
    --> ha : a✝ ∈ SS;  hb : b✝ ∈ SS;  hc' : c✝ ∈ SS;  he : e✝ ∈ SS;  ca : oc a✝.fst < dtop
    --> cb : oc b✝.fst < dtop;  cc : oc c✝.fst < dtop;  ce : oc e✝.fst < dtop
    --> ⊢ HasI (fun z => amp2 u (dphi j a) (phi b) z * amp2 u (phi c) (phi e) z) (Dv (GG u) j a b c e)
    refine (HasI.sum SS fun k _ => (G k b c e).mul (kap a.1 k.1 * dip (ol a.1) (ol k.1) a.2 j k.2)).congr (fun z => ?_) (sum_sigma ..)
    --> z : Space
    --> ⊢ ∑ i ∈ SS, kap a.fst i.fst * dip (ol a.fst) (ol i.fst) a.snd j i.snd * (amp2 u (phi i) (phi b) z * amp2 u (phi c) (phi e) z) = …
    simp only [← mul_assoc, ← sum_mul]; congr 1
    --> ⊢ ∑ i ∈ SS, … * amp2 u (phi i) (phi b) z = amp2 u (dphi j a) (phi b) z
    exact ((HasI.sum SS fun k _ => (amp2_has hu hc (phi_cont k) (phi_cont b) z).mul (kap a.1 k.1 * dip (ol a.1) (ol k.1) a.2 j k.2)).congr
      (fun x => by simp only [dphi, sum_mul]; sums [0]; ring) rfl).2.symm
  have d2 : ∀ a b c e, HasI (fun z => amp2 u (phi b) (dphi j a) z * amp2 u (phi e) (phi c) z) (Dv (fun i j k l => GG u j i l k) j a b c e) := fun a b c e => by
    --> ha : a✝ ∈ SS;  hb : b✝ ∈ SS;  hc' : c✝ ∈ SS;  he : e✝ ∈ SS;  ca : oc a✝.fst < dtop
    --> cb : oc b✝.fst < dtop;  cc : oc c✝.fst < dtop;  ce : oc e✝.fst < dtop
    --> ⊢ HasI (fun z => amp2 u (phi b) (dphi j a) z * amp2 u (phi e) (phi c) z) (Dv (fun i j k l => GG u j i l k) j a b c e)
    refine (HasI.sum SS fun k _ => (G b k e c).mul (kap a.1 k.1 * dip (ol a.1) (ol k.1) a.2 j k.2)).congr (fun z => ?_) (sum_sigma ..)
    --> z : Space
    --> ⊢ ∑ i ∈ SS, kap a.fst i.fst * dip (ol a.fst) (ol i.fst) a.snd j i.snd * (amp2 u (phi b) (phi i) z * amp2 u (phi e) (phi c) z) = …
    simp only [← mul_assoc, ← sum_mul]; congr 1
    --> ⊢ ∑ i ∈ SS, … * amp2 u (phi b) (phi i) z = amp2 u (phi b) (dphi j a) z
    exact ((HasI.sum SS fun k _ => (amp2_has hu hc (phi_cont b) (phi_cont k) z).mul (kap a.1 k.1 * dip (ol a.1) (ol k.1) a.2 j k.2)).congr
      (fun x => by simp only [dphi, sum_mul, mul_sum]; sums [0]; ring) rfl).2.symm
  have D : ∀ a b, Dom dec fun z => -(amp2 u (dphi j a) (phi b) z + amp2 u (phi a) (dphi j b) z) := fun a b => by
    --> ha : a✝ ∈ SS;  hb : b✝ ∈ SS;  ca : oc a✝.fst < dtop;  cb : oc b✝.fst < dtop
    --> ⊢ Dom dec fun z => -(amp2 u (dphi j a) (phi b) z + amp2 u (phi a) (dphi j b) z)
    simpa only [neg_one_mul] using ((amp2_dom hu hc (dphi_dom h j a) (phi_dom h b)).add (amp2_dom hu hc (phi_dom h a) (dphi_dom h j b))).smul (-1)
  have rel : ∀ {a b c e}, a ∈ SS → b ∈ SS → c ∈ SS → e ∈ SS → oc a.1 < dtop → oc b.1 < dtop → oc c.1 < dtop → oc e.1 < dtop →
      Dv (GG u) j a b c e + Dv (fun i j k l => GG u j i l k) j b a e c + Dv (GG u) j c e a b + Dv (fun i j k l => GG u j i l k) j e c b a = 0 := by
    intro a b c e ha hb hc' he ca cb cc ce
    --> ha✝ : a✝ ∈ SS;  hb✝ : b✝ ∈ SS;  hc'✝ : c✝ ∈ SS;  he✝ : e✝ ∈ SS;  ca✝ : oc a✝.fst < dtop
    --> cb✝ : oc b✝.fst < dtop;  cc✝ : oc c✝.fst < dtop;  ce✝ : oc e✝.fst < dtop
    have := integral_bilinear_hasLineDerivAt_right_eq_neg_left_of_integrable (B := ContinuousLinearMap.mul ℝ ℝ) (μ := volume)
      (I (D a b) (A c e)) (I (A a b) (D c e)) (I (A a b) (A c e))
      (fun z _ => amp2_deriv h hu hc ha hb ca cb ⟨j, mem_range.1 hj⟩ z) fun z _ => amp2_deriv h hu hc hc' he cc ce ⟨j, mem_range.1 hj⟩ z
    --> this : ∫ (x : Space), ((ContinuousLinearMap.mul ℝ ℝ) (amp2 u (phi a) (phi b) x)) (-(amp2 u (dphi j c) (phi e) x + amp2 u (phi c) (dphi j e) x)) = -∫ (x : Space), ((ContinuousLinearMap.mul ℝ ℝ) (-(amp2 u (dphi j a) (phi b) x + amp2 u (phi a) (dphi j b) x))) (amp2 u (phi c) (phi e) x)
    simp only [ContinuousLinearMap.mul_apply', mul_comm (amp2 u (phi a) (phi b) _) (-_), neg_mul, add_mul, integral_neg] at this
    --> this : -∫ (a_1 : Space), amp2 u (dphi j c) (phi e) a_1 * amp2 u (phi a) (phi b) a_1 + amp2 u (phi c) (dphi j e) a_1 * amp2 u (phi a) (phi b) a_1 = - -∫ (a_1 : Space), amp2 u (dphi j a) (phi b) a_1 * amp2 u (phi c) (phi e) a_1 + amp2 u (phi a) (dphi j b) a_1 * amp2 u (phi c) (phi e) a_1
    rw [((d1 a b c e).add (d2 b a e c)).2, ((d1 c e a b).add (d2 e c b a)).2] at this; /-> this : -(Dv (GG u) j c e a b + Dv (fun i j k l => GG u j i l k) j e c b a) = - -(Dv (GG u) j a b c e + Dv (fun i j k l => GG u j i l k) j b a e c) -/ linarith
  have s : ∀ a b c e, Dv (fun i j k l => GG u i j k l + GG u j i l k) j a b c e = Dv (GG u) j a b c e + Dv (fun i j k l => GG u j i l k) j a b c e :=
    fun a b c e => by simp only [Dv, mul_add, sum_add_distrib]
  simp only [s]; /-> ⊢ Dv (GG u) j a b c e + Dv (fun i j k l => GG u j i l k) j a b c e + (Dv (GG u) j b a e c + Dv (fun i j k l => GG u j i l k) j b a e c) + (Dv (GG u) j c e a b + Dv (fun i j k l => GG u j i l k) j c e a b) + (Dv (GG u) j e c b a + Dv (fun i j k l => GG u j i l k) j e c b a) = 0 -/ linarith [rel ha hb hc' he ca cb cc ce, rel hb ha he hc' cb ca ce cc]

theorem HasI.centre {f k : Space → ℝ} {r t s : ℝ} (a : HasI f r) (b : HasI k t) (hs : 0 < s) (z : Space) :
    HasI (fun x : Space × Space => 8 * s ^ 6 * (f (s • (x.1 - z) + s • (x.2 - z)) * k (s • (x.1 - z) - s • (x.2 - z)))) (r * t) := by
  have a := a.scale (s := 2 * s) (by positivity)
  --> a : HasI (fun x => f ((2 * s) • x)) (r / ↑(2 * s) ^ 3)
  have b := b.scale hs
  --> b : HasI (fun x => k (s • x)) (t / ↑s ^ 3)
  have m : MeasurePreserving (fun x : Space × Space => (x.1 - x.2, x.2 + ((1 / 2 : ℝ) • (x.1 - x.2) - z))) :=
    ((MeasurePreserving.id volume).skew_product (g := fun r y : Space => y + ((1 / 2 : ℝ) • r - z)) (by fun_prop)
      (.of_forall fun r => map_add_right_eq_self volume _)).comp (measurePreserving_sub_prod volume volume)
  have i : Integrable (fun p : Space × Space => k (s • p.1) * f ((2 * s) • p.2)) := b.1.mul_prod a.1
  have e := integral_map m.aemeasurable (f := fun p : Space × Space => k (s • p.1) * f ((2 * s) • p.2)) (by rw [m.map_eq]; /-> ⊢ AEStronglyMeasurable (fun p => k (s • p.1) * f ((2 * s) • p.2)) volume -/ exact i.1)
  --> e : ∫ (y : Space × Space), k (s • y.1) * f ((2 * s) • y.2) ∂Measure.map (fun x => (x.1 - x.2, x.2 + ((1 / 2) • (x.1 - x.2) - z))) volume = ∫ (x : Space × Space), k (s • (x.1 - x.2, x.2 + ((1 / 2) • (x.1 - x.2) - z)).1) * f ((2 * s) • (x.1 - x.2, x.2 + ((1 / 2) • (x.1 - x.2) - z)).2) ∂volume
  rw [m.map_eq] at e
  --> e : ∫ (y : Space × Space), k (s • y.1) * f ((2 * s) • y.2) ∂volume = …
  have c : HasI _ _ := ⟨m.integrable_comp_of_integrable i, e.symm.trans (integral_prod_mul (fun x => k (s • x)) fun x => f ((2 * s) • x))⟩
  --> c : HasI ((fun p => k (s • p.1) * f ((2 * s) • p.2)) ∘ fun x => (x.1 - x.2, x.2 + ((1 / 2) • (x.1 - x.2) - z))) ((∫ (x : Space), k (s • x) ∂volume) * ∫ (y : Space), f ((2 * s) • y) ∂volume)
  refine (c.mul (8 * s ^ 6)).congr (fun x => congrArg _ ((mul_comm _ _).trans (congrArg₂ (f · * k ·) ?_ ?_))) ?_
  --> x : Space × Space
  --> ⊢ (2 * s) • ((fun x => (x.1 - x.2, x.2 + ((1 / 2) • (x.1 - x.2) - z))) x).2 = s • (x.1 - z) + s • (x.2 - z)
  · simp only; /-> ⊢ (2 * s) • (x.2 + ((1 / 2) • (x.1 - x.2) - z)) = s • (x.1 - z) + s • (x.2 - z) -/ module
  --> x : Space × Space
  --> ⊢ s • ((fun x => (x.1 - x.2, x.2 + ((1 / 2) • (x.1 - x.2) - z))) x).1 = s • (x.1 - z) - s • (x.2 - z)
  · simp only; /-> ⊢ s • (x.1 - x.2) = s • (x.1 - z) - s • (x.2 - z) -/ module
  --> ⊢ 8 * s ^ 6 * ((∫ (x : Space), k (s • x) ∂volume) * ∫ (y : Space), f ((2 * s) • y) ∂volume) = r * t
  · rw [a.2, b.2]; simp; field_simp; /-> ⊢ 8 * t * r = t * r * 2 ^ 3 -/ ring

def HP (a m : ℕ) (v : Space) : ℝ := PP (orad a) (ol a) m v * exp (-‖v‖ ^ 2 / 4)
def PV (J k M : ℕ) (z : Space) (x : Space × Space) : ℝ := ∑ q ∈ range (nq J), mix J k q *
  cpl J M q (HP · · (width 0 • (x.1 - z) + width 0 • (x.2 - z))) (HP · · (width 0 • (x.1 - z) - width 0 • (x.2 - z)))
/-- One over the potential, localised around `z`. -/
def kw (z : Space) (x : Space × Space) : ℝ := 8 * width 0 ^ 6 * (exp (‖width 0 • (x.1 - z) + width 0 • (x.2 - z)‖ ^ 2 / 4) *
  (‖width 0 • (x.1 - z) - width 0 • (x.2 - z)‖ * exp (tilt * ‖width 0 • (x.1 - z) - width 0 • (x.2 - z)‖)))

theorem w_pos (h : Facts) : 0 < width 0 := h.widths.1 0 h.basic.2.1

theorem q_mem (h : Facts) {J q : ℕ} (hJ : J ∈ range (d + 1)) (hq : q ∈ range (nq J)) :
    qa J q ∈ range no ∧ qb J q ∈ range no ∧ sc (qa J q) = width 0 ∧ sc (qb J q) = width 0 :=
  let ⟨a, b, c, e, _⟩ := h.qs J (mem_range.1 hJ) q (mem_range.1 hq); ⟨mem_range.2 a, mem_range.2 b, congrArg width c, congrArg width e⟩

theorem PV_eq (h : Facts) {J M : ℕ} (hJ : J ∈ range (d + 1)) (hM : M ∈ range (2 * J + 1)) (k z x) :
    ∑ i ∈ SS, ∑ j ∈ SS, xt J M (wv J · · k) i j * (phi i (x.1 - z) * phi j (x.2 - z)) = PV J k M z x := by
  unfold PV; generalize x.1 - z = v; generalize x.2 - z = w
  --> v w : Space
  --> ⊢ ∑ i ∈ SS, ∑ j ∈ SS, … * (phi i v * phi j w) = ∑ q ∈ range (nq J), mix J k q * cpl J M q (fun x1 x2 => HP x1 x2 (width 0 • v + width 0 • w)) fun x1 x2 => HP x1 x2 (width 0 • v - width 0 • w)
  trans ∑ p ∈ range (nq J), mixed J k p * cpl J M p (gb · · v) (gb · · w)
  --> ⊢ … = ∑ p ∈ range (nq J), mixed J k p * cpl J M p (fun x1 x2 => gb x1 x2 v) fun x1 x2 => gb x1 x2 w
  · simp only [SS, sum_sigma, xt, wv, skip_zero, sum_mul]; peel_sum 4 p hp
    --> p : ℕ;  hp : p ∈ range (nq J)
    --> ⊢ ∑ x ∈ range no, ∑ x_1 ∈ range (2 * ol x + 1), ∑ x_2 ∈ range no, ∑ x_3 ∈ range (2 * ol x_2 + 1), U (qa J p) x * (U (qb J p) x_2 * mixed J k p) * cg (ol x) (ol x_2) J x_1 x_3 M * (phi ⟨x, x_1⟩ v * phi ⟨x_2, x_3⟩ w) = …
    obtain ⟨pa, pb, -⟩ := q_mem h hJ hp
    --> pa : qa J p ∈ range no;  pb : qb J p ∈ range no
    symm; simp only [cpl, gb_eq h pa, gb_eq h pb, sum_mul]; simp only [mul_sum]
    --> ⊢ ∑ x ∈ range (2 * ol (qa J p) + 1), ∑ x_1 ∈ range (2 * ol (qb J p) + 1), ∑ x_2 ∈ range no, ∑ i ∈ range no, mixed J k p * (cg (ol (qa J p)) (ol (qb J p)) J x x_1 M * (U (qa J p) x_2 * phi ⟨x_2, x⟩ v * (U (qb J p) i * phi ⟨i, x_1⟩ w))) = …
    peel_sum 2 a ha
    --> a : ℕ;  ha : a ∈ range no
    --> ⊢ ∑ x ∈ range (2 * ol (qa J p) + 1), ∑ x_1 ∈ range (2 * ol (qb J p) + 1), ∑ i ∈ range no, mixed J k p * (… * (U (qa J p) a * phi ⟨a, x⟩ v * (U (qb J p) i * phi ⟨i, x_1⟩ w))) = ∑ x ∈ range (2 * ol a + 1), ∑ x_1 ∈ range no, ∑ x_2 ∈ range (2 * ol x_1 + 1), U (qa J p) a * (U (qb J p) x_1 * mixed J k p) * cg (ol a) (ol x_1) J x x_2 M * (phi ⟨a, x⟩ v * phi ⟨x_1, x_2⟩ w)
    rcases T_supp h pa ha with ⟨r, -⟩ | ⟨-, r⟩
    swap; /-> r : U (qa J p) a = 0 -/ · simp [r]
    --> r : ol a = ol (qa J p)
    rw [r]; peel_sum 0 m hm; peel_sum 1 b hb
    --> m : ℕ;  hm : m ∈ range (2 * ol (qa J p) + 1);  b : ℕ;  hb : b ∈ range no
    --> ⊢ ∑ x ∈ range (2 * ol (qb J p) + 1), mixed J k p * (cg (ol (qa J p)) (ol (qb J p)) J m x M * (U (qa J p) a * phi ⟨a, m⟩ v * (U (qb J p) b * phi ⟨b, x⟩ w))) = ∑ x ∈ range (2 * ol b + 1), U (qa J p) a * (U (qb J p) b * mixed J k p) * cg (ol (qa J p)) (ol b) J m x M * (phi ⟨a, m⟩ v * phi ⟨b, x⟩ w)
    rcases T_supp h pb hb with ⟨r, -⟩ | ⟨-, r⟩
    swap; /-> r : U (qb J p) b = 0 -/ · simp [r]
    --> r : ol b = ol (qb J p)
    rw [r]; sums [0]; /-> x✝ : x✝¹ ∈ range (2 * ol (qb J p) + 1)  ⊢ mixed J k p * (cg (ol (qa J p)) (ol (qb J p)) J m x✝¹ M * (U (qa J p) a * phi ⟨a, m⟩ v * (U (qb J p) b * phi ⟨b, x✝¹⟩ w))) = … * cg (ol (qa J p)) (ol (qb J p)) J m x✝¹ M * (phi ⟨a, m⟩ v * phi ⟨b, x✝¹⟩ w) -/ ring
  --> ⊢ (∑ p ∈ range (nq J), mixed J k p * cpl J M p (fun x1 x2 => gb x1 x2 v) fun x1 x2 => gb x1 x2 w) = …
  simp only [mixed, sum_mul]; peel_sum 1 q hq
  --> q : ℕ;  hq : q ∈ range (nq J)
  --> ⊢ (∑ x ∈ range (nq J), mix J k q * (mosh J q x / mosh J q nv) * cpl J M x (fun x1 x2 => gb x1 x2 v) fun x1 x2 => gb x1 x2 w) = …
  have e : ∀ q (f k : ℕ → ℕ → ℝ) (s t : ℕ → ℝ), cpl J M q (fun a m => f a m * s a) (fun a m => k a m * t a) = cpl J M q f k * (s (qa J q) * t (qb J q)) :=
    fun q f k s t => by simp only [cpl, sum_mul]; sums [0, 1]; /-> hq : q✝ ∈ range (nq J);  f k : ℕ → ℕ → ℝ;  s t : ℕ → ℝ;  x✝² : x✝³ ∈ range (2 * ol (qa J q) + 1);  x✝ : x✝¹ ∈ range (2 * ol (qb J q) + 1)  ⊢ cg (ol (qa J q)) (ol (qb J q)) J x✝³ x✝¹ M * (f (qa J q) x✝³ * s (qa J q) * (k (qb J q) x✝¹ * t (qb J q))) = cg (ol (qa J q)) (ol (qb J q)) J x✝³ x✝¹ M * (f (qa J q) x✝³ * k (qb J q) x✝¹) * (s (qa J q) * t (qb J q)) -/ ring
  simp only [HP, gb, e]
  rw [(eq_inv_mul_iff_mul_eq₀ (h.moshi.1 J (mem_range.1 hJ) q (mem_range.1 hq))).2 (mosh_eq h hJ hM hq _ _)]
  simp only [mul_sum, sum_mul]; peel_sum 0 p hp
  --> p : ℕ;  hp : p ∈ range (nq J)  ⊢ (long)
  obtain ⟨-, -, pa, pb⟩ := q_mem h hJ hp
  --> pa : sc (qa J p) = width 0;  pb : sc (qb J p) = width 0  ⊢ (long)
  have : cpl J M p (fun a m => PP (orad a) (ol a) m (sc a • v)) (fun a m => PP (orad a) (ol a) m (sc a • w)) =
      cpl J M p (fun a m => PP (orad a) (ol a) m (width 0 • v)) (fun a m => PP (orad a) (ol a) m (width 0 • w)) := by simp only [cpl, pa, pb]
  rw [this, pa, pb, ← exp_add, ← exp_add, show -‖width 0 • v + width 0 • w‖ ^ 2 / 4 + -‖width 0 • v - width 0 • w‖ ^ 2 / 4 =
    -(width 0 ^ 2 / 2) * ‖v‖ ^ 2 + -(width 0 ^ 2 / 2) * ‖w‖ ^ 2 by simp only [← r2_eq, r2]; simp; ring]
  ring

theorem bil {κ : Space × Space → ℝ} {s t : Finset ℕ} {F G : ℕ → Space × Space → ℝ} {r : ℕ → ℕ → ℝ} (a b : ℕ → ℝ)
    (h : ∀ i ∈ s, ∀ j ∈ t, HasI (fun x => F i x * G j x * κ x) (r i j)) :
    HasI (fun x => (∑ i ∈ s, a i * F i x) * (∑ j ∈ t, b j * G j x) * κ x) (∑ i ∈ s, ∑ j ∈ t, a i * b j * r i j) :=
  (HasI.sum s fun i hi => .sum t fun j hj => (h i hi j hj).mul _).congr (fun x => by rw [sum_mul_sum]; simp only [sum_mul]; sums [0, 1]; ring) rfl

theorem HP_gram (h : Facts) {a b x y : ℕ} (ha : a ∈ range no) (hb : b ∈ range no) (hx : x ∈ range (2 * ol a + 1)) (hy : y ∈ range (2 * ol b + 1)) :
    HasI (fun v => HP a x v * HP b y v * exp (‖v‖ ^ 2 / 4)) (if x = y then g (ol a) x * gramP a b else 0) ∧
    HasI (fun v => HP a x v * HP b y v * (‖v‖ * exp (tilt * ‖v‖))) (if x = y then g (ol a) x * gramQ a b else 0) := by
  have s := (PP_slow (orad a) (ol a) x).mul (PP_slow (orad b) (ol b) y)
  --> s : Slow fun x_1 => PP (orad a) (ol a) x x_1 * PP (orad b) (ol b) y x_1
  constructor
  --> ⊢ HasI (fun v => HP a x v * HP b y v * rexp (‖v‖ ^ 2 / 4)) (if x = y then g (ol a) x * gramP a b else 0)
  · have i : HasI _ _ := ⟨(s.gauss (c := (√2)⁻¹ ^ 2 / 2) (by positivity)).integrable dec_int, PP_orth h ha hb hx hy fun r => exp (-((√2)⁻¹ ^ 2 / 2) * r ^ 2)⟩
    --> i : HasI (fun x_1 => PP (orad a) (ol a) x x_1 * PP (orad b) (ol b) y x_1 * rexp (-((√2)⁻¹ ^ 2 / 2) * ‖x_1‖ ^ 2)) ((if ol a = ol b ∧ x = y then g (ol a) x * sphere (ol a) else 0) * ∫ (r : ℝ) in Set.Ioi 0, r ^ (deg a + deg b + 2) * rexp (-((√2)⁻¹ ^ 2 / 2) * r ^ 2))
    refine i.congr (fun v => ?_) ?_
    --> v : Space  ⊢ PP (orad a) (ol a) x v * PP (orad b) (ol b) y v * rexp (-((√2)⁻¹ ^ 2 / 2) * ‖v‖ ^ 2) = …
    · rw [show -((√2)⁻¹ ^ 2 / 2) * ‖v‖ ^ 2 = -‖v‖ ^ 2 / 4 + -‖v‖ ^ 2 / 4 + ‖v‖ ^ 2 / 4 by simp; ring, exp_add, exp_add, HP, HP]; /-> ⊢ … * (rexp (-‖v‖ ^ 2 / 4) * rexp (-‖v‖ ^ 2 / 4) * rexp (‖v‖ ^ 2 / 4)) = PP (orad a) (ol a) x v * rexp (-‖v‖ ^ 2 / 4) * (PP (orad b) (ol b) y v * rexp (-‖v‖ ^ 2 / 4)) * rexp (‖v‖ ^ 2 / 4) -/ ring
    --> ⊢ (if ol a = ol b ∧ x = y then g (ol a) x * sphere (ol a) else 0) * ∫ (r : ℝ) in Set.Ioi 0, r ^ (deg a + deg b + 2) * rexp (-((√2)⁻¹ ^ 2 / 2) * r ^ 2) = if x = y then g (ol a) x * gramP a b else 0
    · rw [rad_scale _ (by positivity), gramP]; by_cases p : x = y <;> by_cases q : ol a = ol b <;> simp [p, q]; /-> p : x = y;  q : ol a = ol b  ⊢ g (ol b) y * sphere (ol b) * (rad (deg a + deg b + 2) 0 * √2 ^ (deg a + deg b + 2 + 1)) = g (ol b) y * (sphere (ol b) * rad (deg a + deg b + 2) 0 * √2 ^ (deg a + deg b + 3)) -/ ring
  --> ⊢ HasI (fun v => HP a x v * HP b y v * (‖v‖ * rexp (tilt * ‖v‖))) (if x = y then g (ol a) x * gramQ a b else 0)
  · have t : Slow fun v => ‖v‖ * exp (tilt * ‖v‖) := Slow.mul ⟨1, by fun_prop, 1, zero_le_one, fun v => by simp; /-> v : Space  ⊢ ‖v‖ ≤ rexp ‖v‖ -/ linarith [add_one_le_exp ‖v‖]⟩
      ⟨tilt, by fun_prop, 1, zero_le_one, by simp⟩
    have i : HasI _ _ := ⟨(((s.mul t).gauss (c := 1 / 2) (by positivity)).integrable dec_int).congr (.of_forall fun v => mul_assoc _ _ _),
      PP_orth h ha hb hx hy fun r => r * exp (tilt * r) * exp (-(1 / 2) * r ^ 2)⟩
    --> i : HasI (fun v => PP (orad a) (ol a) x v * PP (orad b) (ol b) y v * (‖v‖ * rexp (tilt * ‖v‖) * rexp (-(1 / 2) * ‖v‖ ^ 2))) ((if ol a = ol b ∧ x = y then g (ol a) x * sphere (ol a) else 0) * ∫ (r : ℝ) in Set.Ioi 0, r ^ (deg a + deg b + 2) * (r * rexp (tilt * r) * rexp (-(1 / 2) * r ^ 2)))
    refine i.congr (fun v => ?_) ?_
    --> v : Space
    --> ⊢ PP (orad a) (ol a) x v * PP (orad b) (ol b) y v * (‖v‖ * rexp (tilt * ‖v‖) * rexp (-(1 / 2) * ‖v‖ ^ 2)) = …
    · rw [show -(1 / 2) * ‖v‖ ^ 2 = -‖v‖ ^ 2 / 4 + -‖v‖ ^ 2 / 4 by ring, exp_add, HP, HP]; /-> ⊢ … * (‖v‖ * rexp (tilt * ‖v‖) * (rexp (-‖v‖ ^ 2 / 4) * rexp (-‖v‖ ^ 2 / 4))) = PP (orad a) (ol a) x v * rexp (-‖v‖ ^ 2 / 4) * (PP (orad b) (ol b) y v * rexp (-‖v‖ ^ 2 / 4)) * (‖v‖ * rexp (tilt * ‖v‖)) -/ ring
    --> ⊢ (if ol a = ol b ∧ x = y then g (ol a) x * sphere (ol a) else 0) * ∫ (r : ℝ) in Set.Ioi 0, r ^ (deg a + deg b + 2) * (r * rexp (tilt * r) * rexp (-(1 / 2) * r ^ 2)) = if x = y then g (ol a) x * gramQ a b else 0
    · rw [show ∫ r in Set.Ioi 0, r ^ (deg a + deg b + 2) * (r * exp (tilt * r) * exp (-(1 / 2) * r ^ 2)) = rad (deg a + deg b + 3) 1 by
        rw [← rad_eq]; congr 1; funext r; rw [mul_assoc r, ← exp_add]; push_cast; ring_nf, gramQ]
      --> ⊢ … * rad (deg a + deg b + 3) 1 = if x = y then g (ol a) x * if ol a = ol b then sphere (ol a) * rad (deg a + deg b + 3) 1 else 0 else 0
      by_cases p : x = y <;> by_cases q : ol a = ol b <;> simp [p, q]; /-> p : x = y;  q : ol a = ol b  ⊢ g (ol b) y * sphere (ol b) * rad (deg a + deg b + 3) 1 = g (ol b) y * (sphere (ol b) * rad (deg a + deg b + 3) 1) -/ ring

theorem PV_gram (h : Facts) {J K M N : ℕ} (hJ : J ∈ range (d + 1)) (hK : K ∈ range (d + 1)) (hM : M ∈ range (2 * J + 1)) (hN : N ∈ range (2 * K + 1)) (i k z) :
    HasI (fun x => PV J i M z x * PV K k N z x * kw z x) (if J = K then if M = N then (∑ q ∈ range (nq J), mix J i q * gramW J q k) / g J M else 0 else 0) := by
  refine (bil (r := fun q p => gramP (qa J q) (qa K p) * gramQ (qb J q) (qb K p) * orth (ol (qa J q)) (ol (qb J q)) J K M N)
    (mix J i) (mix K k) fun q hq p hp => ?_).congr (fun _ => rfl) ?_
  --> q : ℕ;  hq : q ∈ range (nq J);  p : ℕ;  hp : p ∈ range (nq K)
  --> ⊢ HasI (fun x => ((cpl J M q (fun x1 x2 => HP x1 x2 (width 0 • (x.1 - z) + width 0 • (x.2 - z))) fun x1 x2 => HP x1 x2 (width 0 • (x.1 - z) - width 0 • (x.2 - z))) * cpl K N p (fun x1 x2 => HP x1 x2 (width 0 • (x.1 - z) + width 0 • (x.2 - z))) fun x1 x2 => HP x1 x2 (width 0 • (x.1 - z) - width 0 • (x.2 - z))) * kw z x) (gramP (qa J q) (qa K p) * gramQ (qb J q) (qb K p) * orth (ol (qa J q)) (ol (qb J q)) J K M N)
  · obtain ⟨qa', qb', -⟩ := q_mem h hJ hq
    --> qa' : qa J q ∈ range no;  qb' : qb J q ∈ range no
    obtain ⟨pa, pb, -⟩ := q_mem h hK hp
    --> pa : qa K p ∈ range no;  pb : qb K p ∈ range no
    refine (HasI.sum _ fun x hx => .sum _ fun y hy => .sum _ fun x' hx' => .sum _ fun y' hy' =>
      (((HP_gram h qa' pa hx hx').1.centre (HP_gram h qb' pb hy hy').2 (w_pos h) z).mul
        (cg (ol (qa J q)) (ol (qb J q)) J x y M * cg (ol (qa K p)) (ol (qb K p)) K x' y' N))).congr (fun x => ?_) ?_
    --> x : Space × Space  ⊢ (long)
    · generalize e : kw z x = κ; simp only [cpl, sum_mul]; simp only [mul_sum, sum_mul]; sums [0, 1, 2, 3]; rw [← e, kw]; /-> κ : ℝ;  e : kw z x = κ;  x✝⁶ : x✝⁷ ∈ range (2 * ol (qa J q) + 1);  x✝⁴ : x✝⁵ ∈ range (2 * ol (qb J q) + 1);  x✝² : x✝³ ∈ range (2 * ol (qa K p) + 1);  x✝ : x✝¹ ∈ range (2 * ol (qb K p) + 1)  ⊢ (long) -/ ring
    --> ⊢ ∑ i ∈ range (2 * ol (qa J q) + 1), ∑ i_1 ∈ range (2 * ol (qb J q) + 1), ∑ i_2 ∈ range (2 * ol (qa K p) + 1), ∑ i_3 ∈ range (2 * ol (qb K p) + 1), cg (ol (qa J q)) (ol (qb J q)) J i i_1 M * cg (ol (qa K p)) (ol (qb K p)) K i_2 i_3 N * ((if i = i_2 then g (ol (qa J q)) i * gramP (qa J q) (qa K p) else 0) * if i_1 = i_3 then g (ol (qb J q)) i_1 * gramQ (qb J q) (qb K p) else 0) = … * …
    by_cases a : ol (qa J q) = ol (qa K p)
    swap; /-> a : ¬ol (qa J q) = ol (qa K p) -/ · simp [gramP, a]
    --> a : ol (qa J q) = ol (qa K p)
    by_cases b : ol (qb J q) = ol (qb K p)
    swap; /-> b : ¬ol (qb J q) = ol (qb K p) -/ · simp [gramQ, b]
    --> b : ol (qb J q) = ol (qb K p)
    simp only [orth, mul_sum, ← a, ← b]; peel_sum 0 x hx; peel_sum 0 y hy
    --> x : ℕ;  hx : x ∈ range (2 * ol (qa J q) + 1);  y : ℕ;  hy : y ∈ range (2 * ol (qb J q) + 1)  ⊢ (long)
    simp only [mul_ite, ite_mul, mul_zero, zero_mul, sum_ite_eq, hx, hy, if_true]; /-> ⊢ cg (ol (qa J q)) (ol (qb J q)) J x y M * cg (ol (qa J q)) (ol (qb J q)) K x y N * (g (ol (qa J q)) x * gramP (qa J q) (qa K p) * (g (ol (qb J q)) y * gramQ (qb J q) (qb K p))) = … * (g (ol (qa J q)) x * g (ol (qb J q)) y * cg (ol (qa J q)) (ol (qb J q)) J x y M * cg (ol (qa J q)) (ol (qb J q)) K x y N) -/ ring
  --> ⊢ ∑ i_1 ∈ range (nq J), ∑ j ∈ range (nq K), mix J i i_1 * mix K k j * (gramP (qa J i_1) (qa K j) * gramQ (qb J i_1) (qb K j) * orth (ol (qa J i_1)) (ol (qb J i_1)) J K M N) = if J = K then … else 0
  · simp only [orth_eq h (ol_lt _) (ol_lt _) (mem_range.1 hJ) (mem_range.1 hK) hM hN]
    --> ⊢ ∑ x ∈ range (nq J), ∑ x_1 ∈ range (nq K), mix J i x * mix K k x_1 * (gramP (qa J x) (qa K x_1) * gramQ (qb J x) (qb K x_1) * if J = K ∧ M = N then tau (ol (qa J x)) (ol (qb J x)) J / g J M else 0) = …
    by_cases a : J = K <;> by_cases b : M = N <;> simp [a, b]
    --> a : J = K;  b : M = N
    --> ⊢ ∑ x ∈ range (nq K), ∑ x_1 ∈ range (nq K), mix K i x * mix K k x_1 * (gramP (qa K x) (qa K x_1) * gramQ (qb K x) (qb K x_1) * (tau (ol (qa K x)) (ol (qb K x)) K / g K N)) = (∑ x ∈ range (nq K), mix K i x * gramW K x k) / g K N
    simp only [gramW, gramV, mul_sum, sum_div]; sums [0, 1]; /-> x✝² : x✝³ ∈ range (nq K);  x✝ : x✝¹ ∈ range (nq K)  ⊢ mix K i x✝³ * mix K k x✝¹ * (gramP (qa K x✝³) (qa K x✝¹) * gramQ (qb K x✝³) (qb K x✝¹) * (tau (ol (qa K x✝³)) (ol (qb K x✝³)) K / g K N)) = mix K i x✝³ * (mix K k x✝¹ * (tau (ol (qa K x✝³)) (ol (qb K x✝³)) K * gramP (qa K x✝³) (qa K x✝¹) * gramQ (qb K x✝³) (qb K x✝¹))) / g K N -/ ring

theorem local_pot (h : Facts) (h1 : strength = coupling) (h2 : decay = mass) (hu : Continuous u) (hc : HasCompactSupport u) (z) :
    Pr vc (fun i j k l => amp2 u (phi i) (phi j) z * amp2 u (phi k) (phi l) z) ≤
      width 0 ^ 3 / √π ^ 3 / 2 * ∫ x : Space × Space, exp (-‖width 0 • (z - (1 / 2 : ℝ) • (x.1 + x.2))‖ ^ 2) * (pair ‖x.1 - x.2‖ * u x ^ 2) := by
  obtain ⟨α, hα⟩ : ∃ α : ℕ → ℕ → ℕ → ℝ, ∀ J k M, α J k M = ∑ i ∈ SS, ∑ j ∈ SS, xt J M (wv J · · k) i j * amp2 u (phi i) (phi j) z := ⟨_, fun _ _ _ => rfl⟩
  have e1 : Pr vc (fun i j k l => amp2 u (phi i) (phi j) z * amp2 u (phi k) (phi l) z) =
      vscale * ∑ J ∈ range (d + 1), ∑ M ∈ range (2 * J + 1), g J M * ∑ k ∈ range (nq J), α J k M * α J k M := by
    rw [Pr, mul_sum]; peel_sum 0 J hJ; symm
    --> J : ℕ;  hJ : J ∈ range (d + 1)
    --> ⊢ vscale * … = ∑ a ∈ range no, ∑ b ∈ range no, ∑ c ∈ range no, ∑ e ∈ range no, vc J a b c e * Red (fun i j k l => amp2 u (phi i) (phi j) z * amp2 u (phi k) (phi l) z) J a b c e
    simp only [hα, SS, sum_sigma, xt]; simp only [sum_mul]; simp (maxSteps := 1000000) only [mul_sum]
    peel_sum 2 a ha; peel_sum 3 b hb; peel_sum 4 c hc; peel_sum 5 e he
    --> a : ℕ;  ha : a ∈ range no;  b : ℕ;  hb : b ∈ range no;  c : ℕ;  hc : c ∈ range no;  e : ℕ
    --> he : e ∈ range no
    --> ⊢ ∑ x ∈ range (2 * J + 1), ∑ x_1 ∈ range (nq J), ∑ x_2 ∈ range (2 * ol a + 1), ∑ x_3 ∈ range (2 * ol b + 1), ∑ x_4 ∈ range (2 * ol c + 1), ∑ i ∈ range (2 * ol e + 1), vscale * (g J x * (wv J a b x_1 * cg (ol a) (ol b) J x_2 x_3 x * amp2 u (phi ⟨a, x_2⟩) (phi ⟨b, x_3⟩) z * (wv J c e x_1 * cg (ol c) (ol e) J x_4 i x * amp2 u (phi ⟨c, x_4⟩) (phi ⟨e, i⟩) z))) = …
    have : vc J a b c e = vscale * ∑ k ∈ range (nq J), wv J a b k * wv J c e k := by
      unfold vc; split_ifs with k
      --> k : oc a + oc b ≤ d ∧ oc c + oc e ≤ d
      --> ⊢ vscale * ∑ k ∈ range (nq J), wv J a b k * wv J c e k = vscale * ∑ k ∈ range (nq J), wv J a b k * wv J c e k
      · rfl
      --> k : ¬(oc a + oc b ≤ d ∧ oc c + oc e ≤ d)  ⊢ 0 = vscale * ∑ k ∈ range (nq J), wv J a b k * wv J c e k
      rw [sum_eq_zero fun i hi => ?_, mul_zero]
      --> i : ℕ;  hi : i ∈ range (nq J)  ⊢ wv J a b i * wv J c e i = 0
      rcases not_and_or.1 k with k | k
      --> k : ¬oc a + oc b ≤ d
      · rw [(h.wvs a (mem_range.1 ha) b (mem_range.1 hb)).resolve_left k J (mem_range.1 hJ) i (mem_range.1 hi), zero_mul]
      --> k : ¬oc c + oc e ≤ d
      · rw [(h.wvs c (mem_range.1 hc) e (mem_range.1 he)).resolve_left k J (mem_range.1 hJ) i (mem_range.1 hi), mul_zero]
    simp only [this, Red, inv4, mul_assoc vscale]; simp only [sum_mul]; simp only [mul_sum]; sums [1, 2, 3, 4, 5, 0]; ring
  let χ := fun x => ∑ J ∈ range (d + 1), 1 * ∑ M ∈ range (2 * J + 1), g J M * ∑ k ∈ range (nq J), α J k M * PV J k M z x
  have i1 : HasI (fun x => χ x * u x) (∑ J ∈ range (d + 1), ∑ M ∈ range (2 * J + 1), g J M * ∑ k ∈ range (nq J), α J k M * α J k M) := by
    simp only [χ, one_mul, sum_mul, mul_assoc]
    --> ⊢ HasI (fun x => ∑ x_1 ∈ range (d + 1), ∑ x_2 ∈ range (2 * x_1 + 1), g x_1 x_2 * ∑ x_3 ∈ range (nq x_1), α x_1 x_3 x_2 * (PV x_1 x_3 x_2 z x * u x)) …
    refine .sum _ fun J hJ => .sum _ fun M hM => .mul _ <| .sum _ fun k _ => .mul _ ?_
    --> J : ℕ;  hJ : J ∈ range (d + 1);  M : ℕ;  hM : M ∈ range (2 * J + 1);  k : ℕ;  x✝ : k ∈ range (nq J)
    --> ⊢ HasI (fun x => PV J k M z x * u x) (α J k M)
    simp only [← PV_eq h hJ hM, hα, sum_mul, mul_assoc (xt _ _ _ _ _)]
    --> ⊢ HasI (fun x => ∑ x_1 ∈ SS, ∑ x_2 ∈ SS, xt J M (fun x1 x2 => wv J x1 x2 k) x_1 x_2 * (phi x_1 (x.1 - z) * phi x_2 (x.2 - z) * u x)) (∑ i ∈ SS, ∑ j ∈ SS, xt J M (fun x1 x2 => wv J x1 x2 k) i j * amp2 u (phi i) (phi j) z)
    exact .sum _ fun i _ => .sum _ fun j _ => .mul _ (amp2_has hu hc (phi_cont i) (phi_cont j) z)
  obtain ⟨B, i2, hB⟩ : ∃ B, HasI (fun x => χ x * χ x * kw z x) B ∧ B ≤ ∑ J ∈ range (d + 1), ∑ M ∈ range (2 * J + 1), g J M * ∑ k ∈ range (nq J), α J k M * α J k M := by
    refine ⟨_, bil (fun _ => 1) (fun _ => 1) fun J hJ K hK => bil (g J) (g K) fun M hM N hN => bil (α J · M) (α K · N) fun i _ k _ => PV_gram h hJ hK hM hN i k z, ?_⟩
    --> ⊢ (∑ i ∈ range (d + 1), ∑ j ∈ range (d + 1), 1 * 1 * ∑ i_1 ∈ range (2 * i + 1), ∑ j_1 ∈ range (2 * j + 1), g i i_1 * g j j_1 * ∑ i_2 ∈ range (nq i), ∑ j_2 ∈ range (nq j), α i i_2 i_1 * α j j_2 j_1 * if i = j then if i_1 = j_1 then (∑ q ∈ range (nq i), mix i i_2 q * gramW i q j_2) / g i i_1 else 0 else 0) ≤ …
    refine sum_le_sum fun J hJ => ?_
    --> J : ℕ;  hJ : J ∈ range (d + 1)
    --> ⊢ (∑ j ∈ range (d + 1), 1 * 1 * ∑ i ∈ range (2 * J + 1), ∑ j_1 ∈ range (2 * j + 1), g J i * g j j_1 * ∑ i_1 ∈ range (nq J), ∑ j_2 ∈ range (nq j), α J i_1 i * α j j_2 j_1 * if J = j then if i = j_1 then (∑ q ∈ range (nq J), mix J i_1 q * gramW J q j_2) / g J i else 0 else 0) ≤ …
    rw [sum_eq_single_of_mem J hJ fun K _ k => by simp [k.symm], one_mul, one_mul]
    --> ⊢ (∑ i ∈ range (2 * J + 1), ∑ j ∈ range (2 * J + 1), g J i * g J j * ∑ i_1 ∈ range (nq J), ∑ j_1 ∈ range (nq J), α J i_1 i * α J j_1 j * if J = J then if i = j then (∑ q ∈ range (nq J), mix J i_1 q * gramW J q j_1) / g J i else 0 else 0) ≤ …
    refine sum_le_sum fun M hM => ?_
    --> M : ℕ;  hM : M ∈ range (2 * J + 1)
    --> ⊢ (∑ j ∈ range (2 * J + 1), g J M * g J j * ∑ i ∈ range (nq J), ∑ j_1 ∈ range (nq J), α J i M * α J j_1 j * if J = J then if M = j then (∑ q ∈ range (nq J), mix J i q * gramW J q j_1) / g J M else 0 else 0) ≤ …
    rw [sum_eq_single_of_mem M hM fun K _ k => by simp [k.symm]]
    --> ⊢ (g J M * g J M * ∑ i ∈ range (nq J), ∑ j ∈ range (nq J), α J i M * α J j M * if J = J then if M = M then (∑ q ∈ range (nq J), mix J i q * gramW J q j) / g J M else 0 else 0) ≤ …
    have := mul_nonneg (g_pos J M).le (h.psdv J (mem_range.1 hJ) (α J · M))
    --> this : 0 ≤ g J M * ∑ i ∈ range (nq J), ∑ j ∈ range (nq J), α J i M * (fun i k => (if i = k then 1 else 0) - ∑ q ∈ range (nq J), mix J i q * gramW J q k) i j * α J j M
    rw [← sub_nonneg]; refine this.trans_eq ?_
    --> ⊢ g J M * ∑ i ∈ range (nq J), ∑ j ∈ range (nq J), α J i M * (fun i k => (if i = k then 1 else 0) - ∑ q ∈ range (nq J), mix J i q * gramW J q k) i j * α J j M = … - g J M * g J M * ∑ i ∈ range (nq J), ∑ j ∈ range (nq J), α J i M * α J j M * if J = J then if M = M then (∑ q ∈ range (nq J), mix J i q * gramW J q j) / g J M else 0 else 0
    rw [mul_sum, mul_sum, mul_sum, ← sum_sub_distrib]; peel_sum 0 i hi
    --> i : ℕ;  hi : i ∈ range (nq J)  ⊢ g J M * … = g J M * (α J i M * α J i M) - g J M * g J M * …
    simp only [if_true, mul_sub, sub_mul, sum_sub_distrib, mul_ite, ite_mul, mul_zero, zero_mul, sum_ite_eq, hi, mul_one]
    --> ⊢ g J M * (α J i M * α J i M) - g J M * ∑ x ∈ range (nq J), (α J i M * ∑ q ∈ range (nq J), mix J i q * gramW J q x) * α J x M = g J M * (α J i M * α J i M) - g J M * g J M * ∑ x ∈ range (nq J), α J i M * α J x M * ((∑ q ∈ range (nq J), mix J i q * gramW J q x) / g J M)
    refine congrArg _ ?_; rw [mul_sum, mul_sum]; sums [0]; have := g_ne J M; /-> x✝ : x✝¹ ∈ range (nq J);  this : g J M ≠ 0  ⊢ g J M * ((α J i M * ∑ q ∈ range (nq J), mix J i q * gramW J q x✝¹) * α J x✝¹ M) = g J M * g J M * (α J i M * α J x✝¹ M * ((∑ q ∈ range (nq J), mix J i q * gramW J q x✝¹) / g J M)) -/ field_simp
  have i3 : HasI (fun x : Space × Space => exp (-‖width 0 • (z - (1 / 2 : ℝ) • (x.1 + x.2))‖ ^ 2) * (pair ‖x.1 - x.2‖ * u x ^ 2)) _ :=
    ⟨(pair_mul_int (h2 ▸ h.final.2.2.1) hu hc).bdd_mul (c := 1) (Continuous.aestronglyMeasurable (by fun_prop)) (.of_forall fun x => by simp), rfl⟩
  --> i3 : HasI (fun x => rexp (-‖width 0 • (z - (1 / 2) • (x.1 + x.2))‖ ^ 2) * (pair ‖x.1 - x.2‖ * u x ^ 2)) (∫ (x : Space × Space), (fun x => rexp (-‖width 0 • (z - (1 / 2) • (x.1 + x.2))‖ ^ 2) * (pair ‖x.1 - x.2‖ * u x ^ 2)) x)
  have w := w_pos h
  --> w : 0 < width 0
  have v0 : 0 ≤ vscale := by have := h.final.2.1; unfold vscale; /-> this : 0 ≤ coupling  ⊢ 0 ≤ coupling * 4 * width 0 ^ 10 / √π ^ 3 -/ positivity
  have ne : ∀ᵐ x : Space × Space, x.1 ≠ x.2 :=
    (Measure.ae_prod_iff_ae_ae (measurableSet_eq_fun measurable_fst measurable_snd).compl).2 (.of_forall fun x => (volume.ae_ne x).mono fun _ => Ne.symm)
  clear_value χ
  have := (((i1.mul 2).sub i2).mul vscale).le (i3.mul (width 0 ^ 3 / √π ^ 3 / 2)) (ne.mono fun x hx => by
    --> x : Space × Space;  hx : x.1 ≠ x.2
    --> ⊢ vscale * (2 * (χ x * u x) - χ x * χ x * kw z x) ≤ width 0 ^ 3 / √π ^ 3 / 2 * (… * (pair ‖x.1 - x.2‖ * u x ^ 2))
    have r : 0 < ‖x.1 - x.2‖ := norm_pos_iff.2 (sub_ne_zero.2 hx)
    have e : kw z x = 8 * width 0 ^ 6 * (exp (‖width 0 • (z - (1 / 2 : ℝ) • (x.1 + x.2))‖ ^ 2) * (width 0 * ‖x.1 - x.2‖ * exp (mass * ‖x.1 - x.2‖))) := by
      rw [kw, show width 0 • (x.1 - z) - width 0 • (x.2 - z) = width 0 • (x.1 - x.2) by module,
        show width 0 • (x.1 - z) + width 0 • (x.2 - z) = (-2 : ℝ) • width 0 • (z - (1 / 2 : ℝ) • (x.1 + x.2)) by module,
        norm_smul (-2 : ℝ), norm_smul _ (x.1 - x.2), norm_of_nonneg w.le, tilt]
      --> ⊢ 8 * width 0 ^ 6 * (rexp ((‖-2‖ * …) ^ 2 / 4) * (width 0 * ‖x.1 - x.2‖ * rexp (mass / width 0 * (width 0 * ‖x.1 - x.2‖)))) = 8 * width 0 ^ 6 * (rexp (‖width 0 • (z - (1 / 2) • (x.1 + x.2))‖ ^ 2) * …)
      congr 3
      --> ⊢ (‖-2‖ * ‖width 0 • (z - (1 / 2) • (x.1 + x.2))‖) ^ 2 / 4 = ‖width 0 • (z - (1 / 2) • (x.1 + x.2))‖ ^ 2
      · norm_num; /-> ⊢ (2 * ‖width 0 • (z - ((1 / 2) • x.1 + (1 / 2) • x.2))‖) ^ 2 / 4 = ‖width 0 • (z - ((1 / 2) • x.1 + (1 / 2) • x.2))‖ ^ 2 -/ ring
      --> ⊢ rexp (mass / width 0 * (width 0 * ‖x.1 - x.2‖)) = rexp (mass * ‖x.1 - x.2‖)
      · congr 1; /-> ⊢ mass / width 0 * (width 0 * ‖x.1 - x.2‖) = mass * ‖x.1 - x.2‖ -/ field_simp
    have k : 0 < kw z x := by rw [e]; /-> ⊢ 0 < 8 * width 0 ^ 6 * (rexp (‖width 0 • (z - (1 / 2) • (x.1 + x.2))‖ ^ 2) * (width 0 * ‖x.1 - x.2‖ * rexp (mass * ‖x.1 - x.2‖))) -/ positivity
    calc _ ≤ vscale * (u x ^ 2 / kw z x) := by gcongr; rw [le_div_iff₀ k]; /-> ⊢ (2 * (χ x * u x) - χ x * χ x * kw z x) * kw z x ≤ u x ^ 2 -/ nlinarith [sq_nonneg (u x - χ x * kw z x)]
      _ = _ := by
        rw [e, pair, h1, h2, vscale, neg_mul, exp_neg, exp_neg]
        --> ⊢ coupling * 4 * width 0 ^ 10 / √π ^ 3 * (u x ^ 2 / (8 * width 0 ^ 6 * (rexp (… ^ 2) * (width 0 * ‖x.1 - x.2‖ * rexp (mass * ‖x.1 - x.2‖))))) = width 0 ^ 3 / √π ^ 3 / 2 * ((rexp (‖width 0 • (z - (1 / 2) • (x.1 + x.2))‖ ^ 2))⁻¹ * (coupling * (rexp (mass * ‖x.1 - x.2‖))⁻¹ / ‖x.1 - x.2‖ * u x ^ 2))
        generalize ‖width 0 • (z - (1 / 2 : ℝ) • (x.1 + x.2))‖ = t; field_simp; /-> t : ℝ  ⊢ coupling * 4 * u x ^ 2 * 2 = coupling * u x ^ 2 * 8 -/ ring)
  --> this : vscale * (2 * ∑ J ∈ range (d + 1), ∑ M ∈ range (2 * J + 1), g J M * ∑ k ∈ range (nq J), α J k M * α J k M - B) ≤ width 0 ^ 3 / √π ^ 3 / 2 * ∫ (x : Space × Space), (fun x => rexp (-‖width 0 • (z - (1 / 2) • (x.1 + x.2))‖ ^ 2) * (pair ‖x.1 - x.2‖ * u x ^ 2)) x
  rw [e1]; /-> ⊢ vscale * ∑ J ∈ range (d + 1), ∑ M ∈ range (2 * J + 1), g J M * ∑ k ∈ range (nq J), α J k M * α J k M ≤ … -/ linarith [mul_le_mul_of_nonneg_left hB v0]

theorem GG_pot (h : Facts) (h1 : strength = coupling) (h2 : decay = mass) (hu : Continuous u) (hc : HasCompactSupport u) :
    2 * Pr vc (GG u) ≤ ∫ x, pair ‖x.1 - x.2‖ * u x ^ 2 := by
  have a := Fock.int_lin (lin_Pr vc) (fun z i j k l => amp2 u (phi i) (phi j) z * amp2 u (phi k) (phi l) z) (GG u) fun k =>
    ⟨((amp2_dom hu hc (phi_dom h _) (phi_dom h _)).mul_bdd (amp2_dom hu hc (phi_dom h _) (phi_dom h _)) dec_le).integrable dec_int, rfl⟩
  --> a : Integrable (fun z => Pr vc fun i j k l => amp2 u (phi i) (phi j) z * amp2 u (phi k) (phi l) z) volume ∧ (∫ (z : Space), Pr vc fun i j k l => amp2 u (phi i) (phi j) z * amp2 u (phi k) (phi l) z) = Pr vc (GG u)
  have w := w_pos h
  --> w : 0 < width 0
  have g1 : HasI (fun x : ℝ => exp (-1 * x ^ 2)) √π := ⟨integrable_exp_neg_mul_sq one_pos, by rw [integral_gaussian, div_one]⟩
  have g3 := ((g1.three g1 g1).congr (k := fun v => exp (-‖v‖ ^ 2)) (t := √π ^ 3)
    (fun v => by rw [← r2_eq, r2, ← exp_add, ← exp_add]; congr 1; ring) (by ring)).scale w
  --> g3 : HasI (fun x => rexp (-‖width 0 • x‖ ^ 2)) (√π ^ 3 / ↑(width 0) ^ 3)
  have p := pair_mul_int (h2 ▸ h.final.2.2.1) hu hc
  --> p : Integrable (fun x => pair ‖x.1 - x.2‖ * u x ^ 2) volume
  have e : ∀ c : Space, ∫ z, exp (-‖width 0 • (z - c)‖ ^ 2) = √π ^ 3 / width 0 ^ 3 := fun c =>
    (integral_sub_right_eq_self (fun z : Space => exp (-‖width 0 • z‖ ^ 2)) c).trans g3.2
  have i : Integrable (fun q : Space × Space × Space => exp (-‖width 0 • (q.1 - (1 / 2 : ℝ) • (q.2.1 + q.2.2))‖ ^ 2) * (pair ‖q.2.1 - q.2.2‖ * u q.2 ^ 2)) (volume.prod volume) := by
    have := pair_meas
    --> this : Measurable pair
    refine (integrable_prod_iff' (Measurable.aestronglyMeasurable (by fun_prop))).2
      ⟨.of_forall fun x => (g3.1.comp_sub_right ((1 / 2 : ℝ) • (x.1 + x.2))).mul_const (pair ‖x.1 - x.2‖ * u x ^ 2), ?_⟩
    --> ⊢ Integrable (fun y => ∫ (x : Space), ‖rexp (-‖width 0 • ((x, y).1 - (1 / 2) • ((x, y).2.1 + (x, y).2.2))‖ ^ 2) * (pair ‖(x, y).2.1 - (x, y).2.2‖ * u (x, y).2 ^ 2)‖) volume
    simp only [norm_mul (exp _), norm_of_nonneg (exp_pos _).le, integral_mul_const, e]; /-> ⊢ Integrable (fun y => √π ^ 3 / width 0 ^ 3 * ‖pair ‖y.1 - y.2‖ * u y ^ 2‖) volume -/ exact p.norm.const_mul _
  have := integral_mono a.1 (i.integral_prod_left.const_mul _) (local_pot h h1 h2 hu hc)
  --> this : (∫ (x : Space), Pr vc fun i j k l => amp2 u (phi i) (phi j) x * amp2 u (phi k) (phi l) x) ≤ ∫ (x : Space), width 0 ^ 3 / √π ^ 3 / 2 * ∫ (y : Space × Space), rexp (-‖width 0 • ((x, y).1 - (1 / 2) • ((x, y).2.1 + (x, y).2.2))‖ ^ 2) * (pair ‖(x, y).2.1 - (x, y).2.2‖ * u (x, y).2 ^ 2)
  rw [a.2, integral_const_mul, integral_integral_swap i] at this
  --> this : Pr vc (GG u) ≤ width 0 ^ 3 / √π ^ 3 / 2 * ∫ (y : Space × Space) (x : Space), …
  simp only [integral_mul_const, e, integral_const_mul] at this
  --> this : Pr vc (GG u) ≤ width 0 ^ 3 / √π ^ 3 / 2 * (√π ^ 3 / width 0 ^ 3 * ∫ (a : Space × Space), pair ‖a.1 - a.2‖ * u a ^ 2)
  refine (mul_le_mul_of_nonneg_left this zero_le_two).trans_eq ?_
  --> ⊢ 2 * (width 0 ^ 3 / √π ^ 3 / 2 * (√π ^ 3 / width 0 ^ 3 * ∫ (a : Space × Space), pair ‖a.1 - a.2‖ * u a ^ 2)) = …
  field_simp

theorem two_body (h : Facts) (h1 : strength = coupling) (h2 : decay = mass) (hu : Continuous u) (hc : HasCompactSupport u) :
    Pr (fun J a b c e => vc J a b c e - drift J a b c e) (fun i j k l => GG u i j k l + GG u j i l k) ≤ ∫ x, pair ‖x.1 - x.2‖ * u x ^ 2 := by
  rw [Pr_sub, GG_drift h hu hc, Pr_add']
  --> ⊢ (Pr vc (GG u) + Pr vc fun i j k l => GG u j i l k) - 0 ≤ ∫ (x : Space × Space), pair ‖x.1 - x.2‖ * u x ^ 2
  have a := GG_pot h h1 h2 hu hc
  --> a : 2 * Pr vc (GG u) ≤ ∫ (x : Space × Space), pair ‖x.1 - x.2‖ * u x ^ 2
  have b := GG_pot h h1 h2 (u := fun x => u x.swap) (by fun_prop) (hc.comp_homeomorph (Homeomorph.prodComm _ _))
  --> b : 2 * Pr vc (GG fun x => u x.swap) ≤ ∫ (x : Space × Space), pair ‖x.1 - x.2‖ * u x.swap ^ 2
  have c : ∀ f k z, amp2 (fun x => u x.swap) f k z = amp2 u k f z := fun f k z => by
    --> f k : Space → ℝ;  z : Space  ⊢ amp2 (fun x => u x.swap) f k z = amp2 u k f z
    refine Eq.trans ?_ (integral_prod_swap _); simp only [amp2, Prod.fst_swap, Prod.snd_swap, mul_comm (f _)]; /-> ⊢ ∫ (x : Space × Space), k (x.2 - z) * f (x.1 - z) * u x.swap = ∫ (z_1 : Space × Space), k (z_1.2 - z) * f (z_1.1 - z) * u z_1.swap ∂volume.prod volume -/ rfl
  have e : ∫ x : Space × Space, pair ‖x.1 - x.2‖ * u x.swap ^ 2 = ∫ x, pair ‖x.1 - x.2‖ * u x ^ 2 := by
    refine Eq.trans ?_ (integral_prod_swap _); congr 1; funext x; rw [norm_sub_rev]; /-> x : Space × Space  ⊢ pair ‖x.2 - x.1‖ * u x.swap ^ 2 = pair ‖x.swap.1 - x.swap.2‖ * u x.swap ^ 2 -/ rfl
  have f : GG (fun x => u x.swap) = fun i j k l => GG u j i l k := by unfold GG; /-> ⊢ (fun i j k l => ∫ (z : Space), amp2 (fun x => u x.swap) (phi i) (phi j) z * amp2 (fun x => u x.swap) (phi k) (phi l) z) = fun i j k l => ∫ (z : Space), amp2 u (phi j) (phi i) z * amp2 u (phi l) (phi k) z -/ simp only [c]
  rw [e, f] at b; /-> b : (2 * Pr vc fun i j k l => GG u j i l k) ≤ ∫ (x : Space × Space), pair ‖x.1 - x.2‖ * u x ^ 2 -/ linarith

end Numerics
end TwoBody

noncomputable section OneBody
open Finset MeasureTheory Real FourierTransform ComplexConjugate
namespace Numerics

variable {u : Space → ℝ}

theorem spec_eq (hu : Integrable u) (ξ : Space) : spec u ξ = ‖𝓕 (fun x => (u x : ℂ)) ξ‖ ^ 2 := by
  have i : Integrable fun v : Space => Complex.exp (↑(-2 * π * inner ℝ v ξ) * Complex.I) • (u v : ℂ) :=
    hu.ofReal.bdd_mul (c := 1) (Continuous.aestronglyMeasurable (by fun_prop)) (.of_forall fun x => (Complex.norm_exp_ofReal_mul_I _).le)
  have a := integral_re i
  --> a : ∫ (x : Space), RCLike.re (Complex.exp (↑(-2 * π * inner ℝ x ξ) * Complex.I) • ↑(u x)) = RCLike.re (∫ (x : Space), Complex.exp (↑(-2 * π * inner ℝ x ξ) * Complex.I) • ↑(u x))
  have b := integral_im i
  --> b : ∫ (x : Space), RCLike.im (Complex.exp (↑(-2 * π * inner ℝ x ξ) * Complex.I) • ↑(u x)) = RCLike.im (∫ (x : Space), Complex.exp (↑(-2 * π * inner ℝ x ξ) * Complex.I) • ↑(u x))
  simp only [RCLike.re_to_complex, RCLike.im_to_complex] at a b
  --> a : ∫ (x : Space), ….re = ….re;  b : ∫ (x : Space), ….im = ….im
  rw [Real.fourier_eq', Complex.sq_norm, Complex.normSq_apply, ← a, ← b]
  --> ⊢ spec u ξ = ((∫ (x : Space), (Complex.exp (↑(-2 * π * inner ℝ x ξ) * Complex.I) • ↑(u x)).re) * ∫ (x : Space), (Complex.exp (↑(-2 * π * inner ℝ x ξ) * Complex.I) • ↑(u x)).re) + (∫ (x : Space), (Complex.exp (↑(-2 * π * inner ℝ x ξ) * Complex.I) • ↑(u x)).im) * ∫ (x : Space), (Complex.exp (↑(-2 * π * inner ℝ x ξ) * Complex.I) • ↑(u x)).im
  simp only [smul_eq_mul, Complex.re_mul_ofReal, Complex.im_mul_ofReal, Complex.exp_ofReal_mul_I_re, Complex.exp_ofReal_mul_I_im,
    neg_mul, cos_neg, sin_neg, integral_neg, spec]
  --> ⊢ (∫ (x : Space), cos (2 * π * inner ℝ x ξ) * u x) ^ 2 + (∫ (x : Space), sin (2 * π * inner ℝ x ξ) * u x) ^ 2 = ((∫ (x : Space), cos (2 * π * inner ℝ x ξ) * u x) * ∫ (x : Space), cos (2 * π * inner ℝ x ξ) * u x) + -((∫ (a : Space), sin (2 * π * inner ℝ a ξ) * u a) * -∫ (a : Space), sin (2 * π * inner ℝ a ξ) * u a)
  ring

theorem schwartz_has (U : SchwartzMap Space ℂ) : HasI (fun ξ => ‖𝓕 U ξ‖ ^ 2) (∫ x, ‖U x‖ ^ 2) :=
  ⟨((𝓕 U).memLp 2).integrable_norm_pow (by norm_num), U.integral_norm_sq_fourier⟩

theorem to_schwartz (hu : ContDiff ℝ (⊤ : ℕ∞) u) (hc : HasCompactSupport u) :
    ∃ U : SchwartzMap Space ℂ, ⇑U = (fun x => (u x : ℂ)) ∧ ∀ ξ, spec u ξ = ‖𝓕 U ξ‖ ^ 2 :=
  ⟨(hc.comp_left Complex.ofReal_zero).toSchwartzMap (Complex.ofRealCLM.contDiff.comp hu), rfl, spec_eq (hu.continuous.integrable_of_hasCompactSupport hc)⟩

theorem spec_has (hu : ContDiff ℝ (⊤ : ℕ∞) u) (hc : HasCompactSupport u) : HasI (spec u) (∫ x, u x ^ 2) := by
  obtain ⟨U, a, b⟩ := to_schwartz hu hc
  --> U : SchwartzMap Space ℂ;  a : ⇑U = fun x => ↑(u x);  b : ∀ (ξ : Space), spec u ξ = ‖(𝓕 U) ξ‖ ^ 2
  exact (schwartz_has U).congr (fun ξ => (b ξ).symm) (by simp [a])

open LineDeriv in
theorem kin_has (hu : ContDiff ℝ (⊤ : ℕ∞) u) (hc : HasCompactSupport u) :
    HasI (fun ξ => ‖(-(2 * π)) • ξ‖ ^ 2 * spec u ξ) (∫ x, ∑ k, fderiv ℝ u x (EuclideanSpace.single k 1) ^ 2) := by
  obtain ⟨U, a, b⟩ := to_schwartz hu hc
  --> U : SchwartzMap Space ℂ;  a : ⇑U = fun x => ↑(u x);  b : ∀ (ξ : Space), spec u ξ = ‖(𝓕 U) ξ‖ ^ 2
  have e : ∀ (v : Space) x, ‖∂_{v} U x‖ ^ 2 = fderiv ℝ u x v ^ 2 := fun v x => by
    --> v x : Space  ⊢ ‖(∂_{v} U) x‖ ^ 2 = (fderiv ℝ u x) v ^ 2
    have : HasFDerivAt (fun x => (u x : ℂ)) _ x := Complex.ofRealCLM.hasFDerivAt.comp x (hu.differentiable (by simp) x).hasFDerivAt
    --> this : HasFDerivAt (fun x => ↑(u x)) (Complex.ofRealCLM ∘SL fderiv ℝ u x) x
    rw [SchwartzMap.lineDerivOp_apply_eq_fderiv, a, this.fderiv]; /-> ⊢ ‖(Complex.ofRealCLM ∘SL fderiv ℝ u x) v‖ ^ 2 = (fderiv ℝ u x) v ^ 2 -/ simp
  --> e : ∀ (v x : Space), ‖(∂_{v} U) x‖ ^ 2 = (fderiv ℝ u x) v ^ 2
  refine (HasI.sum univ fun k _ => schwartz_has (∂_{(EuclideanSpace.single k 1 : Space)} U)).congr (fun ξ => ?_) ?_
  --> ξ : Space  ⊢ ∑ i, ‖(𝓕 (∂_{EuclideanSpace.single i 1} U)) ξ‖ ^ 2 = ‖-(2 * π) • ξ‖ ^ 2 * spec u ξ
  · have : ∀ m : Space, (inner ℝ · m).HasTemperateGrowth := fun m => by fun_prop
    simp only [SchwartzMap.fourier_lineDerivOp_eq, SchwartzMap.smul_apply, SchwartzMap.smulLeftCLM_apply_apply (this _), b, ← r2_eq, r2]
    --> ⊢ ∑ x, ‖(2 * ↑π * Complex.I) • inner ℝ ξ (EuclideanSpace.single x 1) • (𝓕 U) ξ‖ ^ 2 = ((-(2 * π) • ξ).ofLp 0 ^ 2 + (-(2 * π) • ξ).ofLp 1 ^ 2 + (-(2 * π) • ξ).ofLp 2 ^ 2) * ‖(𝓕 U) ξ‖ ^ 2
    simp [Fin.sum_univ_three, EuclideanSpace.inner_single_right, mul_pow]; /-> ⊢ 2 ^ 2 * π ^ 2 * (ξ.ofLp 0 ^ 2 * ‖(𝓕 U) ξ‖ ^ 2) + 2 ^ 2 * π ^ 2 * (ξ.ofLp 1 ^ 2 * ‖(𝓕 U) ξ‖ ^ 2) + 2 ^ 2 * π ^ 2 * (ξ.ofLp 2 ^ 2 * ‖(𝓕 U) ξ‖ ^ 2) = (2 ^ 2 * π ^ 2 * ξ.ofLp 0 ^ 2 + 2 ^ 2 * π ^ 2 * ξ.ofLp 1 ^ 2 + 2 ^ 2 * π ^ 2 * ξ.ofLp 2 ^ 2) * ‖(𝓕 U) ξ‖ ^ 2 -/ ring
  --> ⊢ ∑ i, ∫ (x : Space), ‖(∂_{EuclideanSpace.single i 1} U) x‖ ^ 2 = ∫ (x : Space), …
  · rw [← integral_finsetSum _ fun k _ => (SchwartzMap.memLp (∂_{(EuclideanSpace.single k 1 : Space)} U) 2 volume).integrable_norm_pow (by norm_num)]; /-> ⊢ ∫ (a : EuclideanSpace ℝ (Fin 3)), ∑ i, ‖(∂_{EuclideanSpace.single i 1} U) a‖ ^ 2 = … -/ simp only [e]

theorem amp1_has (hu : ContDiff ℝ (⊤ : ℕ∞) u) (hc : HasCompactSupport u) {f k : Space → ℝ} (hf : Integrable f) (hk : Integrable k)
    {F K : Space → ℂ} (tf : ∀ p, FT f p (F p)) (tk : ∀ p, FT k p (K p)) :
    HasI (fun ξ => (conj (F ((-(2 * π)) • ξ)) * K ((-(2 * π)) • ξ)).re * spec u ξ) (∫ z, amp1 u f z * amp1 u k z) := by
  obtain ⟨U, a, b⟩ := to_schwartz hu hc
  --> U : SchwartzMap Space ℂ;  a : ⇑U = fun x => ↑(u x);  b : ∀ (ξ : Space), spec u ξ = ‖(𝓕 U) ξ‖ ^ 2
  have ct : ∀ {f : Space → ℂ}, Integrable f → Continuous (𝓕 f) := fun h =>
    VectorFourier.fourierIntegral_continuous continuous_fourierChar continuous_inner h
  have bd : ∀ (f : Space → ℂ) ξ, ‖𝓕 f ξ‖ ≤ ∫ x, ‖f x‖ := fun f ξ => VectorFourier.norm_fourierIntegral_le_integral_norm _ _ _ _ _
  have key : ∀ {f : Space → ℝ} {F : Space → ℂ}, Integrable f → (∀ p, FT f p (F p)) → Continuous (fun z => (amp1 u f z : ℂ)) ∧
      Integrable (fun z => (amp1 u f z : ℂ)) ∧ Integrable (𝓕 fun z => (amp1 u f z : ℂ)) ∧
      ∀ ξ, 𝓕 (fun z => (amp1 u f z : ℂ)) ξ = 𝓕 U ξ * F ((-(2 * π)) • ξ) := fun {f F} hf tf => by
    --> hf✝ : Integrable f✝ volume;  tf✝ : ∀ (p : Space), FT f✝ p (F✝ p)
    --> ⊢ (Continuous fun z => ↑(amp1 u f z)) ∧ Integrable (fun z => ↑(amp1 u f z)) volume ∧ Integrable (𝓕 fun z => ↑(amp1 u f z)) volume ∧ ∀ (ξ : Space), 𝓕 (fun z => ↑(amp1 u f z)) ξ = (𝓕 U) ξ * F (-(2 * π) • ξ)
    have i : Integrable fun x => (f (-x) : ℂ) := hf.comp_neg.ofReal
    have e : (fun z => (amp1 u f z : ℂ)) = convolution U (fun x => (f (-x) : ℂ)) (ContinuousLinearMap.mul ℂ ℂ) := by
      funext z; /-> z : Space  ⊢ ↑(amp1 u f z) = MeasureTheory.convolution (⇑U) (fun x => ↑(f (-x))) (ContinuousLinearMap.mul ℂ ℂ) volume z -/ simp [convolution_def, amp1, ← integral_complex_ofReal, a, mul_comm]
    have m := Real.fourier_mul_convolution_eq U.integrable i
    --> m : ∀ (ξ : Space), 𝓕 (MeasureTheory.convolution (⇑U) (fun x => ↑(f (-x))) (ContinuousLinearMap.mul ℂ ℂ) volume) ξ = 𝓕 (⇑U) ξ * 𝓕 (fun x => ↑(f (-x))) ξ
    rw [e]
    refine ⟨HasCompactSupport.continuous_convolution_left _ (a ▸ hc.comp_left Complex.ofReal_zero) U.continuous i.locallyIntegrable,
      U.integrable.integrable_convolution _ i, ?_, fun ξ => (m ξ).trans (congrArg _ ?_)⟩
    --> ⊢ Integrable (𝓕 (MeasureTheory.convolution (⇑U) (fun x => ↑(f (-x))) (ContinuousLinearMap.mul ℂ ℂ) volume)) volume
    · rw [funext m]; /-> ⊢ Integrable (fun x => 𝓕 (⇑U) x * 𝓕 (fun x => ↑(f (-x))) x) volume -/ exact (𝓕 U).integrable.mul_bdd (ct i).aestronglyMeasurable (.of_forall (bd _))
    --> ξ : Space  ⊢ 𝓕 (fun x => ↑(f (-x))) ξ = F (-(2 * π) • ξ)
    · rw [← (tf _).2, Real.fourier_eq', ← integral_neg_eq_self]; congr 1; funext x
      --> x : Space
      --> ⊢ Complex.exp (↑(-2 * π * inner ℝ (-x) ξ) * Complex.I) • ↑(f (- -x)) = (fun x => ↑(f x) * Complex.exp (-Complex.I * ↑(inner ℝ x (-(2 * π) • ξ)))) x
      simp [real_inner_smul_right]; /-> ⊢ Complex.exp (2 * ↑π * ↑(inner ℝ x ξ) * Complex.I) * ↑(f x) = ↑(f x) * Complex.exp (Complex.I * (2 * ↑π * ↑(inner ℝ x ξ))) -/ ring_nf
  obtain ⟨-, f1, -, f3⟩ := key hf tf
  --> f1 : Integrable (fun z => ↑(amp1 u f z)) volume
  --> f3 : ∀ (ξ : Space), 𝓕 (fun z => ↑(amp1 u f z)) ξ = (𝓕 U) ξ * F (-(2 * π) • ξ)
  obtain ⟨k0, k1, k2, k3⟩ := key hk tk
  --> k0 : Continuous fun z => ↑(amp1 u k z);  k1 : Integrable (fun z => ↑(amp1 u k z)) volume
  --> k2 : Integrable (𝓕 fun z => ↑(amp1 u k z)) volume
  --> k3 : ∀ (ξ : Space), 𝓕 (fun z => ↑(amp1 u k z)) ξ = (𝓕 U) ξ * K (-(2 * π) • ξ)
  have p : ∫ ξ, 𝓕 (fun z => (amp1 u k z : ℂ)) ξ * conj (𝓕 (fun z => (amp1 u f z : ℂ)) ξ) = ∫ z, 𝓕⁻ (𝓕 fun z => (amp1 u k z : ℂ)) z * conj (amp1 u f z : ℂ) := by
    have := VectorFourier.integral_sesq_fourierIntegral_eq_neg_flip (innerSL ℂ (E := ℂ)) (L := innerₗ Space) continuous_fourierChar continuous_inner f1 k2
    --> this : ∫ (ξ : Space), ((innerSL ℂ) (VectorFourier.fourierIntegral 𝐞 volume (innerₗ Space) (fun z => ↑(amp1 u f z)) ξ)) (𝓕 (fun z => ↑(amp1 u k z)) ξ) ∂volume = ∫ (x : Space), ((innerSL ℂ) ↑(amp1 u f x)) (VectorFourier.fourierIntegral 𝐞 volume (-(innerₗ Space).flip) (𝓕 fun z => ↑(amp1 u k z)) x) ∂volume
    rw [flip_innerₗ] at this; /-> this : … = ∫ (x : Space), ((innerSL ℂ) ↑(amp1 u f x)) (VectorFourier.fourierIntegral 𝐞 volume (-innerₗ Space) (𝓕 fun z => ↑(amp1 u k z)) x) ∂volume -/ exact this
  rw [k0.fourierInv_fourier_eq k1 k2] at p
  --> p : … = ∫ (z : Space), (fun z => ↑(amp1 u k z)) z * (starRingEnd ℂ) ↑(amp1 u f z)
  have i := k2.mul_bdd (c := ∫ z, ‖(amp1 u f z : ℂ)‖) (Complex.continuous_conj.comp (ct f1)).aestronglyMeasurable (.of_forall fun ξ => (Complex.norm_conj _).trans_le (bd _ _))
  --> i : Integrable (fun x => 𝓕 (fun z => ↑(amp1 u k z)) x * (⇑(starRingEnd ℂ) ∘ 𝓕 fun z => ↑(amp1 u f z)) x) volume
  have r : HasI _ _ := ⟨i.re, (integral_re i).trans (congrArg _ p)⟩
  --> r : HasI (fun x => RCLike.re (𝓕 (fun z => ↑(amp1 u k z)) x * (⇑(starRingEnd ℂ) ∘ 𝓕 fun z => ↑(amp1 u f z)) x)) (RCLike.re (∫ (z : Space), (fun z => ↑(amp1 u k z)) z * (starRingEnd ℂ) ↑(amp1 u f z)))
  refine r.congr (fun ξ => ?_) ?_
  --> ξ : Space
  --> ⊢ RCLike.re (𝓕 (fun z => ↑(amp1 u k z)) ξ * (⇑(starRingEnd ℂ) ∘ 𝓕 fun z => ↑(amp1 u f z)) ξ) = …
  · simp only [Function.comp_apply, f3, k3, b, Complex.sq_norm, Complex.normSq_apply]; simp; ring
  --> ⊢ RCLike.re (∫ (z : Space), (fun z => ↑(amp1 u k z)) z * (starRingEnd ℂ) ↑(amp1 u f z)) = ∫ (z : Space), amp1 u f z * amp1 u k z
  · simp only [Complex.conj_ofReal, ← Complex.ofReal_mul, integral_complex_ofReal]; /-> ⊢ RCLike.re ↑(∫ (x : Space), amp1 u k x * amp1 u f x) = ∫ (z : Space), amp1 u f z * amp1 u k z -/ simp [mul_comm]

theorem fd_eq (h : Facts) (x : ℝ) : ∑ a ∈ range no, ∑ b ∈ range no, onebody a b * (if ol a = ol b then
    addition (ol a) / kz (ol a) * x ^ ol a * ((∑ c ∈ range no, T a c * rr c x) * ∑ e ∈ range no, T b e * rr e x) else 0) = fd 0 x := by
  trans ∑ c ∈ range no, ∑ e ∈ range no, one0 c e * if ol c = ol e then addition (ol c) / kz (ol c) * x ^ ol c * (rr c x * rr e x) else 0
  --> ⊢ … = ∑ c ∈ range no, ∑ e ∈ range no, one0 c e * if ol c = ol e then addition (ol c) / kz (ol c) * x ^ ol c * (rr c x * rr e x) else 0
  · have : ∀ (p : Prop) [Decidable p] (t : ℝ), (if p then t else 0) = (if p then 1 else 0) * t := by simp
    simp only [this _ (_ * _), one0, one1, sum_mul]; simp only [mul_sum, sum_mul]
    peel_sum 2 c hc; peel_sum 2 e he; peel_sum 0 a ha; peel_sum 0 b hb
    --> c : ℕ;  hc : c ∈ range no;  e : ℕ;  he : e ∈ range no;  a : ℕ;  ha : a ∈ range no;  b : ℕ
    --> hb : b ∈ range no
    --> ⊢ onebody a b * ((if ol a = ol b then 1 else 0) * (… * (T a c * rr c x * (T b e * rr e x)))) = T a c * (onebody a b * T b e) * ((if ol c = ol e then 1 else 0) * (… * (rr c x * rr e x)))
    rcases T_supp h ha hc with ⟨p, -⟩ | ⟨p, -⟩
    swap; · simp [p]
    --> p : ol c = ol a
    rcases T_supp h hb he with ⟨q, -⟩ | ⟨q, -⟩
    swap; · simp [q]
    --> q : ol e = ol b
    simp only [p, q]; /-> ⊢ … = T a c * (onebody a b * T b e) * ((if ol a = ol b then 1 else 0) * (addition (ol a) / kz (ol a) * x ^ ol a * (rr c x * rr e x))) -/ ring
  --> ⊢ (∑ c ∈ range no, ∑ e ∈ range no, one0 c e * if ol c = ol e then addition (ol c) / kz (ol c) * x ^ ol c * (rr c x * rr e x) else 0) = fd 0 x
  have c0 : ∀ e f n, co 0 e f n = co0 e f n := fun e f n => by rw [co, if_pos rfl]
  symm; simp only [fd, c0, co0, sum_mul]; peel_sum 3 a ha; peel_sum 3 b hb
  --> a : ℕ;  ha : a ∈ range no;  b : ℕ;  hb : b ∈ range no
  --> ⊢ ∑ x_1 ∈ range ne, ∑ x_2 ∈ range ne, ∑ x_3 ∈ range (d + 1), ∑ x_4 ∈ range (orad a + 1), ∑ i ∈ range (orad b + 1), (if ol a = ol b ∧ oe a = x_1 ∧ oe b = x_2 ∧ ol a + x_4 + i = x_3 then one0 a b * (addition (ol a) / kz (ol a)) * fco a x_4 * fco b i else 0) * x ^ x_3 * rexp (-(rate x_1 x_2 * x)) = one0 a b * if ol a = ol b then addition (ol a) / kz (ol a) * x ^ ol a * (rr a x * rr b x) else 0
  by_cases k : ol a = ol b
  swap; /-> k : ¬ol a = ol b -/ · simp [k]
  --> k : ol a = ol b
  rw [if_pos k, rr, rr, sum_mul_sum]; simp only [mul_sum]; peel_sum 3 i hi; peel_sum 3 j hj
  --> i : ℕ;  hi : i ∈ range (orad a + 1);  j : ℕ;  hj : j ∈ range (orad b + 1)
  --> ⊢ ∑ x_1 ∈ range ne, ∑ x_2 ∈ range ne, ∑ x_3 ∈ range (d + 1), (if ol a = ol b ∧ oe a = x_1 ∧ oe b = x_2 ∧ ol a + i + j = x_3 then … * fco a i * fco b j else 0) * x ^ x_3 * rexp (-(rate x_1 x_2 * x)) = one0 a b * (… * (fco a i * x ^ i * rexp (-(1 / (2 * sc a ^ 2) * x)) * (fco b j * x ^ j * rexp (-(1 / (2 * sc b ^ 2) * x)))))
  rw [sum_eq_single_of_mem (oe a) (mem_range.2 (h.degs a (mem_range.1 ha)).2.2) fun _ _ k => by simp [k.symm],
    sum_eq_single_of_mem (oe b) (mem_range.2 (h.degs b (mem_range.1 hb)).2.2) fun _ _ k => by simp [k.symm],
    sum_eq_single_of_mem (ol a + i + j) (by have := deg_le h ha; have := deg_le h hb; simp only [mem_range] at hi hj ⊢; omega) fun _ _ k => by simp [k.symm],
    if_pos ⟨k, rfl, rfl, rfl⟩, rate, add_mul, neg_add, exp_add, sc, sc]
  --> ⊢ … * x ^ (ol a + i + j) * (rexp (-(1 / (2 * width (oe a) ^ 2) * x)) * rexp (-(1 / (2 * width (oe b) ^ 2) * x))) = one0 a b * (… * (fco a i * x ^ i * rexp (-(1 / (2 * width (oe a) ^ 2) * x)) * (fco b j * x ^ j * rexp (-(1 / (2 * width (oe b) ^ 2) * x)))))
  ring

theorem P1_has (h : Facts) (hu : ContDiff ℝ (⊤ : ℕ∞) u) (hc : HasCompactSupport u) :
    HasI (fun ξ => fd 0 (‖(-(2 * π)) • ξ‖ ^ 2) * spec u ξ) (P1 onebody fun i j => ∫ z, amp1 u (phi i) z * amp1 u (phi j) z) := by
  simp only [← fd_eq h, sum_mul _ _ (spec u _), mul_assoc (onebody _ _)]
  --> ⊢ HasI (fun ξ => ∑ x ∈ range no, ∑ x_1 ∈ range no, onebody x x_1 * ((if ol x = ol x_1 then addition (ol x) / kz (ol x) * (‖-(2 * π) • ξ‖ ^ 2) ^ ol x * ((∑ c ∈ range no, T x c * rr c (‖-(2 * π) • ξ‖ ^ 2)) * ∑ e ∈ range no, T x_1 e * rr e (‖-(2 * π) • ξ‖ ^ 2)) else 0) * spec u ξ)) …
  refine .sum _ fun a ha => .sum _ fun b hb => .mul _ ?_
  --> a : ℕ;  ha : a ∈ range no;  b : ℕ;  hb : b ∈ range no
  --> ⊢ HasI (fun ξ => (if ol a = ol b then addition (ol a) / kz (ol a) * (‖-(2 * π) • ξ‖ ^ 2) ^ ol a * ((∑ c ∈ range no, T a c * rr c (‖-(2 * π) • ξ‖ ^ 2)) * ∑ e ∈ range no, T b e * rr e (‖-(2 * π) • ξ‖ ^ 2)) else 0) * spec u ξ) (gr (fun i j => …) a b)
  unfold gr; split_ifs with k
  swap; /-> k : ¬ol a = ol b  ⊢ HasI (fun ξ => 0 * spec u ξ) 0 -/ · simp [HasI]
  --> k : ol a = ol b
  --> ⊢ HasI (fun ξ => … * spec u ξ) (∑ y ∈ range (2 * ol a + 1), (g (ol a) y)⁻¹ * … ⟨a, y⟩ ⟨b, y⟩)
  refine (HasI.sum _ fun m hm => (amp1_has hu hc ((phi_dom h _).integrable dec_int) ((phi_dom h _).integrable dec_int)
    (phi_ft h ha hm) (phi_ft h hb (k ▸ hm))).mul (g (ol a) m)⁻¹).congr (fun ξ => ?_) rfl
  --> ξ : Space
  --> ⊢ ∑ i ∈ range (2 * ol a + 1), (g (ol a) i)⁻¹ * (((starRingEnd ℂ) ((-Complex.I) ^ ol a * ↑(PP 0 (ol a) i (-(2 * π) • ξ) * ∑ c ∈ range no, T a c * rr c (‖-(2 * π) • ξ‖ ^ 2))) * ((-Complex.I) ^ ol b * ↑(PP 0 (ol b) i (-(2 * π) • ξ) * ∑ c ∈ range no, T b c * rr c (‖-(2 * π) • ξ‖ ^ 2)))).re * spec u ξ) = …
  generalize (-(2 * π)) • ξ = p
  --> p : Space
  --> ⊢ ∑ i ∈ range (2 * ol a + 1), (g (ol a) i)⁻¹ * (((starRingEnd ℂ) ((-Complex.I) ^ ol a * ↑(PP 0 (ol a) i p * ∑ c ∈ range no, T a c * rr c (‖p‖ ^ 2))) * ((-Complex.I) ^ ol b * ↑(PP 0 (ol b) i p * ∑ c ∈ range no, T b c * rr c (‖p‖ ^ 2)))).re * spec u ξ) = addition (ol a) / kz (ol a) * (‖p‖ ^ 2) ^ ol a * ((∑ c ∈ range no, T a c * rr c (‖p‖ ^ 2)) * ∑ e ∈ range no, T b e * rr e (‖p‖ ^ 2)) * spec u ξ
  generalize ∑ c ∈ range no, T a c * rr c (‖p‖ ^ 2) = A
  --> A : ℝ
  --> ⊢ ∑ i ∈ range (2 * ol a + 1), (g (ol a) i)⁻¹ * (((starRingEnd ℂ) ((-Complex.I) ^ ol a * ↑(PP 0 (ol a) i p * A)) * …).re * spec u ξ) = … * (A * …) * spec u ξ
  generalize ∑ c ∈ range no, T b c * rr c (‖p‖ ^ 2) = B
  --> B : ℝ
  --> ⊢ ∑ i ∈ range (2 * ol a + 1), (g (ol a) i)⁻¹ * ((… * ((-Complex.I) ^ ol b * ↑(PP 0 (ol b) i p * B))).re * spec u ξ) = … * (A * B) * spec u ξ
  have e : ∀ (n : ℕ) (s t : ℝ), (conj ((-Complex.I) ^ n * s) * ((-Complex.I) ^ n * t)).re = s * t := fun n s t => by
    --> n : ℕ;  s t : ℝ  ⊢ ((starRingEnd ℂ) ((-Complex.I) ^ n * ↑s) * ((-Complex.I) ^ n * ↑t)).re = s * t
    rw [map_mul, map_pow, mul_mul_mul_comm, ← mul_pow]; /-> ⊢ (((starRingEnd ℂ) (-Complex.I) * -Complex.I) ^ n * ((starRingEnd ℂ) ↑s * ↑t)).re = s * t -/ simp
  rw [div_mul_eq_mul_div, ← r2_eq, ← squares_eq h (ol_lt a) p, ← k]
  --> ⊢ ∑ i ∈ range (2 * ol a + 1), (g (ol a) i)⁻¹ * ((… * ((-Complex.I) ^ ol a * ↑(PP 0 (ol a) i p * B))).re * spec u ξ) = squares (ol a) (p.ofLp 0) (p.ofLp 1) (p.ofLp 2) / kz (ol a) * (A * B) * spec u ξ
  simp only [e, squares, sum_div, sum_mul, PP]; peel_sum 0 m hm
  --> m : ℕ;  hm : m ∈ range (2 * ol a + 1)
  --> ⊢ (g (ol a) m)⁻¹ * (pol 0 (ol a) m (p.ofLp 0) (p.ofLp 1) (p.ofLp 2) * A * (pol 0 (ol a) m (p.ofLp 0) (p.ofLp 1) (p.ofLp 2) * B) * spec u ξ) = cg 0 (ol a) (ol a) 0 m m * pol 0 (ol a) m (p.ofLp 0) (p.ofLp 1) (p.ofLp 2) ^ 2 / kz (ol a) * (A * B) * spec u ξ
  rw [cg_zero h (ol_lt a) hm hm, if_pos rfl]; have := (h.zero.2 _ (ol_lt a)).1; /-> this : kz (ol a) ≠ 0  ⊢ … = kz (ol a) / g (ol a) m * … / kz (ol a) * (A * B) * spec u ξ -/ field_simp

theorem fd_deriv (k : ℕ) (x : ℝ) : HasDerivAt (fd k) (fd (k + 1) x) x := by
  refine HasDerivAt.fun_sum fun e _ => .fun_sum fun f _ => ?_
  --> e : ℕ;  x✝¹ : e ∈ range ne;  f : ℕ;  x✝ : f ∈ range ne
  --> ⊢ HasDerivAt (fun y => (∑ n ∈ range (d + 1), co k e f n * y ^ n) * rexp (-(rate e f * y))) ((∑ n ∈ range (d + 1), co (k + 1) e f n * x ^ n) * rexp (-(rate e f * x))) x
  refine ((HasDerivAt.fun_sum (u := range (d + 1)) fun n _ => (hasDerivAt_pow n x).const_mul (co k e f n)).fun_mul
    ((hasDerivAt_id' x).const_mul (rate e f)).fun_neg.exp).congr_deriv ?_
  --> ⊢ (∑ i ∈ range (d + 1), co k e f i * (↑i * x ^ (i - 1))) * rexp (-(rate e f * x)) + (∑ i ∈ range (d + 1), co k e f i * x ^ i) * (rexp (-(rate e f * x)) * -(rate e f * 1)) = … * rexp (-(rate e f * x))
  have c : ∀ n, co (k + 1) e f n = (if n < d then (n + 1) * co k e f (n + 1) else 0) - rate e f * co k e f n := fun n => by rw [co]; /-> n : ℕ  ⊢ (if k + 1 = 0 then co0 e f n else (if n < d then ↑(n + 1) * co (k + 1 - 1) e f (n + 1) else 0) - rate e f * co (k + 1 - 1) e f n) = (if n < d then (↑n + 1) * co k e f (n + 1) else 0) - rate e f * co k e f n -/ simp
  have : ∑ n ∈ range (d + 1), co k e f n * (n * x ^ (n - 1)) = ∑ n ∈ range (d + 1), (if n < d then (n + 1) * co k e f (n + 1) else 0) * x ^ n := by
    rw [sum_range_succ', sum_range_succ]; congr 1
    --> ⊢ ∑ k_1 ∈ range d, co k e f (k_1 + 1) * (↑(k_1 + 1) * x ^ (k_1 + 1 - 1)) = ∑ x_1 ∈ range d, (if x_1 < d then (↑x_1 + 1) * co k e f (x_1 + 1) else 0) * x ^ x_1
    · peel_sum 0 n hn; simp [mem_range.1 hn]; /-> n : ℕ;  hn : n ∈ range d  ⊢ co k e f (n + 1) * ((↑n + 1) * x ^ n) = (↑n + 1) * co k e f (n + 1) * x ^ n -/ ring
    --> ⊢ co k e f 0 * (↑0 * x ^ (0 - 1)) = (if d < d then (↑d + 1) * co k e f (d + 1) else 0) * x ^ d
    · simp
  simp only [this, c, sub_mul, sum_sub_distrib, mul_assoc (rate e f), ← mul_sum]; /-> ⊢ (∑ n ∈ range (d + 1), (if n < d then (↑n + 1) * co k e f (n + 1) else 0) * x ^ n) * rexp (-(rate e f * x)) + … = (∑ x_1 ∈ range (d + 1), (if x_1 < d then (↑x_1 + 1) * co k e f (x_1 + 1) else 0) * x ^ x_1) * rexp (-(rate e f * x)) - rate e f * ((∑ i ∈ range (d + 1), co k e f i * x ^ i) * rexp (-(rate e f * x))) -/ ring

theorem rate_pos (h : Facts) {e f : ℕ} (he : e ∈ range ne) (hf : f ∈ range ne) : 0 < rate e f := by
  have := h.widths.1 e (mem_range.1 he); unfold rate; /-> this : 0 < width e  ⊢ 0 < 1 / (2 * width e ^ 2) + 1 / (2 * width f ^ 2) -/ positivity

theorem le_excess (h : Facts) {x y t : ℝ} (x0 : 0 ≤ x) (ht : t ∈ Set.Icc x y) : fd 0 t + chem - 20.72 * t ≤ excess x y := by
  have mv : ∀ {f f' : ℝ → ℝ} {B : ℝ}, (∀ t, HasDerivAt f (f' t) t) → (∀ t ∈ Set.Icc x y, |f' t| ≤ B) → ∀ t ∈ Set.Icc x y, |f t - f x| ≤ (y - x) * B :=
    fun {f f' B} a b t ht => (norm_image_sub_le_of_norm_deriv_le_segment' (fun t _ => (a t).hasDerivWithinAt) (fun t ht => b t ⟨ht.1, ht.2.le⟩) t ht).trans
      (by nlinarith [(abs_nonneg _).trans (b t ht), ht.2])
  have st : ∀ {f f' : ℝ → ℝ} {B : ℝ}, (∀ t, HasDerivAt f (f' t) t) → (∀ t ∈ Set.Icc x y, |f' t| ≤ B) → ∀ t ∈ Set.Icc x y, |f t| ≤ |f x| + (y - x) * B :=
    fun {f f' B} a b t ht => by linarith [mv a b t ht, abs_sub_abs_le_abs_sub (f t) (f x)]
  have b6 : ∀ t ∈ Set.Icc x y, |fd 6 t| ≤ crude x y := fun t ht => by
    --> ht✝ : t✝ ∈ Set.Icc x y  ⊢ |fd 6 t| ≤ crude x y
    refine (abs_sum_le_sum_abs _ _).trans (sum_le_sum fun e he => (abs_sum_le_sum_abs _ _).trans (sum_le_sum fun f hf => ?_))
    --> e : ℕ;  he : e ∈ range ne;  f : ℕ;  hf : f ∈ range ne
    --> ⊢ |(∑ n ∈ range (d + 1), co 6 e f n * t ^ n) * rexp (-(rate e f * t))| ≤ (∑ n ∈ range (d + 1), |co 6 e f n| * y ^ n) * rexp (-(rate e f * x))
    have := rate_pos h he hf; have t0 := x0.trans ht.1; have := t0.trans ht.2
    --> this✝ : 0 < rate e f;  t0 : 0 ≤ t;  this : 0 ≤ y
    rw [abs_mul, abs_exp]; gcongr ?_ * exp (-(_ * ?_))
    --> ⊢ |∑ n ∈ range (d + 1), co 6 e f n * t ^ n| ≤ ∑ n ∈ range (d + 1), |co 6 e f n| * y ^ n
    · refine (abs_sum_le_sum_abs _ _).trans (sum_le_sum fun n _ => ?_)
      --> n : ℕ;  x✝ : n ∈ range (d + 1)  ⊢ |co 6 e f n * t ^ n| ≤ |co 6 e f n| * y ^ n
      rw [abs_mul, abs_pow, abs_of_nonneg t0]; gcongr; /-> ⊢ t ≤ y -/ exact ht.2
    --> ⊢ x ≤ t
    · exact ht.1
  have := (abs_le.1 (mv (fun t => (fd_deriv 0 t).fun_sub ((hasDerivAt_id' t).const_mul 20.72)) (st (fun t => (fd_deriv 1 t).sub_const (20.72 * 1))
    (st (fd_deriv 2) (st (fd_deriv 3) (st (fd_deriv 4) (st (fd_deriv 5) b6))))) t ht)).2
  --> this : fd 0 t - 20.72 * t - (fd 0 x - 20.72 * x) ≤ (y - x) * (|fd (0 + 1) x - 20.72 * 1| + (y - x) * (|fd (1 + 1) x| + (y - x) * (|fd (2 + 1) x| + (y - x) * (|fd (3 + 1) x| + (y - x) * (|fd (4 + 1) x| + (y - x) * crude x y)))))
  rw [mul_one] at this
  --> this : … ≤ (y - x) * (|fd (0 + 1) x - 20.72| + …)
  dsimp only [excess]; /-> ⊢ fd 0 t + chem - 20.72 * t ≤ fd 0 x + chem - 20.72 * x + (y - x) * (|fd 1 x - 20.72| + (y - x) * (|fd 2 x| + (y - x) * (|fd 3 x| + (y - x) * (|fd 4 x| + (y - x) * (|fd 5 x| + (y - x) * crude x y))))) -/ linarith

def hh (ξ : Space) : ℝ := ∑ i ∈ range cells, max 0 (excess (kk i ^ 2) (kk (i + 1) ^ 2)) *
  (Metric.ball 0 (kk (i + 1) / (2 * π)) \ Metric.ball 0 (kk i / (2 * π))).indicator 1 ξ

theorem kk_nonneg (h : Facts) : ∀ i ≤ cells, 0 ≤ kk i
  | 0, _ => by simp [kk]
  | i + 1, k => (kk_nonneg h i (by omega)).trans (h.tail.1 i k).le

theorem hh_nonneg (ξ) : 0 ≤ hh ξ := sum_nonneg fun _ _ => mul_nonneg (le_max_left _ _) (Set.indicator_nonneg (fun _ _ => zero_le_one) _)
theorem hh_dom : Dom (fun _ => 1) hh := .sum _ fun _ _ => .smul _ ⟨measurable_one.indicator (measurableSet_ball.diff measurableSet_ball), 1, zero_le_one,
  fun ξ => by unfold Set.indicator; /-> ⊢ |if ξ ∈ Metric.ball 0 (kk (x✝¹ + 1) / (2 * π)) \ Metric.ball 0 (kk x✝¹ / (2 * π)) then 1 ξ else 0| ≤ 1 * (fun x => 1) ξ -/ split_ifs <;> simp⟩

theorem hh_has (h : Facts) : HasI hh sea := by
  refine .sum _ fun i hi => .mul _ ⟨(integrableOn_const (C := (1 : ℝ)) ((measure_mono Set.diff_subset).trans_lt measure_ball_lt_top).ne).integrable_indicator
    (measurableSet_ball.diff measurableSet_ball), ?_⟩
  --> i : ℕ;  hi : i ∈ range cells
  --> ⊢ ∫ (x : Space), (Metric.ball 0 (kk (i + 1) / (2 * π)) \ Metric.ball 0 (kk i / (2 * π))).indicator 1 x = (kk (i + 1) ^ 3 - kk i ^ 3) / (6 * π ^ 2)
  have a := kk_nonneg h i (mem_range.1 hi).le
  --> a : 0 ≤ kk i
  have b := (h.tail.1 i (mem_range.1 hi)).le
  --> b : kk i ≤ kk (i + 1)
  have v : ∀ r : ℝ, 0 ≤ r → volume.real (Metric.ball (0 : Space) (r / (2 * π))) = r ^ 3 / (6 * π ^ 2) := fun r hr => by
    --> r : ℝ;  hr : 0 ≤ r  ⊢ volume.real (Metric.ball 0 (r / (2 * π))) = r ^ 3 / (6 * π ^ 2)
    rw [Measure.real, EuclideanSpace.volume_ball_fin_three, ENNReal.toReal_mul, ENNReal.toReal_pow, ENNReal.toReal_ofReal (by positivity),
      ENNReal.toReal_ofReal (by positivity)]; field_simp; /-> ⊢ r ^ 3 * 4 * 6 = r ^ 3 * 2 ^ 3 * 3 -/ ring
  rw [integral_indicator_one (measurableSet_ball.diff measurableSet_ball),
    measureReal_diff (Metric.ball_subset_ball (by gcongr)) measurableSet_ball measure_ball_lt_top.ne, v _ a, v _ (a.trans b), sub_div]

theorem le_hh (h : Facts) (ξ : Space) : fd 0 (‖(-(2 * π)) • ξ‖ ^ 2) + chem - 20.72 * ‖(-(2 * π)) • ξ‖ ^ 2 ≤ hh ξ := by
  rw [norm_smul, norm_neg, norm_of_nonneg (by positivity : 0 ≤ 2 * π)]
  --> ⊢ fd 0 ((2 * π * ‖ξ‖) ^ 2) + chem - 20.72 * (2 * π * ‖ξ‖) ^ 2 ≤ hh ξ
  have k0 : 0 ≤ 2 * π * ‖ξ‖ := by positivity
  generalize e : 2 * π * ‖ξ‖ = k at k0
  --> k : ℝ;  e : 2 * π * ‖ξ‖ = k;  k0 : 0 ≤ k  ⊢ fd 0 (k ^ 2) + chem - 20.72 * k ^ 2 ≤ hh ξ
  rcases le_or_gt (kk cells) k with l | l
  --> l : kk cells ≤ k
  · have : fd 0 (k ^ 2) ≤ ∑ e ∈ range ne, ∑ f ∈ range ne, ∑ n ∈ range (d + 1), |co 0 e f n| * (n.factorial / rate e f ^ n) := by
      simp only [fd, sum_mul, mul_assoc]; gcongr ∑ e ∈ _, ∑ f ∈ _, ∑ n ∈ _, ?_ * ?_ with e he f hf n
      --> e : ℕ;  he : e ∈ range ne;  f : ℕ;  hf : f ∈ range ne;  n : ℕ;  a✝ : n ∈ range (d + 1)
      --> ⊢ co 0 e f n ≤ |co 0 e f n|
      · exact le_abs_self _
      --> e : ℕ;  he : e ∈ range ne;  f : ℕ;  hf : f ∈ range ne;  n : ℕ;  a✝ : n ∈ range (d + 1)
      --> ⊢ (k ^ 2) ^ n * rexp (-(rate e f * k ^ 2)) ≤ ↑n.factorial / rate e f ^ n
      have r := rate_pos h he hf
      --> r : 0 < rate e f
      have := pow_div_factorial_le_exp (rate e f * k ^ 2) (by positivity) n
      --> this : (rate e f * k ^ 2) ^ n / ↑n.factorial ≤ rexp (rate e f * k ^ 2)
      rw [div_le_iff₀ (by positivity), mul_pow] at this
      --> this : rate e f ^ n * (k ^ 2) ^ n ≤ rexp (rate e f * k ^ 2) * ↑n.factorial
      rw [exp_neg, ← div_eq_mul_inv, div_le_div_iff₀ (by positivity) (by positivity)]; /-> ⊢ (k ^ 2) ^ n * rate e f ^ n ≤ ↑n.factorial * rexp (rate e f * k ^ 2) -/ linarith
    linarith [h.tail.2, hh_nonneg ξ, pow_le_pow_left₀ (kk_nonneg h _ le_rfl) l 2]
  --> l : k < kk cells
  have : ∀ n, k < kk n → ∃ i < n, kk i ≤ k ∧ k < kk (i + 1) := fun n => by
    --> n : ℕ  ⊢ k < kk n → ∃ i < n, kk i ≤ k ∧ k < kk (i + 1)
    induction n with
    --> ⊢ k < kk 0 → ∃ i < 0, kk i ≤ k ∧ k < kk (i + 1)
    | zero => simp [kk, k0]
    --> ih : k < kk n → ∃ i < n, kk i ≤ k ∧ k < kk (i + 1)
    --> ⊢ k < kk (n + 1) → ∃ i < n + 1, kk i ≤ k ∧ k < kk (i + 1)
    | succ n ih => exact fun l => (le_or_gt (kk n) k).elim (fun m => ⟨n, by omega, m, l⟩) fun m => let ⟨i, a, b⟩ := ih m; ⟨i, by omega, b⟩
  obtain ⟨i, hi, a, b⟩ := this _ l
  --> i : ℕ;  hi : i < cells;  a : kk i ≤ k;  b : k < kk (i + 1)
  refine le_trans ?_ (single_le_sum (fun _ _ => mul_nonneg (le_max_left _ _) (Set.indicator_nonneg (fun _ _ => zero_le_one) _)) (mem_range.2 hi))
  --> ⊢ fd 0 (k ^ 2) + chem - 20.72 * k ^ 2 ≤ max 0 (excess (kk i ^ 2) (kk (i + 1) ^ 2)) * (Metric.ball 0 (kk (i + 1) / (2 * π)) \ Metric.ball 0 (kk i / (2 * π))).indicator 1 ξ
  rw [Set.indicator_of_mem (by simp only [Set.mem_diff, mem_ball_zero_iff, lt_div_iff₀' two_pi_pos, e]; /-> ⊢ k < kk (i + 1) ∧ ¬k < kk i -/ exact ⟨b, a.not_gt⟩)]
  --> ⊢ fd 0 (k ^ 2) + chem - 20.72 * k ^ 2 ≤ max 0 (excess (kk i ^ 2) (kk (i + 1) ^ 2)) * 1 ξ
  exact (le_max_of_le_right (le_excess h (sq_nonneg _) ⟨pow_le_pow_left₀ (kk_nonneg h i hi.le) a 2, pow_le_pow_left₀ k0 b.le 2⟩)).trans (mul_one _).ge

theorem one_body (h : Facts) (hu : ContDiff ℝ (⊤ : ℕ∞) u) (hc : HasCompactSupport u) :
    P1 onebody (fun i j => ∫ z, amp1 u (phi i) z * amp1 u (phi j) z) + chem * ∫ x, u x ^ 2
      ≤ 20.72 * (∫ x, ∑ k, fderiv ℝ u x (EuclideanSpace.single k 1) ^ 2) + ∫ ξ, hh ξ * spec u ξ := by
  obtain ⟨m, C, -, b⟩ := hh_dom
  --> m : Measurable hh;  C : ℝ;  b : ∀ (y : Space), |hh y| ≤ C * (fun x => 1) y
  refine ((P1_has h hu hc).add ((spec_has hu hc).mul chem)).le (((kin_has hu hc).mul 20.72).add
    ⟨(spec_has hu hc).1.bdd_mul m.aestronglyMeasurable (.of_forall b), rfl⟩) (.of_forall fun ξ => ?_)
  --> ξ : Space
  --> ⊢ fd 0 (‖-(2 * π) • ξ‖ ^ 2) * spec u ξ + chem * spec u ξ ≤ 20.72 * (‖-(2 * π) • ξ‖ ^ 2 * spec u ξ) + hh ξ * spec u ξ
  linarith [mul_le_mul_of_nonneg_right (le_hh h ξ) (show 0 ≤ spec u ξ by unfold spec; /-> ⊢ 0 ≤ (∫ (x : Space), cos (2 * π * inner ℝ x ξ) * u x) ^ 2 + (∫ (x : Space), sin (2 * π * inner ℝ x ξ) * u x) ^ 2 -/ positivity)]

end Numerics
end OneBody


open Numerics in
theorem claim_of_facts (h : Facts) (h0 : density = rho) (h1 : strength = coupling) (h2 : decay = mass)
    {b : ℝ} (hb : b = Numerics.«bound») : Claim b := by
  have C : Cert SS phi (P1 onebody) (Pr fun J a b c e => vc J a b c e - drift J a b c e) const chem hh :=
    { dom := phi_dom h, lin1 := lin_P1 _, lin2 := lin_Pr _, c0_nonneg := abs_nonneg _, h_nonneg := hh_nonneg, h_meas := hh_dom.1, h_int := (hh_has h).1
      sos := fun _ _ p => local_nonneg h (by exact phi_gram h) p
      two := fun _ hu hc => two_body h h1 h2 hu hc
      one := fun _ hu hc => one_body h hu hc }
  exact Fock.claim_of_cert C (h2 ▸ h.final.2.2.1) (h0 ▸ h.final.1) (by rw [(hh_has h).2, h0, hb]; /-> ⊢ bound < chem - (const + 2 * sea) / rho -/ exact h.final.2.2.2)

theorem main : Facts → Claim (37.847572) := fun h =>
  claim_of_facts h (by norm_num [density, Numerics.rho]) (by norm_num [strength, Numerics.coupling])
    (by norm_num [decay, Numerics.mass]) (by norm_num [Numerics.bound])
```
